# Energy of the molecule C₄H₁₀BN (SMILES BC(=CC)NC): bounds proved in Lean

## Problem

I want rigorous lower and upper bounds on the ground-state energy of the molecule C₄H₁₀BN (SMILES BC(=CC)NC), in hartree. It has 46 electrons, whose total spin is free. The Hamiltonian is the nonrelativistic Coulomb one, with fixed point nuclei, and the energy includes their repulsion. The Lean file below gives their positions in bohr.

## Result

The exact value is between -249.9455 and -236.3728. The bounds differ by 5.4% of the size of the lower one.

## The claim in Lean 4

```lean
import Mathlib

open MeasureTheory

abbrev Space := EuclideanSpace ℝ (Fin 3)

/-- `N` quantum particles: their masses, their potential energy, and a condition on their wave function. -/
structure Particles (N : ℕ) where
  mass : Fin N → ℝ
  potential : (Fin N → Space) → ℝ
  Allowed : ((Fin N → Space) → ℝ) → Prop

def Particles.IsState {N : ℕ} (S : Particles N) (ψ : (Fin N → Space) → ℝ) : Prop :=
  ContDiff ℝ (⊤ : ℕ∞) ψ ∧ HasCompactSupport ψ ∧ S.Allowed ψ ∧ ∫ x, ψ x ^ 2 = 1

noncomputable def kinetic {N : ℕ} (mass : Fin N → ℝ) (ψ : (Fin N → Space) → ℝ)
    (x : Fin N → Space) : ℝ :=
  ∑ i, ∑ k, fderiv ℝ ψ x (Pi.single i (EuclideanSpace.single k 1)) ^ 2 / (2 * mass i)

noncomputable def Particles.energy {N : ℕ} (S : Particles N) (ψ : (Fin N → Space) → ℝ) : ℝ :=
  ∫ x, (kinetic S.mass ψ x + S.potential x * ψ x ^ 2)

noncomputable def Particles.groundEnergy {N : ℕ} (S : Particles N) : ℝ :=
  sInf (S.energy '' {ψ | S.IsState ψ})

/-- The Pauli principle for electrons, of which the first `up` have spin up and the rest spin down. -/
def Pauli {N : ℕ} (up : ℕ) (ψ : (Fin N → Space) → ℝ) : Prop :=
  ∀ i j : Fin N, i ≠ j → (i.val < up ↔ j.val < up) → ∀ x, ψ (x ∘ Equiv.swap i j) = -ψ x

/-- The Coulomb energy of electrons at `x`, among nuclei given as (charge, position). -/
noncomputable def coulomb {N : ℕ} (nuclei : List (ℝ × Space)) (x : Fin N → Space) : ℝ :=
  ∑ i, ((∑ j ∈ Finset.Iio i, 1 / ‖x i - x j‖) - (nuclei.map fun n => n.1 / ‖x i - n.2‖).sum)

/-- The Coulomb repulsion of the nuclei, with each pair counted once. -/
noncomputable def nuclearRepulsion : List (ℝ × Space) → ℝ
  | [] => 0
  | n :: rest => (rest.map fun m => n.1 * m.1 / ‖n.2 - m.2‖).sum + nuclearRepulsion rest

/-- `N` electrons, `up` of them with spin up, among fixed nuclei. -/
noncomputable def molecule (N up : ℕ) (nuclei : List (ℝ × Space)) : Particles N where
  mass _ := 1
  potential x := coulomb nuclei x + nuclearRepulsion nuclei
  Allowed := Pauli up

/-- The same particles, with a further condition on their wave function. -/
def Particles.restrict {N : ℕ} (S : Particles N) (P : ((Fin N → Space) → ℝ) → Prop) : Particles N :=
  { S with Allowed := fun ψ => S.Allowed ψ ∧ P ψ }

/-- The same particles, with `V` added to their potential energy. -/
def Particles.perturb {N : ℕ} (S : Particles N) (V : (Fin N → Space) → ℝ) : Particles N :=
  { S with potential := fun x => S.potential x + V x }

/-- The energy levels, by the min-max principle. They are counted from 0, with multiplicity. -/
noncomputable def Particles.level {N : ℕ} (S : Particles N) (k : ℕ) : ℝ :=
  sInf {E | ∃ ψ : Fin (k + 1) → (Fin N → Space) → ℝ, ∀ c : Fin (k + 1) → ℝ, ∑ a, c a ^ 2 = 1 →
    S.IsState (∑ a, c a • ψ a) ∧ S.energy (∑ a, c a • ψ a) ≤ E}

noncomputable def mean {N : ℕ} (f ψ : (Fin N → Space) → ℝ) : ℝ :=
  ∫ x, f x * ψ x ^ 2

/-- The value of `A` in the ground state, or its least value if there are several: the lower limit of
`A ψ` as the energy of `ψ` tends to the lowest. -/
noncomputable def Particles.groundValue {N : ℕ} (S : Particles N) (A : ((Fin N → Space) → ℝ) → ℝ) : ℝ :=
  sSup {a | ∃ ε > 0, ∀ ψ, S.IsState ψ → S.energy ψ ≤ S.groundEnergy + ε → a ≤ A ψ}

noncomputable def nuclei : List (ℝ × Space) :=
  [(5, !₂[0.202, 2.831, -3.196]), (6, !₂[-0.08, 1.016, -0.94]), (6, !₂[0.281, 1.885, 1.443]),
   (6, !₂[-0.248, 0.513, 3.845]), (7, !₂[-0.947, -1.483, -1.341]), (6, !₂[0.636, -3.581, -0.57]),
   (1, !₂[1.018, 4.86, -2.891]), (1, !₂[-0.41, 2.192, -5.227]), (1, !₂[0.971, 3.794, 1.654]),
   (1, !₂[-1.615, -0.99, 3.535]), (1, !₂[-0.994, 1.826, 5.244]), (1, !₂[1.476, -0.305, 4.635]),
   (1, !₂[-1.475, -1.713, -3.167]), (1, !₂[-0.478, -5.314, -0.65]), (1, !₂[1.297, -3.312, 1.354]),
   (1, !₂[2.302, -3.818, -1.79])]

noncomputable def quantity : ℝ :=
  (molecule 46 23 nuclei).groundEnergy

def Claim (bound : ℝ) : Prop :=
  bound ≤ quantity
```

## Numerical facts

These assertions were checked in ball arithmetic. The proof assumes them, as the proposition `Facts` about exact real numbers, with their definitions in the namespace `Numerics`. A body of `...` stands for an array in the certificate.

```python
bits = 128
def par(i: Nat) -> Nat: ...
def cl(i: Nat) -> Nat: ...
def site(i: Nat) -> Nat: ...
def gi(i: Nat) -> Nat: ...
def xo(i: Nat) -> Nat: ...
def xn(i: Nat) -> Nat: ...
def vals(i: Nat) -> Real: ...
def ex(i: Nat) -> Real: ...
def xyz(i: Nat, j: Nat) -> Real: ...
def dD(i: Nat, j: Nat) -> Real: ...
def dE(i: Nat, j: Nat) -> Real: ...
nM = par(0)
nW = par(1)
nG = par(2)
nT = par(3)
nU = par(4)
n3 = par(5)
nCl = par(6)
nX = par(7)
nAc = par(8)
nD = par(9)
nC = par(10)
nB = par(11)
nA = par(12)
nY = par(13)
nLv = par(14)
nR = par(15)
nL = par(16)
nSa = par(17)
nJ = par(18)
nE = par(19)
nEc = par(20)
nF = par(21)
nFr = par(22)
nSf = par(23)
nKp = par(24)
nKw = par(25)
nKs = par(26)
nKa = par(27)
nKr = par(28)
nPl = par(29)
nQ = par(30)
nN = par(31)
nH = par(32)
nP = par(33)
kap = vals(0)
del3 = vals(1)
PI = pi
tiny = 0.000000000000000000000000000001
def pp(x: Real) -> Real:
    return abs(x) + tiny
def nuc(i: Nat, d: Nat) -> Real:
    return (0.202 if d == 0 else 2.831 if d == 1 else -3.196) if i == 0 else (-0.08 if d == 0 else 1.016 if d == 1 else -0.94) if i == 1 else (0.281 if d == 0 else 1.885 if d == 1 else 1.443) if i == 2 else (-0.248 if d == 0 else 0.513 if d == 1 else 3.845) if i == 3 else (-0.947 if d == 0 else -1.483 if d == 1 else -1.341) if i == 4 else (0.636 if d == 0 else -3.581 if d == 1 else -0.57) if i == 5 else (1.018 if d == 0 else 4.86 if d == 1 else -2.891) if i == 6 else (-0.41 if d == 0 else 2.192 if d == 1 else -5.227) if i == 7 else (0.971 if d == 0 else 3.794 if d == 1 else 1.654) if i == 8 else (-1.615 if d == 0 else -0.99 if d == 1 else 3.535) if i == 9 else (-0.994 if d == 0 else 1.826 if d == 1 else 5.244) if i == 10 else (1.476 if d == 0 else -0.305 if d == 1 else 4.635) if i == 11 else (-1.475 if d == 0 else -1.713 if d == 1 else -3.167) if i == 12 else (-0.478 if d == 0 else -5.314 if d == 1 else -0.65) if i == 13 else (1.297 if d == 0 else -3.312 if d == 1 else 1.354) if i == 14 else (2.302 if d == 0 else -3.818 if d == 1 else -1.79) if i == 15 else 0
def chg(i: Nat) -> Real:
    return 5 if i == 0 else 7 if i == 4 else 6 if i < 6 else 1
Enn = sum(chg(i) * chg(j) / sqrt((nuc(j, 0) - nuc(i, 0)) ** 2 + (nuc(j, 1) - nuc(i, 1)) ** 2 + (nuc(j, 2) - nuc(i, 2)) ** 2) for i in range(16) for j in range(i))
def gint(a: Real, x: Real, y: Real, z: Real, c: Real) -> Real:
    t = PI / a
    return t * sqrt(t) * exp((x * x + y * y + z * z) / a - c)
def gsix(a: Real, x: Real, y: Real, z: Real, c: Real, b: Real, u: Real, v: Real, w: Real, d: Real, r: Real) -> Real:
    return gint(a, x, y, z, c) * gint(b - r * r / a, u + r * x / a, v + r * y / a, w + r * z / a, d)
HSP = sqrt(pi) / 2
def bo(x: Real) -> Real:
    t = sqrt(x)
    return boys(0, x) if x < 0.000000013 else HSP * erf(t) / t
@table(nCl)
def al(c: Nat) -> Real:
    return pp(ex(c))
@table(nG, 3)
def posn(i: Nat, d: Nat) -> Real:
    return nuc(site(i), d) if site(i) < 16 else xyz(i, d)
def dsq(i: Nat, j: Nat) -> Real:
    return (posn(i, 0) - posn(j, 0)) ** 2 + (posn(i, 1) - posn(j, 1)) ** 2 + (posn(i, 2) - posn(j, 2)) ** 2
@table(nG, 5)
def GN(i: Nat, k: Nat) -> Real:
    return al(cl(i)) if k == 0 else al(cl(i)) * (posn(i, 0) ** 2 + posn(i, 1) ** 2 + posn(i, 2) ** 2) if k == 4 else al(cl(i)) * posn(i, k - 1)
def red(i: Nat, j: Nat) -> Real:
    return al(cl(i)) * al(cl(j)) / (al(cl(i)) + al(cl(j)))
def ovl(i: Nat, j: Nat) -> Real:
    return gint(GN(i, 0) + GN(j, 0), GN(i, 1) + GN(j, 1), GN(i, 2) + GN(j, 2), GN(i, 3) + GN(j, 3), GN(i, 4) + GN(j, 4))
def kin(i: Nat, j: Nat) -> Real:
    return ovl(i, j) * red(i, j) * (3 - 2 * red(i, j) * dsq(i, j))
@table(nG)
def mass(i: Nat) -> Real:
    return gint(GN(i, 0), GN(i, 1), GN(i, 2), GN(i, 3), GN(i, 4))
def grn(i: Nat, j: Nat) -> Real:
    return mass(i) * mass(j) * sqrt(red(i, j) / PI) / PI * bo(red(i, j) * dsq(i, j))
@table(nM + nW, 5)
def PG(p: Nat, k: Nat) -> Real:
    return GN(gi(p), k)
@table(nM + nW)
def PC(p: Nat) -> Nat:
    return cl(gi(p))
@table(nM + nW, nM)
def SS(p: Nat, a: Nat) -> Real:
    return ovl(gi(p), gi(a))
@table(nM, nM)
def DL(a: Nat, b: Nat) -> Real:
    return sum(dD(a, k) * dE(b, k) for k in range(nD))
@table(nM, nM)
def QQ(a: Nat, b: Nat) -> Real:
    return SS(a, b) + DL(a, b)
def Q2f(a: Nat, b: Nat) -> Real:
    return sum(QQ(a, k) * QQ(b, k) for k in range(nM))
@table(nM, nM)
def Q20(a: Nat, b: Nat) -> Real:
    return Q2f(a, b) if b <= a else 0
def Q2(a: Nat, b: Nat) -> Real:
    return Q20(a, b) if b <= a else Q20(b, a)
assert psd(nM, lambda a, b: Q2(a, b) - (tiny if a == b else 0))
assert all(xo(c) + i < nM and PC(xo(c) + i) == c for c in range(nX) for i in range(xn(c)))
assert all(sum((1 if xo(c) + i == a else 0) for c in range(nX) for i in range(xn(c))) == 1 for a in range(nM))
# Gaussian bounds on the Coulomb potential
def enN(i: Nat) -> Nat: ...
def enI(i: Nat, j: Nat) -> Nat: ...
def enW0(i: Nat, j: Nat) -> Real: ...
def enE0(i: Nat) -> Real: ...
def enC(i: Nat) -> Real: ...
def eeA0(i: Nat) -> Real: ...
def eeW0(i: Nat) -> Real: ...
def enW(i: Nat, k: Nat) -> Real:
    return pp(enW0(i, k))
def enE(i: Nat) -> Real:
    return pp(enE0(i))
@table(nLv)
def eeA(k: Nat) -> Real:
    return pp(eeA0(k))
@table(nLv)
def eeW(k: Nat) -> Real:
    return pp(eeW0(k))
@table(18001)
def rad(j: Nat) -> Real:
    return exp(real(j) / 500 - 19)
def enF(i: Nat, r: Real, s: Real) -> Real:
    return sum(enW(i, k) * exp(-al(cl(enI(i, k))) * r ** 2) * (1 - al(cl(enI(i, k))) * (s ** 2 - r ** 2)) for k in range(enN(i))) + enE(i) * (2 * r ** 2 - s ** 2) / r ** 4 + enC(i)
assert all(rad(0) <= enE(i) and 1 / rad(18000) <= enC(i) and all(site(enI(i, k)) == i and enI(i, k) < nG for k in range(enN(i))) for i in range(16))
assert all(1 / rad(j) <= enF(i, rad(j), rad(j)) and 1 / rad(j + 1) <= enF(i, rad(j), rad(j + 1)) for i in range(16) for j in range(18000))
@table(18001)
def eeF(j: Nat) -> Real:
    return sum(eeW(k) * exp(-eeA(k) * rad(j) ** 2) for k in range(nLv))
assert sum(eeW(k) for k in range(nLv)) <= 1 / rad(0) and sum(eeW(k) / eeA(k) for k in range(nLv)) <= rad(18000)
assert all(eeF(j) <= 1 / rad(j) and eeF(j + 1) <= (3 * rad(j) ** 2 - rad(j + 1) ** 2) / (2 * rad(j) ** 3) for j in range(18000))
# Norms in the positive definite part of the repulsion
def cG(i: Nat) -> Nat: ...
def cF(i: Nat) -> Nat: ...
def cK(i: Nat) -> Nat: ...
def cT(i: Nat) -> Nat: ...
def cW(i: Nat, j: Nat) -> Nat: ...
def cY(i: Nat) -> Nat: ...
def yI(i: Nat, j: Nat) -> Nat: ...
def aC(i: Nat) -> Nat: ...
def aI(i: Nat) -> Nat: ...
def cE0(i: Nat) -> Real: ...
def cTh0(i: Nat, j: Nat) -> Real: ...
def cLam0(i: Nat) -> Real: ...
def yC(i: Nat, j: Nat) -> Real: ...
def hart(i: Nat) -> Real: ...
def cE(c: Nat) -> Real:
    return pp(cE0(c))
def cTh(c: Nat, t: Nat) -> Real:
    return pp(cTh0(c, t))
@table(nC)
def cLam(c: Nat) -> Real:
    return pp(cLam0(c))
@table(nC, 5)
def FG0(c: Nat, k: Nat) -> Real:
    return 0 if cG(c) == 0 else GN(cF(c), k)
assert all(cK(c) < nLv and cF(c) < nU and FG0(c, 0) < 4 * eeA(cK(c)) and all(cW(c, t) < nU and GN(cW(c, t), 0) < 4 * eeA(cK(c)) for t in range(cT(c))) for c in range(nC))
assert all(aC(b) < nC and aI(b) < nG and GN(aI(b), 0) < 2 * eeA(cK(aC(b))) for b in range(nB))
def dsc(a: Real, g: Real) -> Real:
    return a / (a - g)
def dam(a: Real, g: Real) -> Real:
    return 1 / gint(a * dsc(a, g), 0, 0, 0, 0)
@table(nC, 64, 5)
def WG(c: Nat, t: Nat, k: Nat) -> Real:
    return dsc(4 * eeA(cK(c)), GN(cW(c, t), 0)) * GN(cW(c, t), k)
@table(nC, 64)
def WC(c: Nat, t: Nat) -> Real:
    return cTh(c, t) * dam(4 * eeA(cK(c)), GN(cW(c, t), 0))
@table(nC)
def WE(c: Nat) -> Real:
    return cE(c) * dam(4 * eeA(cK(c)), FG0(c, 0))
@table(nC, 5)
def FG(c: Nat, k: Nat) -> Real:
    return dsc(4 * eeA(cK(c)), FG0(c, 0)) * FG0(c, k)
@table(nB, 5)
def YG(b: Nat, k: Nat) -> Real:
    return dsc(2 * eeA(cK(aC(b))), GN(aI(b), 0)) * GN(aI(b), k)
@table(nB)
def YA(b: Nat) -> Real:
    return dam(2 * eeA(cK(aC(b))), GN(aI(b), 0))
@table(nC, 64, 5)
def WH(c: Nat, t: Nat, k: Nat) -> Real:
    return WG(c, t, k) - FG(c, k)
assert all(FG(aC(b), 0) < 2 * YG(b, 0) for b in range(nB))
assert all(FG(c, 0) < 2 * WG(c, t, 0) for c in range(nC) for t in range(cT(c)))
def YQf(c: Nat, i: Nat, j: Nat) -> Real:
    @table(cT(c), 5)
    def g(t: Nat, k: Nat) -> Real:
        return GN(yI(c, i), k) + GN(yI(c, j), k) + WG(c, t, k)
    return sum(WC(c, t) * (WE(c) * gint(g(t, 0), g(t, 1), g(t, 2), g(t, 3), g(t, 4)) + WC(c, t) * gint(g(t, 0) + WH(c, t, 0), g(t, 1) + WH(c, t, 1), g(t, 2) + WH(c, t, 2), g(t, 3) + WH(c, t, 3), g(t, 4) + WH(c, t, 4)) + 2 * sum(WC(c, s) * gint(g(t, 0) + WH(c, s, 0), g(t, 1) + WH(c, s, 1), g(t, 2) + WH(c, s, 2), g(t, 3) + WH(c, s, 3), g(t, 4) + WH(c, s, 4)) for s in range(t))) for t in range(cT(c)))
@table(nY, nY, nC)
def YQ0(i: Nat, j: Nat, c: Nat) -> Real:
    return YQf(c, i, j) if j <= i and i < cY(c) else 0
@table(nB, nY)
def YR(b: Nat, j: Nat) -> Real:
    return (sum(yC(b, i) * (YQ0(i, j, aC(b)) if j <= i else YQ0(j, i, aC(b))) for i in range(cY(aC(b)))) - 2 * YA(b) * sum(WC(aC(b), t) * gint(YG(b, 0) + GN(yI(aC(b), j), 0) + WH(aC(b), t, 0), YG(b, 1) + GN(yI(aC(b), j), 1) + WH(aC(b), t, 1), YG(b, 2) + GN(yI(aC(b), j), 2) + WH(aC(b), t, 2), YG(b, 3) + GN(yI(aC(b), j), 3) + WH(aC(b), t, 3), YG(b, 4) + GN(yI(aC(b), j), 4) + WH(aC(b), t, 4)) for t in range(cT(aC(b))))) if j < cY(aC(b)) else 0
@table(nB, nB)
def NN(b: Nat, d: Nat) -> Real:
    return (YA(b) * YA(d) * gint(YG(b, 0) + YG(d, 0) - FG(aC(b), 0), YG(b, 1) + YG(d, 1) - FG(aC(b), 1), YG(b, 2) + YG(d, 2) - FG(aC(b), 2), YG(b, 3) + YG(d, 3) - FG(aC(b), 3), YG(b, 4) + YG(d, 4) - FG(aC(b), 4)) + sum(YR(b, j) * yC(d, j) for j in range(cY(aC(b))))) / (WE(aC(b)) * eeW(cK(aC(b)))) if aC(b) == aC(d) else 0
@table(nC, nU)
def TH(c: Nat, i: Nat) -> Real:
    return (0 if cG(c) == 0 else cE(c) if cF(c) == i else 0) + sum((cTh(c, t) if cW(c, t) == i else 0) for t in range(cT(c)))
def TC(c: Nat) -> Real:
    return cE(c) if cG(c) == 0 else 0
Ehart = sum(hart(b) * NN(b, d) * hart(d) for b in range(nB) for d in range(nB))
@table(nG)
def UC(i: Nat) -> Real:
    return sum((chg(j) * enW(j, k) if enI(j, k) == i else 0) for j in range(16) for k in range(enN(j))) + (sum(eeW(cK(c)) / 2 * TH(c, i) for c in range(nC)) if i < nU else 0) - sum((hart(b) if aI(b) == i else 0) for b in range(nB))
assert nT <= nU and nU <= nP and nP <= nG
assert all(UC(nT + i) <= 0 for i in range(nG - nT))
# Occupied orbitals and particle-hole modes
def UDat(i: Nat, j: Nat) -> Real: ...
@table(23, nM)
def US0(z: Nat, a: Nat) -> Real:
    return sum(UDat(z, b) * SS(a, b) for b in range(nM))
@table(23, 23)
def UG(z: Nat, y: Nat) -> Real:
    return sum(UDat(z, a) * US0(y, a) for a in range(nM))
@table(23, 23)
def UT(z: Nat, k: Nat) -> Real:
    return real(1 if z == k else 0) - sum(sum(UG(z, l) * UT(y, l) for l in range(23)) / sum(UT(y, l) * UG(l, m) * UT(y, m) for l in range(23) for m in range(23)) * UT(y, k) for y in range(z))
@table(23)
def UN(y: Nat) -> Real:
    return sum(UT(y, l) * UG(l, m) * UT(y, m) for l in range(23) for m in range(23))
assert all(0 < UN(y) for y in range(23))
@table(23, nM)
def UU(z: Nat, a: Nat) -> Real:
    return sum(UT(z, k) * UDat(k, a) for k in range(23)) / sqrt(UN(z))
def lN(i: Nat) -> Nat: ...
def lA(i: Nat, j: Nat) -> Nat: ...
def sN(i: Nat) -> Nat: ...
def sA(i: Nat, j: Nat) -> Nat: ...
def vD(i: Nat, j: Nat, k: Nat) -> Real: ...
def fD(i: Nat, j: Nat, k: Nat) -> Real: ...
def vS(i: Nat, j: Nat, k: Nat) -> Real: ...
def rA(i: Nat, j: Nat, k: Nat) -> Real: ...
def rB(i: Nat, j: Nat, k: Nat) -> Real: ...
def rT(i: Nat, j: Nat, k: Nat) -> Real: ...
def rG(i: Nat, j: Nat, k: Nat, l: Nat) -> Real: ...
@table(23, nM)
def US(z: Nat, a: Nat) -> Real:
    return sum(UU(z, b) * SS(a, b) for b in range(nM))
@table(nM, 23)
def UQ(a: Nat, z: Nat) -> Real:
    return sum(UU(z, b) * QQ(a, b) for b in range(nM))
@table(23, nR, 23)
def VO(z: Nat, r: Nat, k: Nat) -> Real:
    return sum(vD(z, r, a) * US(k, a) for a in range(nM))
@table(23, nR, nM)
def VC(z: Nat, r: Nat, a: Nat) -> Real:
    return vD(z, r, a) - sum(VO(z, r, k) * UU(k, a) for k in range(23))
@table(23, nR, nM)
def VS(z: Nat, r: Nat, a: Nat) -> Real:
    return sum(VC(z, r, b) * SS(a, b) for b in range(nM))
@table(23, nR, nD)
def VD(z: Nat, r: Nat, k: Nat) -> Real:
    return sum(VC(z, r, b) * dE(b, k) for b in range(nM))
@table(nM, 23, nR)
def VQ(a: Nat, z: Nat, r: Nat) -> Real:
    return VS(z, r, a) + sum(dD(a, k) * VD(z, r, k) for k in range(nD))
@table(23, nR, 23, nR)
def VV0(z: Nat, r: Nat, y: Nat, s: Nat) -> Real:
    return sum(VC(z, r, a) * VS(y, s, a) for a in range(nM)) if y <= z else 0
def VV(z: Nat, r: Nat, y: Nat, s: Nat) -> Real:
    return VV0(z, r, y, s) if y <= z else VV0(y, s, z, r)
@table(23, nR, nA)
def NF(z: Nat, r: Nat, b: Nat) -> Real:
    return sum(fD(z, r, l) * NN(lA(z, l), b) for l in range(lN(z)))
@table(23, nR, nA)
def NFl(z: Nat, r: Nat, b: Nat) -> Real:
    return NF(z, r, b) / cLam(aC(b))
def WW(z: Nat, r: Nat, y: Nat, s: Nat) -> Real:
    return sum(NF(z, r, lA(y, l)) * fD(y, s, l) for l in range(lN(y)))
@table(23, nR, 23, nR)
def WL(z: Nat, r: Nat, y: Nat, s: Nat) -> Real:
    return sum(NFl(z, r, lA(y, l)) * fD(y, s, l) for l in range(lN(y)))
def RP(z: Nat, r: Nat, y: Nat, s: Nat) -> Real:
    return (rA(z, r, s) if z == y else 0) - WW(z, r, y, s)
def RQ(z: Nat, r: Nat, y: Nat, s: Nat) -> Real:
    return rB(z, r, s) if z == y else 0
assert psd(23 * nR + 23 * nR, lambda i, j: ((RP(i // nR, i % nR, j // nR, j % nR)) if j < 23 * nR else (rG(i // nR, i % nR, (j - 23 * nR) // nR, (j - 23 * nR) % nR))) if i < 23 * nR else (0 if j < 23 * nR else (RQ((i - 23 * nR) // nR, (i - 23 * nR) % nR, (j - 23 * nR) // nR, (j - 23 * nR) % nR))))
assert all(psd(nR + nR, lambda i, j: ((rA(z, i, j)) if j < nR else (rT(z, i, (j - nR)))) if i < nR else (0 if j < nR else (rB(z, (i - nR), (j - nR))))) and psd(nR, lambda i, j: rA(z, i, j) + rB(z, i, j)) for z in range(23))
@table(23, nR, nM)
def DS(z: Nat, r: Nat, a: Nat) -> Real:
    return VS(z, r, a) - sum(vS(z, r, i) * SS(a, sA(z, i)) for i in range(sN(z)))
def DDv(z: Nat, r: Nat, y: Nat, s: Nat) -> Real:
    return VV(z, r, y, s) - sum(vS(z, r, i) * VS(y, s, sA(z, i)) for i in range(sN(z))) - sum(vS(y, s, i) * DS(z, r, sA(y, i)) for i in range(sN(y)))
@table(23, 23)
def HDd(z: Nat, y: Nat) -> Real:
    return sum(WL(z, r, y, s) * DDv(z, r, y, s) for r in range(nR) for s in range(nR))
@table(23, nR, 23)
def DU(z: Nat, r: Nat, y: Nat) -> Real:
    return sum(UU(y, a) * DS(z, r, a) for a in range(nM))
@table(23, 23, nR)
def HX1(z: Nat, y: Nat, s: Nat) -> Real:
    return sum(WL(z, r, y, s) * DU(z, r, y) for r in range(nR))
@table(23, nR, 23)
def HX2(z: Nat, r: Nat, y: Nat) -> Real:
    return sum(WL(z, r, y, s) * DU(y, s, z) for s in range(nR))
@table(23, 23)
def HO(z: Nat, y: Nat) -> Real:
    return sum(((2 * (rA(z, r, s) + rB(z, r, s)) - rT(z, r, s) if z == y else 0) - rG(z, r, y, s)) * VV(z, r, y, s) for r in range(nR) for s in range(nR))
@table(23, nR, nR)
def HV(z: Nat, r: Nat, s: Nat) -> Real:
    return 2 * (rA(z, r, s) + rB(z, r, s)) + rT(z, r, s) + rG(z, r, z, s)
# Three-centre integrals, in factorised form
def pairI(a: Nat, b: Nat, e: Real) -> Real:
    return gint(PG(a, 0) + PG(b, 0) + e, PG(a, 1) + PG(b, 1), PG(a, 2) + PG(b, 2), PG(a, 3) + PG(b, 3), PG(a, 4) + PG(b, 4))
@table(nX, nM, n3)
def H3(c: Nat, a: Nat, i: Nat) -> Real:
    return exp((2 * (PG(a, 1) * GN(i, 1) + PG(a, 2) * GN(i, 2) + PG(a, 3) * GN(i, 3)) + (GN(i, 1) * GN(i, 1) + GN(i, 2) * GN(i, 2) + GN(i, 3) * GN(i, 3)) / 2) / (PG(a, 0) + al(c) + GN(i, 0)) - GN(i, 4) / 2)
@table(nAc, nM, nM)
def PA(c: Nat, b: Nat, a: Nat) -> Real:
    return pairI(a, b, al(nX + c))
assert all(lA(z, l) < nB and nX <= cl(aI(lA(z, l))) for z in range(23) for l in range(lN(z)))
@table(2, 23, nL, nM)
def JC(w: Nat, z: Nat, l: Nat, a: Nat) -> Real:
    return (UU(z, a) if w == 0 else sum(fD(z, r, l) * VC(z, r, a) for r in range(nR))) if l < lN(z) else 0
@table(2, 23, nL, nX, nM)
def JH(w: Nat, z: Nat, l: Nat, c: Nat, a: Nat) -> Real:
    return JC(w, z, l, a) * H3(c, a, aI(lA(z, l)))
def trif(w: Nat, z: Nat, l: Nat, b: Nat) -> Real:
    m = aI(lA(z, l))
    d = PC(b)
    e = cl(m) - nX
    return sum(H3(c, b, m) * sum(JH(w, z, l, d, xo(c) + i) * PA(e, b, xo(c) + i) for i in range(xn(c))) for c in range(nX))
@table(2, 23, nL, nM)
def tri(w: Nat, z: Nat, l: Nat, b: Nat) -> Real:
    return trif(w, z, l, b) if l < lN(z) else 0
@table(nM, 23)
def XO(b: Nat, z: Nat) -> Real:
    return sum(tri(1, z, l, b) for l in range(lN(z))) - sum((HO(z, y) + HDd(z, y)) * UQ(b, y) - sum(HX1(z, y, s) * VQ(b, y, s) for s in range(nR)) for y in range(23)) / 2
@table(nM, 23, nR)
def XV(b: Nat, z: Nat, r: Nat) -> Real:
    return sum(fD(z, r, l) * tri(0, z, l, b) for l in range(lN(z))) + sum((HV(z, r, s) + WL(z, r, z, s)) * VQ(b, z, s) for s in range(nR)) / 2 - sum(HX2(z, r, y) * UQ(b, y) for y in range(23)) / 2
@table(nM, nM)
def MR(a: Nat, b: Nat) -> Real:
    return sum(UQ(a, z) * XO(b, z) - sum(VQ(a, z, r) * XV(b, z, r) for r in range(nR)) for z in range(23))
# Residuals of the local potential
def tJ(i: Nat) -> Nat: ...
def jW(i: Nat) -> Nat: ...
def jFo(i: Nat) -> Nat: ...
def jFn(i: Nat) -> Nat: ...
def jRo(i: Nat) -> Nat: ...
def jRn(i: Nat) -> Nat: ...
def jLo(i: Nat) -> Nat: ...
def fP(i: Nat) -> Nat: ...
def eO(i: Nat) -> Nat: ...
def eN(i: Nat) -> Nat: ...
def e1(i: Nat) -> Nat: ...
def e2(i: Nat) -> Nat: ...
def eM(i: Nat) -> Nat: ...
def jC0(i: Nat) -> Real: ...
def jL(i: Nat) -> Real: ...
@table(nJ)
def jC(j: Nat) -> Real:
    return pp(jC0(j))
def JL(j: Nat, r: Nat, k: Nat) -> Real:
    return jL(jLo(j) + r * jFn(j) + k)
assert all(tJ(t) < nJ and all(GN(jW(tJ(t)), 0) + tiny < 2 * (PG(a, 0) + GN(t, 0)) for a in range(nM)) for t in range(nT))
assert all(jW(j) < nP and all(fP(jFo(j) + k) < nM + nW and GN(jW(j), 0) + tiny < 2 * PG(fP(jFo(j) + k), 0) for k in range(jFn(j))) for j in range(nJ))
assert all(e1(eO(c) + i) < nT and e2(eO(c) + i) < nT and cl(e1(eO(c) + i)) == cl(e1(eO(c))) and cl(e2(eO(c) + i)) == cl(e2(eO(c))) and cl(jW(tJ(e1(eO(c) + i)))) == cl(jW(tJ(e1(eO(c))))) for c in range(nEc) for i in range(eN(c)))
@table(nT, nT)
def eCnt(t: Nat, s: Nat) -> Nat:
    return sum((eM(eO(c) + i) if e1(eO(c) + i) == t and e2(eO(c) + i) == s else 0) for c in range(nEc) for i in range(eN(c)))
assert all(eCnt(t, s) + eCnt(s, t) == (2 if tJ(t) == tJ(s) else 0) for t in range(nT) for s in range(nT))
@table(nE, 5)
def EG(e: Nat, k: Nat) -> Real:
    return GN(e1(e), k) + GN(e2(e), k) - GN(jW(tJ(e1(e))), k)
@table(nE)
def EK(e: Nat) -> Real:
    return eM(e) * (UC(e1(e)) * UC(e2(e)) / jC(tJ(e1(e))))
@table(nM, nE)
def EX(a: Nat, e: Nat) -> Real:
    return 2 * (PG(a, 1) * EG(e, 1) + PG(a, 2) * EG(e, 2) + PG(a, 3) * EG(e, 3)) + (EG(e, 1) * EG(e, 1) + EG(e, 2) * EG(e, 2) + EG(e, 3) * EG(e, 3)) / 2
@table(nX, nM, nE)
def EH(c: Nat, a: Nat, e: Nat) -> Real:
    return exp(EX(a, e) / (PG(a, 0) + al(c) + EG(e, 0)) - EG(e, 4) / 2)
@table(nX, nM, nE)
def EHk(c: Nat, a: Nat, e: Nat) -> Real:
    return EK(e) * EH(c, a, e)
def U2f(a: Nat, b: Nat) -> Real:
    p = PC(a)
    q = PC(b)
    return sum(pairI(a, b, EG(eO(c), 0)) * sum(EHk(q, a, eO(c) + i) * EH(p, b, eO(c) + i) for i in range(eN(c))) for c in range(nEc))
@table(nM, nM)
def U20(a: Nat, b: Nat) -> Real:
    return U2f(a, b) if b <= a else 0
def U2(a: Nat, b: Nat) -> Real:
    return U20(a, b) if b <= a else U20(b, a)
def fJ(i: Nat) -> Nat: ...
def rJ(i: Nat) -> Nat: ...
assert all(all(fJ(jFo(j) + k) == j for k in range(jFn(j))) and all(rJ(jRo(j) + r) == j for r in range(jRn(j))) for j in range(nJ))
def jTo(i: Nat) -> Nat: ...
def jTn(i: Nat) -> Nat: ...
assert all(jTo(j) + jTn(j) <= nT and all((1 if tJ(t) == j else 0) == (1 if jTo(j) <= t and t < jTo(j) + jTn(j) else 0) for t in range(nT)) for j in range(nJ))
def FBf(j: Nat, p: Nat, a: Nat) -> Real:
    g0 = PG(p, 0) + PG(a, 0) - GN(jW(j), 0)
    g1 = PG(p, 1) + PG(a, 1) - GN(jW(j), 1)
    g2 = PG(p, 2) + PG(a, 2) - GN(jW(j), 2)
    g3 = PG(p, 3) + PG(a, 3) - GN(jW(j), 3)
    g4 = PG(p, 4) + PG(a, 4) - GN(jW(j), 4)
    return sum(UC(jTo(j) + t) * gint(g0 + GN(jTo(j) + t, 0), g1 + GN(jTo(j) + t, 1), g2 + GN(jTo(j) + t, 2), g3 + GN(jTo(j) + t, 3), g4 + GN(jTo(j) + t, 4)) for t in range(jTn(j)))
@table(nM, nF)
def FB(a: Nat, f: Nat) -> Real:
    return FBf(fJ(f), fP(f), a)
def LBf(j: Nat, r: Nat, a: Nat) -> Real:
    return sum(JL(j, r, k) * FB(a, jFo(j) + k) for k in range(jFn(j)))
@table(nM, nFr)
def LB(a: Nat, f: Nat) -> Real:
    return LBf(rJ(f), f - jRo(rJ(f)), a)
def FCf(j: Nat, k: Nat, a: Nat) -> Real:
    return sum(LB(a, jRo(j) + r) * JL(j, r, k) for r in range(jRn(j)))
@table(nF, nM)
def FC(f: Nat, a: Nat) -> Real:
    return FCf(fJ(f), f - jFo(fJ(f)), a)
@table(nF, nM)
def FS(f: Nat, l: Nat) -> Real:
    return gint(PG(fP(f), 0) + PG(fP(jFo(fJ(f)) + l), 0) - GN(jW(fJ(f)), 0), PG(fP(f), 1) + PG(fP(jFo(fJ(f)) + l), 1) - GN(jW(fJ(f)), 1), PG(fP(f), 2) + PG(fP(jFo(fJ(f)) + l), 2) - GN(jW(fJ(f)), 2), PG(fP(f), 3) + PG(fP(jFo(fJ(f)) + l), 3) - GN(jW(fJ(f)), 3), PG(fP(f), 4) + PG(fP(jFo(fJ(f)) + l), 4) - GN(jW(fJ(f)), 4)) if l < jFn(fJ(f)) else 0
def LSf(j: Nat, r: Nat, k: Nat) -> Real:
    return sum(FS(jFo(j) + k, l) * JL(j, r, l) for l in range(jFn(j))) if k < jFn(j) else 0
@table(nFr, nM)
def LS(f: Nat, k: Nat) -> Real:
    return LSf(rJ(f), f - jRo(rJ(f)), k)
@table(nFr, nM)
def LSL(f: Nat, r: Nat) -> Real:
    return sum(JL(rJ(f), r, k) * LS(f, k) for k in range(jFn(rJ(f)))) if r < jRn(rJ(f)) else 0
assert all(psd(jRn(j), lambda r, s: real(1 if r == s else 0) - LSL(jRo(j) + s, r)) for j in range(nJ))
def MFf(a: Nat, b: Nat) -> Real:
    return sum(sum(LB(a, jRo(j) + r) * LB(b, jRo(j) + r) for r in range(jRn(j))) / jC(j) for j in range(nJ))
@table(nM, nM)
def MF0(a: Nat, b: Nat) -> Real:
    return MFf(a, b) if b <= a else 0
def MF(a: Nat, b: Nat) -> Real:
    return MF0(a, b) if b <= a else MF0(b, a)
def pN(i: Nat) -> Nat: ...
def pF(i: Nat, j: Nat) -> Nat: ...
assert all(pF(p, i) < nF and fP(pF(p, i)) == p for p in range(nM + nW) for i in range(pN(p)))
assert all(jFo(j) + jFn(j) <= nF for j in range(nJ))
assert all(sum((1 if pF(p, i) == f else 0) for p in range(nM + nW) for i in range(pN(p))) == 1 and sum((1 if jFo(j) + k == f else 0) for j in range(nJ) for k in range(jFn(j))) == 1 for f in range(nF))
# Residuals of the commutator term
def hN(i: Nat) -> Nat: ...
def hW(i: Nat, j: Nat) -> Nat: ...
def hG(i: Nat, j: Nat) -> Nat: ...
def hO(i: Nat, j: Nat, k: Nat) -> Nat: ...
def hL(i: Nat, j: Nat, k: Nat) -> Nat: ...
def hFn(i: Nat, j: Nat) -> Nat: ...
def hF(i: Nat, j: Nat, k: Nat) -> Nat: ...
def hC0(i: Nat, j: Nat) -> Real: ...
def hX(i: Nat, j: Nat, k: Nat) -> Real: ...
def hC(z: Nat, h: Nat) -> Real:
    return pp(hC0(z, h))
def hI(z: Nat, h: Nat, g: Nat, i: Nat) -> Nat:
    return aI(lA(z, hO(z, h, g) + i))
assert all(hW(z, h) < nP and all(hF(z, h, k) < nM + nW and GN(hW(z, h), 0) + tiny < 2 * PG(hF(z, h, k), 0) for k in range(hFn(z, h))) and all(hO(z, h, g) + i < lN(z) and cl(hI(z, h, g, i)) == cl(hI(z, h, g, 0)) and all(GN(hW(z, h), 0) + tiny < 2 * (PG(sA(z, a), 0) + GN(hI(z, h, g, i), 0)) for a in range(sN(z))) for g in range(hG(z, h)) for i in range(hL(z, h, g))) for z in range(23) for h in range(hN(z)))
assert all(sum((1 if hO(z, h, g) + i == l else 0) for h in range(hN(z)) for g in range(hG(z, h)) for i in range(hL(z, h, g))) == 1 for z in range(23) for l in range(lN(z)))
@table(23, nSa, nL)
def SJ(z: Nat, a: Nat, l: Nat) -> Real:
    return sum(fD(z, r, l) * vS(z, r, a) for r in range(nR))
def S4f(z: Nat, h: Nat, g: Nat, f: Nat) -> Real:
    n = hL(z, h, g)
    m = hL(z, h, f)
    e = GN(hI(z, h, g, 0), 0) + GN(hI(z, h, f, 0), 0) - GN(hW(z, h), 0)
    @table(n, 5)
    def p(i: Nat, k: Nat) -> Real:
        return GN(hI(z, h, g, i), k)
    @table(m, 5)
    def q(j: Nat, k: Nat) -> Real:
        return GN(hI(z, h, f, j), k) - GN(hW(z, h), k)
    @table(n, m)
    def s(i: Nat, j: Nat) -> Real:
        return ((p(i, 1) + q(j, 1)) * (p(i, 1) + q(j, 1)) + (p(i, 2) + q(j, 2)) * (p(i, 2) + q(j, 2)) + (p(i, 3) + q(j, 3)) * (p(i, 3) + q(j, 3)))
    @table(nX, nX, n, m)
    def t(c: Nat, d: Nat, i: Nat, j: Nat) -> Real:
        return exp(s(i, j) / (al(c) + al(d) + e) - (p(i, 4) + q(j, 4)))
    @table(nX, sN(z), n)
    def u(c: Nat, a: Nat, i: Nat) -> Real:
        return SJ(z, a, hO(z, h, g) + i) * exp(2 * (PG(sA(z, a), 1) * p(i, 1) + PG(sA(z, a), 2) * p(i, 2) + PG(sA(z, a), 3) * p(i, 3)) / (PG(sA(z, a), 0) + al(c) + e))
    @table(nX, sN(z), m)
    def v(c: Nat, b: Nat, j: Nat) -> Real:
        return SJ(z, b, hO(z, h, f) + j) * exp(2 * (PG(sA(z, b), 1) * q(j, 1) + PG(sA(z, b), 2) * q(j, 2) + PG(sA(z, b), 3) * q(j, 3)) / (al(c) + PG(sA(z, b), 0) + e))
    @table(nX, sN(z), m)
    def x(c: Nat, a: Nat, j: Nat) -> Real:
        return exp(2 * (PG(sA(z, a), 1) * q(j, 1) + PG(sA(z, a), 2) * q(j, 2) + PG(sA(z, a), 3) * q(j, 3)) / (PG(sA(z, a), 0) + al(c) + e))
    @table(nX, sN(z), n)
    def y(c: Nat, b: Nat, i: Nat) -> Real:
        return exp(2 * (PG(sA(z, b), 1) * p(i, 1) + PG(sA(z, b), 2) * p(i, 2) + PG(sA(z, b), 3) * p(i, 3)) / (al(c) + PG(sA(z, b), 0) + e))
    def one(a: Nat, b: Nat) -> Real:
        c = PC(sA(z, a))
        d = PC(sA(z, b))
        @table(m)
        def w(j: Nat) -> Real:
            return v(c, b, j) * x(d, a, j)
        return pairI(sA(z, a), sA(z, b), e) * sum(u(d, a, i) * y(c, b, i) * sum(t(c, d, i, j) * w(j) for j in range(m)) for i in range(n))
    return sum(one(a, a) + 2 * sum(one(a, b) for b in range(a)) for a in range(sN(z))) if g == f else sum(one(a, b) for a in range(sN(z)) for b in range(sN(z)))
@table(23, nH, 4, 4)
def S4(z: Nat, h: Nat, g: Nat, f: Nat) -> Real:
    return S4f(z, h, g, f) if h < hN(z) and g < hG(z, h) and f <= g else 0
def SBf(z: Nat, h: Nat, p: Nat, a: Nat) -> Real:
    g0 = PG(p, 0) + PG(sA(z, a), 0) - GN(hW(z, h), 0)
    g1 = PG(p, 1) + PG(sA(z, a), 1) - GN(hW(z, h), 1)
    g2 = PG(p, 2) + PG(sA(z, a), 2) - GN(hW(z, h), 2)
    g3 = PG(p, 3) + PG(sA(z, a), 3) - GN(hW(z, h), 3)
    g4 = PG(p, 4) + PG(sA(z, a), 4) - GN(hW(z, h), 4)
    return sum(SJ(z, a, hO(z, h, g) + i) * gint(g0 + GN(hI(z, h, g, i), 0), g1 + GN(hI(z, h, g, i), 1), g2 + GN(hI(z, h, g, i), 2), g3 + GN(hI(z, h, g, i), 3), g4 + GN(hI(z, h, g, i), 4)) for g in range(hG(z, h)) for i in range(hL(z, h, g)))
@table(23, nH, nSf)
def SB(z: Nat, h: Nat, k: Nat) -> Real:
    return sum(SBf(z, h, hF(z, h, k), a) for a in range(sN(z))) if h < hN(z) and k < hFn(z, h) else 0
@table(23)
def SR(z: Nat) -> Real:
    return sum((sum(S4(z, h, g, g) + 2 * sum(S4(z, h, g, f) for f in range(g)) for g in range(hG(z, h))) - 2 * sum(hX(z, h, k) * SB(z, h, k) for k in range(hFn(z, h))) + sum(hX(z, h, k) * gint(PG(hF(z, h, k), 0) + PG(hF(z, h, l), 0) - GN(hW(z, h), 0), PG(hF(z, h, k), 1) + PG(hF(z, h, l), 1) - GN(hW(z, h), 1), PG(hF(z, h, k), 2) + PG(hF(z, h, l), 2) - GN(hW(z, h), 2), PG(hF(z, h, k), 3) + PG(hF(z, h, l), 3) - GN(hW(z, h), 3), PG(hF(z, h, k), 4) + PG(hF(z, h, l), 4) - GN(hW(z, h), 4)) * hX(z, h, l) for k in range(hFn(z, h)) for l in range(hFn(z, h)))) / hC(z, h) for h in range(hN(z)))
@table(nM + nW, 23)
def SF(p: Nat, z: Nat) -> Real:
    return sum((hX(z, h, k) if hF(z, h, k) == p else 0) for h in range(hN(z)) for k in range(hFn(z, h)))
@table(nM, nM + nW)
def FT(a: Nat, p: Nat) -> Real:
    return sum(FC(pF(p, i), a) for i in range(pN(p))) - sum(SF(p, z) * UQ(a, z) for z in range(23)) / 2
# Short-range repulsion of the core pairs
def kG(i: Nat, j: Nat) -> Nat: ...
def kI(i: Nat, j: Nat) -> Nat: ...
def kL(i: Nat) -> Nat: ...
def kD(i: Nat) -> Nat: ...
def kX(i: Nat, j: Nat) -> Nat: ...
def kP(i: Nat, j: Nat) -> Real: ...
def kW(i: Nat, j: Nat) -> Real: ...
def kAl(i: Nat, j: Nat, k: Nat) -> Real: ...
def kGc(i: Nat, j: Nat, k: Nat) -> Real: ...
def kA(i: Nat, j: Nat) -> Real: ...
def kZ(i: Nat, j: Nat) -> Real: ...
def kXi(i: Nat, j: Nat) -> Real: ...
def kPd(i: Nat, j: Nat, k: Nat) -> Real: ...
def kLam0(i: Nat, j: Nat) -> Real: ...
def kT0(i: Nat, j: Nat) -> Real: ...
def kCc(i: Nat, j: Nat, k: Nat) -> Real: ...
def kS0(i: Nat, j: Nat) -> Real: ...
def kLam(c: Nat, k: Nat) -> Real:
    return pp(kLam0(c, k))
def kT(c: Nat, k: Nat) -> Real:
    return pp(kT0(c, k))
@table(6, nKr + 2)
def KL1(c: Nat, k: Nat) -> Real:
    return kLam(c, k) * (1 + kT(c, k))
def KL2(c: Nat, k: Nat) -> Real:
    return kLam(c, k) * (1 + 1 / kT(c, k))
def kS(c: Nat, k: Nat) -> Real:
    return pp(kS0(c, k))
assert all(kD(c) < nU and all(kI(c, t) < nU and kL(t) < nLv for t in range(nKw * 2)) and all(kL(t * 2 + 1) == kL(t * 2) and site(kI(c, t * 2)) == c and site(kI(c, t * 2 + 1)) == c and GN(kI(c, t * 2), 0) <= GN(kI(c, t * 2 + 1), 0) and 0 <= kW(c, t * 2) and 0 <= kW(c, t * 2) + kW(c, t * 2 + 1) for t in range(nKw)) and all(GN(kD(c), 0) + tiny < 2 * GN(kG(c, i), 0) for i in range(nKp)) and all(kX(c, s) < nM and GN(kD(c), 0) + tiny < 2 * PG(kX(c, s), 0) for s in range(nKa)) for c in range(6))
@table(6, nKp, nKw * 2, 5)
def KH(c: Nat, i: Nat, t: Nat, k: Nat) -> Real:
    return GN(kG(c, i), k) + (GN(kI(c, t), 0) / 4 + eeA(kL(t)) if k == 0 else GN(kI(c, t), k) / 2)
@table(6, nKw * 2)
def KR(c: Nat, t: Nat) -> Real:
    return eeA(kL(t)) - GN(kI(c, t), 0) / 4
@table(6, nKp, nKw * 2)
def KC(c: Nat, i: Nat, t: Nat) -> Real:
    return kP(c, i) * (eeW(kL(t)) * kW(c, t))
def XG(c: Nat, w: Nat, s: Nat, i: Nat, t: Nat, k: Nat) -> Real:
    return PG(kX(c, s), k) - w * GN(kD(c), k) + KH(c, i, t, k)
@table(6, 2, nKs, nKp, nKw * 2, 5)
def ZG(c: Nat, w: Nat, s: Nat, i: Nat, t: Nat, k: Nat) -> Real:
    return KH(c, i, t, k) + (-KR(c, t) * KR(c, t) / XG(c, w, s, i, t, 0) if k == 0 else 0 if k == 4 else KR(c, t) * XG(c, w, s, i, t, k) / XG(c, w, s, i, t, 0))
@table(6, 2, nKs, nKp, nKw * 2)
def ZK(c: Nat, w: Nat, s: Nat, i: Nat, t: Nat) -> Real:
    return KC(c, i, t) * gint(XG(c, w, s, i, t, 0), XG(c, w, s, i, t, 1), XG(c, w, s, i, t, 2), XG(c, w, s, i, t, 3), XG(c, w, s, i, t, 4))
assert all(tiny <= ZG(c, 0, s, i, t, 0) for c in range(6) for s in range(nKs) for i in range(nKp) for t in range(nKw * 2))
assert all(tiny <= ZG(c, 1, s, i, t, 0) for c in range(6) for s in range(nKa) for i in range(nKp) for t in range(nKw * 2))
@table(6, 2, nKs, nKs)
def ZZ(c: Nat, w: Nat, s: Nat, v: Nat) -> Real:
    return sum(ZK(c, w, s, i, t) * sum(ZK(c, 0, v, j, u) * gint(ZG(c, w, s, i, t, 0) + ZG(c, 0, v, j, u, 0), ZG(c, w, s, i, t, 1) + ZG(c, 0, v, j, u, 1), ZG(c, w, s, i, t, 2) + ZG(c, 0, v, j, u, 2), ZG(c, w, s, i, t, 3) + ZG(c, 0, v, j, u, 3), ZG(c, w, s, i, t, 4) + ZG(c, 0, v, j, u, 4)) for j in range(nKp) for u in range(nKw * 2)) for i in range(nKp) for t in range(nKw * 2)) if w == 0 or s < nKa else 0
@table(6, nKs, nM)
def ZX0(c: Nat, s: Nat, a: Nat) -> Real:
    return sum(ZK(c, 0, s, i, t) * gint(ZG(c, 0, s, i, t, 0) + PG(a, 0), ZG(c, 0, s, i, t, 1) + PG(a, 1), ZG(c, 0, s, i, t, 2) + PG(a, 2), ZG(c, 0, s, i, t, 3) + PG(a, 3), ZG(c, 0, s, i, t, 4) + PG(a, 4)) for i in range(nKp) for t in range(nKw * 2))
@table(6, nKr, nM)
def ZX(c: Nat, r: Nat, a: Nat) -> Real:
    return sum(kGc(c, r, s) * ZX0(c, s, a) for s in range(nKs))
@table(6, nKr, nKr)
def ZR(c: Nat, r: Nat, q: Nat) -> Real:
    return sum(kGc(c, r, s) * sum(kGc(c, q, v) * ZZ(c, 0, s, v) for v in range(nKs)) for s in range(nKs))
@table(6, nKr)
def ZU(c: Nat, r: Nat) -> Real:
    return sum(UU(c, a) * ZX(c, r, a) for a in range(nM))
@table(6)
def Kka(c: Nat) -> Real:
    @table(nKa, nKa)
    def g(s: Nat, v: Nat) -> Real:
        return gint(PG(kX(c, s), 0) + PG(kX(c, v), 0) - GN(kD(c), 0), PG(kX(c, s), 1) + PG(kX(c, v), 1) - GN(kD(c), 1), PG(kX(c, s), 2) + PG(kX(c, v), 2) - GN(kD(c), 2), PG(kX(c, s), 3) + PG(kX(c, v), 3) - GN(kD(c), 3), PG(kX(c, s), 4) + PG(kX(c, v), 4) - GN(kD(c), 4))
    return sum(KC(c, i, t) * sum(KC(c, j, u) * gsix(KH(c, i, t, 0) + KH(c, j, u, 0) - GN(kD(c), 0), KH(c, i, t, 1) + KH(c, j, u, 1) - GN(kD(c), 1), KH(c, i, t, 2) + KH(c, j, u, 2) - GN(kD(c), 2), KH(c, i, t, 3) + KH(c, j, u, 3) - GN(kD(c), 3), KH(c, i, t, 4) + KH(c, j, u, 4) - GN(kD(c), 4), KH(c, i, t, 0) + KH(c, j, u, 0), KH(c, i, t, 1) + KH(c, j, u, 1), KH(c, i, t, 2) + KH(c, j, u, 2), KH(c, i, t, 3) + KH(c, j, u, 3), KH(c, i, t, 4) + KH(c, j, u, 4), KR(c, t) + KR(c, u)) for j in range(nKp) for u in range(nKw * 2)) for i in range(nKp) for t in range(nKw * 2)) - 2 * sum(kAl(c, r, s) * sum(kGc(c, r, v) * ZZ(c, 1, s, v) for v in range(nKs)) for r in range(nKr) for s in range(nKa)) + sum(sum(kAl(c, r, s) * sum(kAl(c, q, v) * g(s, v) for v in range(nKa)) for s in range(nKa)) * ZR(c, r, q) for r in range(nKr) for q in range(nKr))
@table(6)
def KJ(c: Nat) -> Real:
    return sum(KC(c, i, t) * sum(kP(c, j) * gsix(KH(c, i, t, 0) + GN(kG(c, j), 0), KH(c, i, t, 1) + GN(kG(c, j), 1), KH(c, i, t, 2) + GN(kG(c, j), 2), KH(c, i, t, 3) + GN(kG(c, j), 3), KH(c, i, t, 4) + GN(kG(c, j), 4), KH(c, i, t, 0) + GN(kG(c, j), 0), KH(c, i, t, 1) + GN(kG(c, j), 1), KH(c, i, t, 2) + GN(kG(c, j), 2), KH(c, i, t, 3) + GN(kG(c, j), 3), KH(c, i, t, 4) + GN(kG(c, j), 4), KR(c, t)) for j in range(nKp)) for i in range(nKp) for t in range(nKw * 2))
@table(6, nKr, nKr)
def KGA(c: Nat, q: Nat, r: Nat) -> Real:
    return sum(kGc(c, q, s) * sum(kAl(c, r, v) * SS(kX(c, s), kX(c, v)) for v in range(nKa)) for s in range(nKs))
@table(6, nKr, nM)
def KA(c: Nat, r: Nat, a: Nat) -> Real:
    return sum((kAl(c, r, s) if kX(c, s) == a else 0) for s in range(nKa))
@table(6, nKr, nM)
def KE0(c: Nat, r: Nat, a: Nat) -> Real:
    return 2 * KA(c, r, a) - sum(KGA(c, q, r) * KA(c, q, a) for q in range(nKr)) - kA(c, r) * UU(c, a)
@table(6, nKr + 2, nM)
def KE(c: Nat, k: Nat, a: Nat) -> Real:
    return KE0(c, k, a) if k < nKr else sum(kZ(c, r) * KE0(c, r, a) for r in range(nKr)) if k == nKr else kXi(c, a)
def KSf(c: Nat, k: Nat, a: Nat) -> Real:
    return sum((kPd(c, k, b) if k < nKr + 2 else kXi(c, b)) * SS(a, b) for b in range(nM))
@table(6, nKr + 3)
def KPP(c: Nat, k: Nat) -> Real:
    return sum((kPd(c, k, a) if k < nKr + 2 else kXi(c, a)) * KSf(c, k, a) for a in range(nM))
@table(6, nKr + 2)
def KPU(c: Nat, k: Nat) -> Real:
    return sum(kPd(c, k, a) * US(c, a) for a in range(nM))
@table(6, nKr + 2, nM)
def KQ(c: Nat, k: Nat, a: Nat) -> Real:
    return KE(c, k, a) - (kPd(c, k, a) - KPU(c, k) * UU(c, a))
def ZH(c: Nat, r: Nat, q: Nat) -> Real:
    return ZR(c, r, q) - kZ(c, q) * ZU(c, r) - kZ(c, r) * ZU(c, q) + kZ(c, r) * kZ(c, q)
@table(6)
def Kde(c: Nat) -> Real:
    return sum(kA(c, r) * sum(kA(c, q) * ZH(c, r, q) for q in range(nKr)) for r in range(nKr)) - 2 * sum(kA(c, r) * sum(kXi(c, a) * (ZX(c, r, a) - kZ(c, r) * US(c, a)) for a in range(nM)) for r in range(nKr)) + KPP(c, nKr + 2)
@table(6)
def Kc2(c: Nat) -> Real:
    return 2 * sum(kA(c, r) * kZ(c, r) for r in range(nKr)) - KJ(c)
assert all(0 <= Kc2(c) for c in range(6))
@table(6, 2, nKr, nM)
def KSv(c: Nat, w: Nat, r: Nat, a: Nat) -> Real:
    return sum(kCc(c, q, r) * (kPd(c, q, a) - KPU(c, q) * UU(c, a)) for q in range(nKr)) if w == 0 else sum(-kCc(c, r, q) * KQ(c, q, a) for q in range(nKr))
@table(6, 2, nKr)
def KN(c: Nat, w: Nat, r: Nat) -> Real:
    return ZH(c, r, r) + 2 * sum(KSv(c, w, r, a) * (ZX(c, r, a) - kZ(c, r) * US(c, a)) for a in range(nM)) + sum(KSv(c, w, r, a) * sum(KSv(c, w, r, b) * SS(a, b) for b in range(nM)) for a in range(nM))
def Kdu(c: Nat) -> Real:
    return sum(kA(c, r) * (ZU(c, r) - kZ(c, r)) for r in range(nKr)) - sum(kXi(c, a) * US(c, a) for a in range(nM))
@table(6)
def Kc0(c: Nat) -> Real:
    return Kc2(c) - sum(KN(c, 0, r) / KL1(c, r) + KN(c, 1, r) / KL2(c, r) for r in range(nKr)) - (kS(c, 0) + 2 * (Kdu(c) * Kdu(c)) / kS(c, 0)) - kS(c, 1) * Kka(c)
@table(6)
def Kch(c: Nat) -> Real:
    return 2 * Kc2(c) + sum(KL2(c, k) * KPP(c, k) for k in range(nKr + 2)) + 1 / kLam(c, nKr) + 1 / kLam(c, nKr + 1) + 2 * Kde(c) / kS(c, 0)
@table(nM, 6, nKr + 2)
def KQQ(a: Nat, c: Nat, k: Nat) -> Real:
    return sum(KQ(c, k, b) * QQ(a, b) for b in range(nM))
@table(nM, 6)
def KXQ(a: Nat, c: Nat) -> Real:
    return sum((KE(c, nKr, b) + KE(c, nKr + 1, b)) * QQ(a, b) for b in range(nM))
def Kw1(c: Nat) -> Real:
    return (1 + kS(c, 2)) / (2 * kS(c, 1))
def Kw2(c: Nat) -> Real:
    return (1 + 1 / kS(c, 2)) / (2 * kS(c, 1))
@table(nM, 6, nKr)
def KAQ(a: Nat, c: Nat, r: Nat) -> Real:
    return sum(kAl(c, r, s) * QQ(a, kX(c, s)) for s in range(nKa))
@table(6, nKs, nM)
def KD0(c: Nat, s: Nat, a: Nat) -> Real:
    return gint(PG(kX(c, s), 0) + PG(a, 0) + GN(kD(c), 0), PG(kX(c, s), 1) + PG(a, 1) + GN(kD(c), 1), PG(kX(c, s), 2) + PG(a, 2) + GN(kD(c), 2), PG(kX(c, s), 3) + PG(a, 3) + GN(kD(c), 3), PG(kX(c, s), 4) + PG(a, 4) + GN(kD(c), 4))
@table(6, nKr, nM)
def KD1(c: Nat, r: Nat, a: Nat) -> Real:
    return sum(kGc(c, r, s) * KD0(c, s, a) for s in range(nKs))
@table(6, nKr, nKr)
def KD2(c: Nat, r: Nat, q: Nat) -> Real:
    return sum(kGc(c, q, s) * KD1(c, r, kX(c, s)) for s in range(nKs))
@table(nM, 6, nKr)
def KDX(b: Nat, c: Nat, r: Nat) -> Real:
    return 2 * KD1(c, r, b) - sum(KD2(c, r, q) * KAQ(b, c, q) for q in range(nKr))
@table(nM, nM)
def MK(a: Nat, b: Nat) -> Real:
    return sum(UQ(a, c) * (Kch(c) / 2 * UQ(b, c) + KXQ(b, c)) - 1 / 2 * sum(KL1(c, k) * (KQQ(a, c, k) * KQQ(b, c, k)) for k in range(nKr + 2)) + Kw2(c) * sum(KAQ(a, c, r) * KDX(b, c, r) for r in range(nKr)) for c in range(6))
@table(nU)
def UM(i: Nat) -> Real:
    return (UC(i) if i < nT else 0) + sum((Kw2(c) if kD(c) == i else 0) for c in range(6))
def uCl(i: Nat) -> Nat: ...
def uK(i: Nat) -> Nat: ...
nUc = par(34)
assert all(uCl(uK(i)) == cl(i) for i in range(nU))
@table(nX, nM, nU)
def H3u(c: Nat, a: Nat, i: Nat) -> Real:
    return UM(i) * H3(c, a, i)
def U1f(a: Nat, b: Nat) -> Real:
    p = PC(a)
    q = PC(b)
    @table(nUc)
    def g(c: Nat) -> Real:
        return pairI(a, b, al(uCl(c)))
    return sum(g(uK(i)) * (H3u(q, a, i) * H3(p, b, i)) for i in range(nU))
@table(nM, nM)
def U10(a: Nat, b: Nat) -> Real:
    return U1f(a, b) if b <= a else 0
def U1(a: Nat, b: Nat) -> Real:
    return U10(a, b) if b <= a else U10(b, a)
# Pointwise bounds on sums of Gaussians
def wU0(i: Nat) -> Real: ...
def bLo(i: Nat, j: Nat) -> Real: ...
def bHi(i: Nat, j: Nat) -> Real: ...
def bQ(i: Nat) -> Nat: ...
def bCh(i: Nat) -> Nat: ...
def bAx(i: Nat) -> Nat: ...
def bO(i: Nat) -> Nat: ...
def bN(i: Nat) -> Nat: ...
def bI(i: Nat) -> Nat: ...
def wU(w: Nat) -> Real:
    return pp(wU0(w))
assert all(gi(nM + w) < nP for w in range(nW))
@table(nP)
def CA(i: Nat) -> Real:
    return (UC(i) if i < nT else 0) + sum((jC(j) if jW(j) == i else 0) for j in range(nJ)) + sum((hC(z, h) if hW(z, h) == i else 0) for z in range(23) for h in range(hN(z))) + (sum(cLam(c) * eeW(cK(c)) / 2 * TH(c, i) for c in range(nC)) if i < nU else 0) + sum((Kw1(c) if kD(c) == i else 0) for c in range(6)) - sum((wU(w) if gi(nM + w) == i else 0) for w in range(nW))
@table(nP)
def CB(i: Nat) -> Real:
    return sum((wU(w) / PG(nM + w, 0) if gi(nM + w) == i else 0) for w in range(nW))
@table(nLv, nU)
def CL(k: Nat, i: Nat) -> Real:
    return sum((TH(c, i) if cK(c) == k else 0) for c in range(nC)) + sum(((kW(c, t) if kL(t) == k else 0) if kI(c, t) == i else 0) for c in range(6) for t in range(nKw * 2))
def QCf(q: Nat, i: Nat) -> Real:
    return CA(i) if q == 0 else CB(i) if q == 1 else CL(q - 2, i)
def QN(q: Nat) -> Nat:
    return nP if q < 2 else nU
@table(nLv + 2)
def QL(q: Nat) -> Real:
    return kap - sum(cLam(c) * eeW(cK(c)) / 2 * TC(c) for c in range(nC)) if q == 0 else del3 if q == 1 else 1 - sum((TC(c) if cK(c) == q - 2 else 0) for c in range(nC))
assert all(abs(posn(i, d)) <= 20 for i in range(nP) for d in range(3))
assert all(q < nN and bQ(q) == q and all(bLo(q, d) <= -200 and 200 <= bHi(q, d) for d in range(3)) and sum(max(QCf(q, i), 0) * exp(-GN(i, 0) * 180 ** 2) for i in range(QN(q))) <= QL(q) for q in range(nLv + 2))
@table(nLv + 2, nP)
def QS(q: Nat, i: Nat) -> Nat:
    return (1 if 0 < QCf(q, i) else 0) if i < QN(q) else 0
def gapd(n: Nat, i: Nat, d: Nat) -> Real:
    return max(max(bLo(n, d) - posn(i, d), posn(i, d) - bHi(n, d)), 0) ** 2
def far(n: Nat, i: Nat) -> Real:
    return 0 if QS(bQ(n), i) == 0 else QCf(bQ(n), i) * exp(-GN(i, 0) * (gapd(n, i, 0) + gapd(n, i, 1) + gapd(n, i, 2)))
def upn(a: Real, h: Real, x: Real) -> Real:
    return exp(a * (h * h / 4 - x * x))
def lon(a: Real, h: Real, x: Real) -> Real:
    t = a * h * (2 * abs(x) + h)
    return exp(-a * (x * x)) / (1 + t * t / 4) if t < 1 else 0
def node(n: Nat, i: Nat, d: Nat, k: Nat) -> Real:
    h = (bHi(n, d) - bLo(n, d)) / 7
    x = bLo(n, d) + k * h - posn(i, d)
    return upn(GN(i, 0), h, x) if QS(bQ(n), i) == 1 else lon(GN(i, 0), h, x)
def leaf(n: Nat) -> Nat:
    @table(8, bN(n))
    def x(k: Nat, t: Nat) -> Real:
        return QCf(bQ(n), bI(bO(n) + t)) * node(n, bI(bO(n) + t), 0, k)
    @table(8, bN(n))
    def y(k: Nat, t: Nat) -> Real:
        return node(n, bI(bO(n) + t), 1, k)
    @table(8, bN(n))
    def z(k: Nat, t: Nat) -> Real:
        return node(n, bI(bO(n) + t), 2, k)
    @table(8, 8, bN(n))
    def w(i: Nat, j: Nat, t: Nat) -> Real:
        return x(i, t) * y(j, t)
    r = QL(bQ(n)) - (sum(far(n, i) for i in range(QN(bQ(n)))) - sum(far(n, bI(bO(n) + t)) for t in range(bN(n))))
    return sum((0 if sum(w(i, j, t) * z(k, t) for t in range(bN(n))) <= r else 1) for i in range(8) for j in range(8) for k in range(8))
assert all((all(bLo(n, d) < bHi(n, d) for d in range(3)) and all(bI(bO(n) + t) < QN(bQ(n)) and all(bI(bO(n) + s) < bI(bO(n) + t) for s in range(t)) for t in range(bN(n))) and leaf(n) == 0) if bCh(n) == 0 else (n < bCh(n) and bCh(n) + 1 < nN and bAx(n) < 3 and bLo(bCh(n) + 1, bAx(n)) <= bHi(bCh(n), bAx(n)) and all(bQ(bCh(n) + s) == bQ(n) and ((s == 1 and d == bAx(n)) or bLo(bCh(n) + s, d) <= bLo(n, d)) and ((s == 0 and d == bAx(n)) or bHi(n, d) <= bHi(bCh(n) + s, d)) for s in range(2) for d in range(3))) for n in range(nN))
# The one-body inequality
def gL(i: Nat, j: Nat) -> Real: ...
def plD(i: Nat, j: Nat) -> Real: ...
def gLt(k: Nat, a: Nat) -> Real:
    return gL(k, a) if k <= a else 0
tau = 1 - 8 * sum(chg(i) * enE(i) for i in range(16))
delG = tau - del3
assert 0 < delG
def GGf(a: Nat, b: Nat) -> Real:
    return grn(gi(a), gi(b))
@table(nM + nW, nM + nW)
def GG0(a: Nat, b: Nat) -> Real:
    return GGf(a, b) if b <= a else 0
def GG(a: Nat, b: Nat) -> Real:
    return GG0(a, b) if b <= a else GG0(b, a)
@table(nM + nW, nM)
def GM(p: Nat, a: Nat) -> Real:
    return GG(p, a)
@table(nM + nW, nM)
def GY(p: Nat, k: Nat) -> Real:
    return sum(gL(k, k + a) * GM(p, k + a) for a in range(nM - k))
assert psd(nM, lambda r, s: real(1 if r == s else 0) - sum(gL(r, r + a) * GY(r + a, s) for a in range(nM - r)))
@table(nM, nM)
def GO(a: Nat, b: Nat) -> Real:
    return DL(a, b) + tau / delG * SS(a, b)
@table(nM, nM)
def GV(a: Nat, k: Nat) -> Real:
    return sum(gL(k, k + b) * GO(a, k + b) for b in range(nM - k))
@table(nW)
def DI(w: Nat) -> Real:
    return mass(gi(nM + w)) / wU(w)
@table(nM, nW)
def FD(a: Nat, w: Nat) -> Real:
    return DI(w) * FT(a, nM + w)
@table(nM, nPl)
def PQ(a: Nat, k: Nat) -> Real:
    return sum(plD(k, b) * QQ(a, b) for b in range(nM))
def MGf(a: Nat, b: Nat) -> Real:
    return delG * sum(GV(a, k) * GV(b, k) for k in range(nM)) + sum(FD(a, w) * FT(b, nM + w) for w in range(nW)) + sum(PQ(a, k) * PQ(b, k) for k in range(nPl))
@table(nM, nM)
def MG0(a: Nat, b: Nat) -> Real:
    return MGf(a, b) if b <= a else 0
def MG(a: Nat, b: Nat) -> Real:
    return MG0(a, b) if b <= a else MG0(b, a)
@table(nM, nD)
def FTD(a: Nat, k: Nat) -> Real:
    return sum(FT(a, p) * dE(p, k) for p in range(nM))
def MM(a: Nat, b: Nat) -> Real:
    return (tau - tau * tau / delG) * kin(gi(a), gi(b)) + kap * (SS(a, b) + 2 * DL(a, b)) - U1(a, b) - U2(a, b) + MF(a, b) + MR(a, b) + MK(a, b) + MG(a, b) - sum(SR(z) / 4 * (UQ(a, z) * UQ(b, z)) for z in range(23)) - 2 * sum(FTD(a, k) * dD(b, k) for k in range(nD))
def MX(a: Nat, w: Nat) -> Real:
    return 2 * (tau / delG * SS(nM + w, a) - sum(GY(nM + w, k) * GV(a, k) for k in range(nM)) - FD(a, w))
def HWf(a: Nat, b: Nat) -> Real:
    return GG(nM + a, nM + b) - sum(GY(nM + a, k) * GY(nM + b, k) for k in range(nM))
@table(nW, nW)
def HW0(a: Nat, b: Nat) -> Real:
    return HWf(a, b) if b <= a else 0
def HW(a: Nat, b: Nat) -> Real:
    return HW0(a, b) if b <= a else HW0(b, a)
def MW(v: Nat, w: Nat) -> Real:
    return (DI(v) if v == w else 0) - HW(v, w) / delG
assert psd(nM + nW, lambda i, j: ((MM(i, j)) if j < nM else (MX(i, (j - nM)))) if i < nM else (0 if j < nM else (MW((i - nM), (j - nM)))))
Elow = Enn - Ehart / 2 - 46 * (kap + sum(eeW(cK(c)) / 2 * TC(c) for c in range(nC)) + sum(chg(i) * enC(i) for i in range(16))) + sum(Kc0(c) - Kch(c) for c in range(6)) - 2 * sum(plD(k, a) * sum(plD(k, b) * SS(a, b) for b in range(nM)) for k in range(nPl) for a in range(nM))
assert -249.9455 <= show(Elow)
# Upper bound: a Slater determinant
def upar(i: Nat) -> Nat: ...
def ui(i: Nat) -> Nat: ...
def pa(i: Nat) -> Nat: ...
def pb(i: Nat) -> Nat: ...
def pm(i: Nat) -> Nat: ...
nV = upar(0)
nPr = upar(1)
@table(nV, nV)
def OS(a: Nat, b: Nat) -> Real:
    return ovl(ui(a), ui(b))
def ODat(i: Nat, j: Nat) -> Real: ...
@table(23, nV)
def OS0(z: Nat, a: Nat) -> Real:
    return sum(ODat(z, b) * OS(a, b) for b in range(nV))
@table(23, 23)
def OG(z: Nat, y: Nat) -> Real:
    return sum(ODat(z, a) * OS0(y, a) for a in range(nV))
@table(23, 23)
def OT(z: Nat, k: Nat) -> Real:
    return real(1 if z == k else 0) - sum(sum(OG(z, l) * OT(y, l) for l in range(23)) / sum(OT(y, l) * OG(l, m) * OT(y, m) for l in range(23) for m in range(23)) * OT(y, k) for y in range(z))
@table(23)
def ON(y: Nat) -> Real:
    return sum(OT(y, l) * OG(l, m) * OT(y, m) for l in range(23) for m in range(23))
assert all(0 < ON(y) for y in range(23))
@table(23, nV)
def OU(z: Nat, a: Nat) -> Real:
    return sum(OT(z, k) * ODat(k, a) for k in range(23)) / sqrt(ON(z))
@table(nV, nV)
def OP(a: Nat, b: Nat) -> Real:
    return sum(OU(z, a) * OU(z, b) for z in range(23))
def pex(a: Nat, b: Nat) -> Real:
    return al(cl(ui(a))) + al(cl(ui(b)))
def pce(a: Nat, b: Nat, d: Nat) -> Real:
    return al(cl(ui(a))) / pex(a, b) * posn(ui(a), d) + al(cl(ui(b))) / pex(a, b) * posn(ui(b), d)
@table(nV, nV)
def OH(a: Nat, b: Nat) -> Real:
    return kin(ui(a), ui(b)) - sum(chg(i) * (OS(a, b) / HSP * (sqrt(pex(a, b)) * bo(pex(a, b) * ((nuc(i, 0) - pce(a, b, 0)) ** 2 + (nuc(i, 1) - pce(a, b, 1)) ** 2 + (nuc(i, 2) - pce(a, b, 2)) ** 2)))) for i in range(16))
assert all(pa(x) < nV and pb(x) < nV for x in range(nPr))
@table(nV, nV)
def pCnt(a: Nat, b: Nat) -> Nat:
    return sum((pm(x) if pa(x) == a and pb(x) == b else 0) for x in range(nPr))
assert all(pCnt(a, b) + pCnt(b, a) == 2 for a in range(nV) for b in range(nV))
@table(nPr)
def Pw(x: Nat) -> Real:
    return 1 / pex(pa(x), pb(x))
@table(nPr)
def Pm(x: Nat) -> Real:
    return pm(x) * OS(pa(x), pb(x))
@table(nPr, 3)
def Pc(x: Nat, d: Nat) -> Real:
    return pce(pa(x), pb(x), d)
@table(256)
def Bx(k: Nat) -> Real:
    return (k + 0.5) / 12
@table(257)
def Bt(k: Nat) -> Real:
    return k / 12 + 0.00000001234567
@table(256, 5)
def Bc(k: Nat, n: Nat) -> Real:
    return boys(n, Bx(k)) / factorial(n)
Beps = 0.0000000014
Bd = 0.042
assert HSP - 4.5 * bo(20.25) <= 4.5 * Beps
def bidx(x: Real) -> Nat:
    k7 = 0 if x < Bt(128) else 128
    k6 = k7 if x < Bt(k7 + 64) else k7 + 64
    k5 = k6 if x < Bt(k6 + 32) else k6 + 32
    k4 = k5 if x < Bt(k5 + 16) else k5 + 16
    k3 = k4 if x < Bt(k4 + 8) else k4 + 8
    k2 = k3 if x < Bt(k3 + 4) else k3 + 4
    k1 = k2 if x < Bt(k2 + 2) else k2 + 2
    return k1 if x < Bt(k1 + 1) else k1 + 1
def bnear(x: Real, k: Nat) -> Real:
    d = Bx(k) - x
    return Bc(k, 0) + d * (Bc(k, 1) + d * (Bc(k, 2) + d * (Bc(k, 3) + d * Bc(k, 4)))) if abs(d) < Bd else bo(x)
def bapp(x: Real) -> Real:
    return bnear(x, bidx(x)) if x < Bt(256) else HSP / sqrt(x)
def eri0(x: Nat, y: Nat, c: Real) -> Real:
    s = Pw(x) + Pw(y)
    u = Pc(y, 0) - Pc(x, 0)
    v = Pc(y, 1) - Pc(x, 1)
    t = Pc(y, 2) - Pc(x, 2)
    w = c / sqrt(s)
    return w * bapp((u * u + v * v + t * t) / s) + abs(w) * Beps
@table(nPr)
def Pq0(x: Nat) -> Real:
    return 0.00000000002 / sqrt(Pw(x))
def eri(x: Nat, y: Nat) -> Real:
    c = Pm(x) * Pm(y) * (4 * OP(pa(x), pb(x)) * OP(pa(y), pb(y)) - OP(pa(x), pa(y)) * OP(pb(x), pb(y)) - OP(pa(x), pb(y)) * OP(pb(x), pa(y)))
    return Pq0(x) if abs(c) < 0.00000000002 else eri0(x, y, c)
@table(nPr)
def erow(x: Nat) -> Real:
    return eri(x, x) + 2 * sum(eri(x, y) for y in range(x))
Eup = Enn + 2 * sum(OP(a, b) * OH(a, b) for a in range(nV) for b in range(nV)) + sum(erow(x) for x in range(nPr)) / (2 * HSP)
assert show(Eup) < -236.3728
```

## Proof

Comments that start with `-->` or `/->` are Lean's own output: what is new in the first goal and its hypotheses before the next tactic, apart from very long entries. In them, … is a subterm that hasn't changed since that goal or hypothesis was last shown.

```lean
section
set_option maxRecDepth 10000
structure FL : Prop where
  Q : (Numerics.psd Numerics.«nM» fun «a» «b» : ℕ => ((Numerics.«Q2» «a» «b») - (if («a» = «b») then Numerics.«tiny» else (0 : ℝ))))
  x1 : (∀ «c» : ℕ, «c» < Numerics.«nX» → (∀ «i» : ℕ, «i» < (Numerics.«xn» «c») → ((((Numerics.«xo» «c») + «i») < Numerics.«nM») ∧ … (the rest restates the numerics in Lean)
end

section
structure FU : Prop where
  u0 : (∀ «y» : ℕ, «y» < (23 : ℕ) → ((0 : ℝ) < (Numerics.«ON» «y»)))
  u1 : (∀ «x» : ℕ, «x» < Numerics.«nPr» → (((Numerics.«pa» «x») < Numerics.«nV») ∧ ((Numerics.«pb» «x») < Numerics.«nV»)))
  u2 : (∀ «a» : ℕ, «a» < Numerics.«nV» → (∀ «b» : ℕ, «b» < Numerics.«nV» → (((Numerics.«pCnt» «a» «b») + (Numerics.«pCnt» «b» «a»)) = (2 : ℕ))))
  u3 : ((Numerics.«HSP» - ((4.5 : ℝ) * (Numerics.«bo» (20.25 : ℝ)))) ≤ ((4.5 : ℝ) * Numerics.«Beps»))
end

section
open MeasureTheory Finset BoundedContinuousFunction Function
noncomputable section
namespace QC
section slots
variable {X : Type} [MetricSpace X] [SecondCountableTopology X] [MeasurableSpace X] [BorelSpace X]
  (μ : Measure X) [IsProbabilityMeasure μ] {N : ℕ}

abbrev nu (N : ℕ) : Measure (Fin N → X) := Measure.pi fun _ => μ

def av : (X →ᵇ ℝ) →ₗ[ℝ] ℝ where
  toFun f := ∫ x, f x ∂μ
  map_add' f g := integral_add (f.integrable _) (g.integrable _)
  map_smul' c f := by simp [integral_const_mul]

lemma av_apply (f : X →ᵇ ℝ) : av μ f = ∫ x, f x ∂μ := rfl
lemma av_sq (f : X →ᵇ ℝ) : 0 ≤ av μ (f * f) := integral_nonneg fun x => mul_self_nonneg _
@[simp] lemma av_one : av μ (1 : X →ᵇ ℝ) = 1 := by simp [av_apply]

lemma mp_update (j : Fin N) :
    MeasurePreserving (fun p : (Fin N → X) × X => update p.1 j p.2) ((nu μ N).prod μ) (nu μ N) := by
  refine ⟨measurable_update', (Measure.pi_eq fun s hs => ?_).symm⟩
  --> s : Fin N → Set X;  hs : ∀ (i : Fin N), MeasurableSet (s i)
  --> ⊢ (Measure.map (fun p => update p.1 j p.2) ((nu μ N).prod μ)) (Set.univ.pi s) = ∏ i, μ (s i)
  rw [Measure.map_apply measurable_update' (MeasurableSet.univ_pi hs)]
  --> ⊢ ((nu μ N).prod μ) ((fun p => update p.1 j p.2) ⁻¹' Set.univ.pi s) = ∏ i, μ (s i)
  have : (fun p : (Fin N → X) × X => update p.1 j p.2) ⁻¹' Set.univ.pi s
      = Set.univ.pi (update s j Set.univ) ×ˢ s j := by
    ext p
    --> p : (Fin N → X) × X
    --> ⊢ p ∈ (fun p => update p.1 j p.2) ⁻¹' Set.univ.pi s ↔ p ∈ Set.univ.pi (update s j Set.univ) ×ˢ s j
    simp only [Set.mem_preimage, Set.mem_univ_pi, Set.mem_prod]
    --> ⊢ (∀ (i : Fin N), update p.1 j p.2 i ∈ s i) ↔ (∀ (i : Fin N), p.1 i ∈ update s j Set.univ i) ∧ p.2 ∈ s j
    constructor
    --> ⊢ (∀ (i : Fin N), update p.1 j p.2 i ∈ s i) → (∀ (i : Fin N), p.1 i ∈ update s j Set.univ i) ∧ p.2 ∈ s j
    · refine fun h => ⟨fun i => ?_, by simpa using h j⟩
      --> h : ∀ (i : Fin N), update p.1 j p.2 i ∈ s i;  i : Fin N  ⊢ p.1 i ∈ update s j Set.univ i
      by_cases e : i = j
      --> e : i = j
      · simp [e]
      --> e : ¬i = j
      · simpa [e] using h i
    --> ⊢ (∀ (i : Fin N), p.1 i ∈ update s j Set.univ i) ∧ p.2 ∈ s j → ∀ (i : Fin N), update p.1 j p.2 i ∈ s i
    · rintro ⟨h, h'⟩ i
      --> h : ∀ (i : Fin N), p.1 i ∈ update s j Set.univ i;  h' : p.2 ∈ s j;  i : Fin N
      by_cases e : i = j
      --> e : i = j
      · simpa [e]
      --> e : ¬i = j
      · simpa [e] using h i
  rw [this, Measure.prod_prod, Measure.pi_pi, ← prod_erase_mul _ _ (mem_univ j),
    ← prod_erase_mul _ _ (mem_univ j)]
  --> ⊢ (∏ x ∈ univ.erase j, μ (update s j Set.univ x)) * μ (update s j Set.univ j) * μ (s j) = (∏ x ∈ univ.erase j, μ (s x)) * μ (s j)
  simp only [update_self, measure_univ, mul_one]
  --> ⊢ (∏ x ∈ univ.erase j, μ (update s j Set.univ x)) * μ (s j) = (∏ x ∈ univ.erase j, μ (s x)) * μ (s j)
  congr 1
  --> ⊢ ∏ x ∈ univ.erase j, μ (update s j Set.univ x) = ∏ x ∈ univ.erase j, μ (s x)
  exact prod_congr rfl fun i hi => by rw [update_of_ne (ne_of_mem_erase hi)]

lemma int_update (j : Fin N) {F : (Fin N → X) → ℝ} (h : Integrable F (nu μ N)) :
    Integrable (fun x => ∫ y, F (update x j y) ∂μ) (nu μ N) ∧
    ∫ x, ∫ y, F (update x j y) ∂μ ∂nu μ N = ∫ x, F x ∂nu μ N := by
  have m := mp_update μ j
  --> m : MeasurePreserving (fun p => update p.1 j p.2) ((nu μ N).prod μ) (nu μ N)
  have i := m.integrable_comp_of_integrable h
  --> i : Integrable (F ∘ fun p => update p.1 j p.2) ((nu μ N).prod μ)
  refine ⟨i.integral_prod_left, (integral_prod _ i).symm.trans ?_⟩
  --> ⊢ ∫ (z : (Fin N → X) × X), (F ∘ fun p => update p.1 j p.2) z ∂(nu μ N).prod μ = ∫ (x : Fin N → X), F x ∂nu μ N
  conv_rhs => rw [← m.map_eq]
  --> ⊢ … = ∫ (x : Fin N → X), F x ∂Measure.map (fun p => update p.1 j p.2) ((nu μ N).prod μ)
  exact (integral_map m.measurable.aemeasurable (by rw [m.map_eq]; exact h.1)).symm

lemma mp_pair {j k : Fin N} (h : j ≠ k) :
    MeasurePreserving (fun x : Fin N → X => (x j, x k)) (nu μ N) (μ.prod μ) := by
  refine ⟨by fun_prop, ?_⟩
  --> ⊢ Measure.map (fun x => (x j, x k)) (nu μ N) = μ.prod μ
  have := (ProbabilityTheory.iIndepFun_pi (μ := fun _ : Fin N => μ) (X := fun _ => id)
    (fun _ => aemeasurable_id)).indepFun h
  --> this : ProbabilityTheory.IndepFun (fun ω => id (ω j)) (fun ω => id (ω k)) (Measure.pi fun x => μ)
  have e := (ProbabilityTheory.indepFun_iff_map_prod_eq_prod_map_map
    (measurable_pi_apply j).aemeasurable (measurable_pi_apply k).aemeasurable).1 this
  --> e : Measure.map (fun ω => (ω j, ω k)) (Measure.pi fun x => μ) = (Measure.map (fun f => f j) (Measure.pi fun x => μ)).prod (Measure.map (fun f => f k) (Measure.pi fun x => μ))
  rw [e, (measurePreserving_eval (fun _ : Fin N => μ) j).map_eq,
    (measurePreserving_eval (fun _ : Fin N => μ) k).map_eq]

def sl (j : Fin N) : (X →ᵇ ℝ) →ₗ[ℝ] ((Fin N → X) →ᵇ ℝ) where
  toFun f := f.compContinuous ⟨fun x => x j, continuous_apply j⟩
  map_add' _ _ := rfl
  map_smul' _ _ := rfl
@[simp] lemma sl_apply (j : Fin N) (f : X →ᵇ ℝ) (x) : sl j f x = f (x j) := rfl
lemma sl_mul (j : Fin N) (f g : X →ᵇ ℝ) : sl j (f * g) = sl j f * sl j g := rfl

def slice (j : Fin N) (F : (Fin N → X) →ᵇ ℝ) (x : Fin N → X) : X →ᵇ ℝ :=
  F.compContinuous ⟨fun y => update x j y, by fun_prop⟩

def Ex (j : Fin N) : ((Fin N → X) →ᵇ ℝ) →ₗ[ℝ] ((Fin N → X) →ᵇ ℝ) where
  toFun F := ofNormedAddCommGroup (fun x => ∫ y, F (update x j y) ∂μ)
    (continuous_of_dominated (bound := fun _ => ‖F‖) (fun x => ((slice j F x).integrable μ).1)
      (fun x => ae_of_all _ fun y => F.norm_coe_le_norm _) (integrable_const _)
      (ae_of_all _ fun y => by fun_prop)) ‖F‖ fun x => by
      --> ⊢ ‖∫ (y : X), F (update x j y) ∂μ‖ ≤ ‖F‖
      simpa using norm_integral_le_of_norm_le_const (μ := μ) (ae_of_all _ fun y => F.norm_coe_le_norm (update x j y))
  map_add' F G := by
    --> ⊢ ofNormedAddCommGroup (fun x => ∫ (y : X), (F + G) (update x j y) ∂μ) ⋯ ‖F + G‖ ⋯ = ofNormedAddCommGroup (fun x => ∫ (y : X), F (update x j y) ∂μ) ⋯ ‖F‖ ⋯ + ofNormedAddCommGroup (fun x => ∫ (y : X), G (update x j y) ∂μ) ⋯ ‖G‖ ⋯
    ext x; /-> x : Fin N → X  ⊢ (ofNormedAddCommGroup … ⋯ ‖F + G‖ ⋯) x = (… + …) x -/ exact integral_add ((slice j F x).integrable μ) ((slice j G x).integrable μ)
  map_smul' c F := by ext x; /-> x : Fin N → X  ⊢ (ofNormedAddCommGroup (fun x => ∫ (y : X), (c • F) (update x j y) ∂μ) ⋯ ‖c • F‖ ⋯) x = ((RingHom.id ℝ) c • ofNormedAddCommGroup (fun x => ∫ (y : X), F (update x j y) ∂μ) ⋯ ‖F‖ ⋯) x -/ exact integral_const_mul c _
lemma Ex_apply (j : Fin N) (F x) : Ex μ j F x = ∫ y, F (update x j y) ∂μ := rfl

def Ind (j : Fin N) (F : (Fin N → X) →ᵇ ℝ) : Prop := ∀ x y, F (update x j y) = F x
lemma ind_Ex (j : Fin N) (F) : Ind j (Ex μ j F) := fun x y => by simp [Ex_apply]
lemma ind_sl {j k : Fin N} (h : k ≠ j) (f : X →ᵇ ℝ) : Ind j (sl k f) := fun x y => by simp [h]
lemma Ind.mul {j : Fin N} {F G : (Fin N → X) →ᵇ ℝ} (a : Ind j F) (b : Ind j G) : Ind j (F * G) :=
  fun x y => by simp [a x y, b x y]
lemma Ex_mul {j : Fin N} {F} (h : Ind j F) (G) : Ex μ j (F * G) = F * Ex μ j G := by
  ext x; /-> x : Fin N → X  ⊢ ((Ex μ j) (F * G)) x = (F * (Ex μ j) G) x -/ simp [Ex_apply, h x, integral_const_mul]
lemma Ex_sl (j : Fin N) (f) : Ex μ j (sl j f) = av μ f • 1 := by
  ext x; /-> x : Fin N → X  ⊢ ((Ex μ j) ((sl j) f)) x = ((av μ) f • 1) x -/ simp [Ex_apply, av_apply]
lemma av_Ex (j : Fin N) (F) : av (nu μ N) (Ex μ j F) = av (nu μ N) F :=
  (int_update μ j (F.integrable _)).2
lemma av_mul_Ex {j : Fin N} {F} (h : Ind j F) (G) :
    av (nu μ N) (F * Ex μ j G) = av (nu μ N) (F * G) := by rw [← Ex_mul μ h, av_Ex]
lemma Ex_comm (j k : Fin N) (F) : Ex μ j (Ex μ k F) = Ex μ k (Ex μ j F) := by
  by_cases h : j = k
  --> h : j = k
  · rw [h]
  --> h : ¬j = k
  ext x
  --> x : Fin N → X  ⊢ ((Ex μ j) ((Ex μ k) F)) x = ((Ex μ k) ((Ex μ j) F)) x
  simp only [Ex_apply]
  --> ⊢ ∫ (y : X), ∫ (y_1 : X), F (update (update x j y) k y_1) ∂μ ∂μ = ∫ (y : X), ∫ (y_1 : X), F (update (update x k y) j y_1) ∂μ ∂μ
  rw [integral_integral_swap]
  --> ⊢ ∫ (y : X), ∫ (x_1 : X), F (update (update x j x_1) k y) ∂μ ∂μ = …
  · simp_rw [update_comm h]
  --> ⊢ Integrable (uncurry fun y y_1 => F (update (update x j y) k y_1)) (μ.prod μ)
  · exact (F.compContinuous ⟨fun p : X × X => update (update x j p.1) k p.2, by fun_prop⟩).integrable _

lemma av_res (j : Fin N) (F) : av (nu μ N) ((F - Ex μ j F) * (F - Ex μ j F))
    = av (nu μ N) (F * F) - av (nu μ N) (Ex μ j F * Ex μ j F) := by
  have := av_mul_Ex μ (ind_Ex μ j F) F
  --> this : (av (nu μ N)) ((Ex μ j) F * (Ex μ j) F) = (av (nu μ N)) ((Ex μ j) F * F)
  simp only [sub_mul, mul_sub, map_sub, mul_comm F (Ex μ j F)]
  --> ⊢ (av (nu μ N)) (F * F) - (av (nu μ N)) ((Ex μ j) F * F) - ((av (nu μ N)) ((Ex μ j) F * F) - …) = (av (nu μ N)) (F * F) - (av (nu μ N)) ((Ex μ j) F * (Ex μ j) F)
  linarith

lemma var_mono (j k : Fin N) (F) :
    av (nu μ N) (Ex μ k F * Ex μ k F) - av (nu μ N) (Ex μ j (Ex μ k F) * Ex μ j (Ex μ k F))
    ≤ av (nu μ N) (F * F) - av (nu μ N) (Ex μ j F * Ex μ j F) := by
  rw [← av_res, ← av_res, Ex_comm, ← map_sub, ← sub_nonneg, ← av_res]
  --> ⊢ 0 ≤ (av (nu μ N)) ((F - (Ex μ j) F - (Ex μ k) (F - (Ex μ j) F)) * (F - (Ex μ j) F - (Ex μ k) (F - (Ex μ j) F)))
  exact av_sq _ _

lemma int_pair {j k : Fin N} (h : j ≠ k) {G : X × X → ℝ} (hG : Integrable G (μ.prod μ))
    {F : (Fin N → X) →ᵇ ℝ} (a : Ind j F) (b : Ind k F) :
    ∫ x, G (x j, x k) * F x ∂nu μ N = (∫ p, G p ∂μ.prod μ) * av (nu μ N) F := by
  have i : Integrable (fun x => G (x j, x k) * F x) (nu μ N) :=
    ((mp_pair μ h).integrable_comp_of_integrable hG).mul_bdd (F.integrable _).1
      (ae_of_all _ F.norm_coe_le_norm)
  have e := int_update μ k i
  --> e : Integrable (fun x => ∫ (y : X), G (update x k y j, update x k y k) * F (update x k y) ∂μ) (nu μ N) ∧ ∫ (x : Fin N → X), ∫ (y : X), G (update x k y j, update x k y k) * F (update x k y) ∂μ ∂nu μ N = ∫ (x : Fin N → X), G (x j, x k) * F x ∂nu μ N
  rw [← e.2, ← (int_update μ j e.1).2, integral_prod _ hG]
  --> ⊢ ∫ (x : Fin N → X), ∫ (y : X), ∫ (y_1 : X), G (update (update x j y) k y_1 j, update (update x j y) k y_1 k) * F (update (update x j y) k y_1) ∂μ ∂μ ∂nu μ N = (∫ (x : X), ∫ (y : X), G (x, y) ∂μ ∂μ) * (av (nu μ N)) F
  simp [h, a _, b _, integral_mul_const, integral_const_mul, av_apply]

def sw (j k : Fin N) (F : (Fin N → X) →ᵇ ℝ) : (Fin N → X) →ᵇ ℝ :=
  F.compContinuous ⟨fun x => x ∘ Equiv.swap j k, by fun_prop⟩

/-- contraction of slot `j` -/
def ct (j : Fin N) : (X →ᵇ ℝ) →ₗ[ℝ] ((Fin N → X) →ᵇ ℝ) →ₗ[ℝ] ((Fin N → X) →ᵇ ℝ) :=
  ((LinearMap.mul ℝ _).compr₂ (Ex μ j)) ∘ₗ sl j
lemma ct_def (j : Fin N) (a F) : ct μ j a F = Ex μ j (sl j a * F) := rfl
lemma ct_apply (j : Fin N) (a F x) : ct μ j a F x = ∫ y, a y * F (update x j y) ∂μ := by
  simp [ct_def, Ex_apply]
lemma ind_ct (j : Fin N) (a F) : Ind j (ct μ j a F) := ind_Ex μ j _
lemma ct_comm {j k : Fin N} (h : j ≠ k) (a b F) : ct μ j a (ct μ k b F) = ct μ k b (ct μ j a F) := by
  simp only [ct_def]
  --> ⊢ (Ex μ j) ((sl j) a * (Ex μ k) ((sl k) b * F)) = (Ex μ k) ((sl k) b * (Ex μ j) ((sl j) a * F))
  rw [← Ex_mul μ (ind_sl h a), ← Ex_mul μ (ind_sl h.symm b), Ex_comm, mul_left_comm]
lemma ind_ct2 {j k : Fin N} (h : j ≠ k) (a b F) : Ind k (ct μ j a (ct μ k b F)) := by
  rw [ct_comm μ h]; /-> ⊢ Ind k (((ct μ k) b) (((ct μ j) a) F)) -/ exact ind_ct μ _ _ _
lemma av_ct {j : Fin N} {F} (h : Ind j F) (a G) :
    av (nu μ N) (F * ct μ j a G) = av (nu μ N) (F * (sl j a * G)) := av_mul_Ex μ h _
lemma ct_mul {j : Fin N} {F} (h : Ind j F) (a G) : ct μ j a (F * G) = F * ct μ j a G := by
  rw [ct_def, mul_left_comm, Ex_mul μ h]; /-> ⊢ F * (Ex μ j) ((sl j) a * G) = F * ((ct μ j) a) G -/ rfl
lemma av_sl {j : Fin N} {F} (h : Ind j F) (a) :
    av (nu μ N) (F * sl j a) = av μ a * av (nu μ N) F := by
  rw [← av_mul_Ex μ h, Ex_sl]; /-> ⊢ (av (nu μ N)) (F * (av μ) a • 1) = (av μ) a * (av (nu μ N)) F -/ simp

lemma av_cross {j k : Fin N} (h : j ≠ k) (a b c d F) :
    av (nu μ N) (sl j b * ct μ j a F * (sl k c * ct μ k d F))
    = av (nu μ N) (ct μ j a (ct μ k c F) * ct μ j b (ct μ k d F)) := by
  rw [ct_comm μ h a c, mul_comm (ct μ k c _), av_ct μ (ind_ct2 μ h _ _ _), mul_comm (ct μ j b _),
    av_ct μ ((ind_sl h.symm c).mul (ind_ct μ j a F))]
  --> ⊢ … = (av (nu μ N)) ((sl k) c * ((ct μ j) a) F * ((sl j) b * ((ct μ k) d) F))
  congr 1; /-> ⊢ (sl j) b * ((ct μ j) a) F * ((sl k) c * ((ct μ k) d) F) = (sl k) c * ((ct μ j) a) F * ((sl j) b * ((ct μ k) d) F) -/ ring

lemma ct_anti {j k : Fin N} (h : j ≠ k) {F : (Fin N → X) →ᵇ ℝ}
    (hF : ∀ x, F (x ∘ Equiv.swap j k) = -F x) (a b) :
    ct μ j a (ct μ k b F) = -ct μ j b (ct μ k a F) := by
  rw [ct_comm μ h b a]
  --> ⊢ ((ct μ j) a) (((ct μ k) b) F) = -((ct μ k) a) (((ct μ j) b) F)
  ext x
  --> x : Fin N → X  ⊢ (((ct μ j) a) (((ct μ k) b) F)) x = (-((ct μ k) a) (((ct μ j) b) F)) x
  simp only [ct_apply, BoundedContinuousFunction.coe_neg, Pi.neg_apply, ← integral_neg, ← mul_neg, ← hF]
  --> ⊢ ∫ (y : X), a y * ∫ (y_1 : X), b y_1 * F (update (update x j y) k y_1) ∂μ ∂μ = ∫ (a_1 : X), a a_1 * ∫ (a : X), b a * F (update (update x k a_1) j a ∘ ⇑(Equiv.swap j k)) ∂μ ∂μ
  congr! 7 with y z
  --> y z : X  ⊢ update (update x j y) k z = update (update x k y) j z ∘ ⇑(Equiv.swap j k)
  ext i
  --> i : Fin N  ⊢ update (update x j y) k z i = (update (update x k y) j z ∘ ⇑(Equiv.swap j k)) i
  by_cases e : i = j
  --> e : i = j
  · simp [e, h, h.symm]
  --> e : ¬i = j
  by_cases e' : i = k
  --> e' : i = k
  · simp [e']
  --> e' : ¬i = k
  · simp [Equiv.swap_apply_of_ne_of_ne e e', e, e']

end slots
end QC
end
end

section
open MeasureTheory Finset BoundedContinuousFunction Function
noncomputable section
namespace QC
section fermi
variable {X : Type} [MetricSpace X] [SecondCountableTopology X] [MeasurableSpace X] [BorelSpace X]
  (μ : Measure X) [IsProbabilityMeasure μ] {N : ℕ}

def ip : (X →ᵇ ℝ) →ₗ[ℝ] (X →ᵇ ℝ) →ₗ[ℝ] ℝ := (LinearMap.mul ℝ _).compr₂ (av μ)
lemma ip_def (f g : X →ᵇ ℝ) : ip μ f g = av μ (f * g) := rfl
lemma ip_comm (f g : X →ᵇ ℝ) : ip μ f g = ip μ g f := by rw [ip_def, mul_comm]; /-> ⊢ (av μ) (g * f) = ((ip μ) g) f -/ rfl
lemma ip_nn (f : X →ᵇ ℝ) : 0 ≤ ip μ f f := av_sq μ f
lemma ip_cs (f g : X →ᵇ ℝ) {l : ℝ} (h : 0 < l) : -(l * ip μ f f + ip μ g g / l) ≤ 2 * ip μ f g := by
  have := ip_nn μ (l • f + g)
  --> this : 0 ≤ ((ip μ) (l • f + g)) (l • f + g)
  simp only [map_add, map_smul, LinearMap.add_apply, LinearMap.smul_apply, smul_eq_mul, ip_comm μ g f] at this
  --> this : 0 ≤ l * (l * ((ip μ) f) f + ((ip μ) f) g) + (l * ((ip μ) f) g + ((ip μ) g) g)
  have e : ip μ g g = l * (ip μ g g / l) := by field_simp
  rw [e] at this
  --> this : 0 ≤ l * (l * ((ip μ) f) f + ((ip μ) f) g) + (l * ((ip μ) f) g + l * (((ip μ) g) g / l))
  exact le_of_mul_le_mul_left (by nlinarith) h

variable (Ψ : (Fin N → X) →ᵇ ℝ)

/-- `dΓ(|a⟩⟨b|) Ψ` -/
def Op (s : Finset (Fin N)) : (X →ᵇ ℝ) →ₗ[ℝ] (X →ᵇ ℝ) →ₗ[ℝ] ((Fin N → X) →ᵇ ℝ) :=
  ∑ j ∈ s, (LinearMap.mul ℝ _).compl₁₂ (sl j) ((ct μ j).flip Ψ)
lemma Op_def (s a b) : Op μ Ψ s a b = ∑ j ∈ s, sl j a * ct μ j b Ψ := by simp [Op]
def gam (s : Finset (Fin N)) : (X →ᵇ ℝ) →ₗ[ℝ] (X →ᵇ ℝ) →ₗ[ℝ] ℝ :=
  (Op μ Ψ s).compr₂ (ip (nu μ N) Ψ)
lemma gam_def (s a b) : gam μ Ψ s a b = ip (nu μ N) Ψ (Op μ Ψ s a b) := rfl
lemma gam_eq (s a b) : gam μ Ψ s a b = ∑ j ∈ s, ip (nu μ N) (ct μ j a Ψ) (ct μ j b Ψ) := by
  rw [gam_def, Op_def, map_sum]
  --> ⊢ ∑ x ∈ s, ((ip (nu μ N)) Ψ) ((sl x) a * ((ct μ x) b) Ψ) = …
  refine sum_congr rfl fun j _ => ?_
  --> j : Fin N;  x✝ : j ∈ s
  --> ⊢ ((ip (nu μ N)) Ψ) ((sl j) a * ((ct μ j) b) Ψ) = ((ip (nu μ N)) (((ct μ j) a) Ψ)) (((ct μ j) b) Ψ)
  rw [ip_comm _ (ct μ j a Ψ), ip_def, ip_def, av_ct μ (ind_ct μ _ _ _)]
  --> ⊢ (av (nu μ N)) (Ψ * ((sl j) a * ((ct μ j) b) Ψ)) = (av (nu μ N)) (((ct μ j) b) Ψ * ((sl j) a * Ψ))
  congr 1; /-> ⊢ Ψ * ((sl j) a * ((ct μ j) b) Ψ) = ((ct μ j) b) Ψ * ((sl j) a * Ψ) -/ ring
lemma gam_comm (s a b) : gam μ Ψ s a b = gam μ Ψ s b a := by
  simp only [gam_eq]; /-> ⊢ ∑ j ∈ s, ((ip (nu μ N)) (((ct μ j) a) Ψ)) (((ct μ j) b) Ψ) = ∑ j ∈ s, ((ip (nu μ N)) (((ct μ j) b) Ψ)) (((ct μ j) a) Ψ) -/ exact sum_congr rfl fun j _ => ip_comm _ _ _
lemma gam_nn (s a) : 0 ≤ gam μ Ψ s a a := by
  rw [gam_eq]; /-> ⊢ 0 ≤ ∑ j ∈ s, ((ip (nu μ N)) (((ct μ j) a) Ψ)) (((ct μ j) a) Ψ) -/ exact sum_nonneg fun j _ => ip_nn _ _

/-- `⟨:E_ab E_cd:⟩` -/
def DD (s t : Finset (Fin N)) (a b c d : X →ᵇ ℝ) : ℝ :=
  ∑ j ∈ s, ∑ k ∈ t, if j = k then 0 else ip (nu μ N) (ct μ j a (ct μ k c Ψ)) (ct μ j b (ct μ k d Ψ))

lemma ip_Op (s t a b c d) : ip (nu μ N) (Op μ Ψ s b a) (Op μ Ψ t c d)
    = ip μ b c * gam μ Ψ (s ∩ t) a d + DD μ Ψ s t a b c d := by
  rw [Op_def, Op_def, LinearMap.map_sum₂, gam_eq, mul_sum, ← sum_ite_mem, DD, ← sum_add_distrib]
  --> ⊢ ∑ i ∈ s, ((ip (nu μ N)) ((sl i) b * ((ct μ i) a) Ψ)) (∑ j ∈ t, (sl j) c * ((ct μ j) d) Ψ) = ∑ x ∈ s, ((if x ∈ t then ((ip μ) b) c * ((ip (nu μ N)) (((ct μ x) a) Ψ)) (((ct μ x) d) Ψ) else 0) + ∑ k ∈ t, if x = k then 0 else ((ip (nu μ N)) (((ct μ x) a) (((ct μ k) c) Ψ))) (((ct μ x) b) (((ct μ k) d) Ψ)))
  refine sum_congr rfl fun j _ => ?_
  --> j : Fin N;  x✝ : j ∈ s
  --> ⊢ ((ip (nu μ N)) ((sl j) b * ((ct μ j) a) Ψ)) … = (if j ∈ t then ((ip μ) b) c * ((ip (nu μ N)) (((ct μ j) a) Ψ)) (((ct μ j) d) Ψ) else 0) + ∑ k ∈ t, if j = k then 0 else ((ip (nu μ N)) (((ct μ j) a) (((ct μ k) c) Ψ))) (((ct μ j) b) (((ct μ k) d) Ψ))
  rw [← sum_ite_eq t j fun _ => ip μ b c * ip (nu μ N) (ct μ j a Ψ) (ct μ j d Ψ), ← sum_add_distrib, map_sum]
  --> ⊢ ∑ x ∈ t, … ((sl x) c * ((ct μ x) d) Ψ) = ∑ x ∈ t, ((if j = x then … else 0) + if j = x then 0 else ((ip (nu μ N)) (((ct μ j) a) (((ct μ x) c) Ψ))) (((ct μ j) b) (((ct μ x) d) Ψ)))
  refine sum_congr rfl fun k _ => ?_
  --> k : Fin N;  x✝ : k ∈ t
  --> ⊢ … ((sl k) c * ((ct μ k) d) Ψ) = (if j = k then … else 0) + if j = k then 0 else ((ip (nu μ N)) (((ct μ j) a) (((ct μ k) c) Ψ))) (((ct μ j) b) (((ct μ k) d) Ψ))
  split_ifs with h
  --> h : j = k
  --> ⊢ ((ip (nu μ N)) ((sl j) b * ((ct μ j) a) Ψ)) ((sl k) c * ((ct μ k) d) Ψ) = ((ip μ) b) c * ((ip (nu μ N)) (((ct μ j) a) Ψ)) (((ct μ j) d) Ψ) + 0
  · subst h
    --> x✝ : j ∈ t  ⊢ … ((sl j) c * ((ct μ j) d) Ψ) = …
    simp only [ip_def, add_zero]
    --> ⊢ (av (nu μ N)) ((sl j) b * ((ct μ j) a) Ψ * ((sl j) c * ((ct μ j) d) Ψ)) = (av μ) (b * c) * (av (nu μ N)) (((ct μ j) a) Ψ * ((ct μ j) d) Ψ)
    rw [← av_sl μ ((ind_ct μ j _ _).mul (ind_ct μ j _ _)), sl_mul]
    --> ⊢ … = (av (nu μ N)) (((ct μ j) a) Ψ * ((ct μ j) d) Ψ * ((sl j) b * (sl j) c))
    congr 1; /-> ⊢ (sl j) b * ((ct μ j) a) Ψ * ((sl j) c * ((ct μ j) d) Ψ) = ((ct μ j) a) Ψ * ((ct μ j) d) Ψ * ((sl j) b * (sl j) c) -/ ring
  --> h : ¬j = k
  --> ⊢ ((ip (nu μ N)) ((sl j) b * ((ct μ j) a) Ψ)) ((sl k) c * ((ct μ k) d) Ψ) = 0 + ((ip (nu μ N)) (((ct μ j) a) (((ct μ k) c) Ψ))) (((ct μ j) b) (((ct μ k) d) Ψ))
  · rw [zero_add]; /-> ⊢ ((ip (nu μ N)) ((sl j) b * ((ct μ j) a) Ψ)) ((sl k) c * ((ct μ k) d) Ψ) = ((ip (nu μ N)) (((ct μ j) a) (((ct μ k) c) Ψ))) (((ct μ j) b) (((ct μ k) d) Ψ)) -/ exact av_cross μ h _ _ _ _ _

lemma DD_swap (s t a b c d) : DD μ Ψ s t a b c d = DD μ Ψ t s c d a b := by
  rw [DD, sum_comm]
  --> ⊢ (∑ y ∈ t, ∑ x ∈ s, if x = y then 0 else ((ip (nu μ N)) (((ct μ x) a) (((ct μ y) c) Ψ))) (((ct μ x) b) (((ct μ y) d) Ψ))) = DD μ Ψ t s c d a b
  refine sum_congr rfl fun k _ => sum_congr rfl fun j _ => ?_
  --> k : Fin N;  x✝¹ : k ∈ t;  j : Fin N;  x✝ : j ∈ s
  --> ⊢ (if j = k then 0 else ((ip (nu μ N)) (((ct μ j) a) (((ct μ k) c) Ψ))) (((ct μ j) b) (((ct μ k) d) Ψ))) = if k = j then 0 else ((ip (nu μ N)) (((ct μ k) c) (((ct μ j) a) Ψ))) (((ct μ k) d) (((ct μ j) b) Ψ))
  by_cases h : j = k
  --> h : j = k
  · simp [h]
  --> h : ¬j = k
  · rw [if_neg h, if_neg (Ne.symm h), ct_comm μ h, ct_comm μ h]
lemma DD_adj (s t a b c d) : DD μ Ψ s t a b c d = DD μ Ψ s t b a d c := by
  refine sum_congr rfl fun k _ => sum_congr rfl fun j _ => ?_
  --> k : Fin N;  x✝¹ : k ∈ s;  j : Fin N;  x✝ : j ∈ t
  --> ⊢ (if k = j then 0 else ((ip (nu μ N)) (((ct μ k) a) (((ct μ j) c) Ψ))) (((ct μ k) b) (((ct μ j) d) Ψ))) = if k = j then 0 else ((ip (nu μ N)) (((ct μ k) b) (((ct μ j) d) Ψ))) (((ct μ k) a) (((ct μ j) c) Ψ))
  rw [ip_comm]
lemma DD_nn (s t a b) : 0 ≤ DD μ Ψ s t a a b b :=
  sum_nonneg fun j _ => sum_nonneg fun k _ => by split_ifs; /-> h✝ : j = k  ⊢ 0 ≤ 0 -/ exacts [le_rfl, ip_nn _ _]

def Anti (s : Finset (Fin N)) : Prop := ∀ j ∈ s, ∀ k ∈ s, j ≠ k → ∀ x, Ψ (x ∘ Equiv.swap j k) = -Ψ x
variable {Ψ}
lemma DD_anti {s} (h : Anti Ψ s) (a b c d) : DD μ Ψ s s a b c d = -DD μ Ψ s s a d c b := by
  simp only [DD, ← sum_neg_distrib]
  --> ⊢ (∑ j ∈ s, ∑ k ∈ s, if j = k then 0 else ((ip (nu μ N)) (((ct μ j) a) (((ct μ k) c) Ψ))) (((ct μ j) b) (((ct μ k) d) Ψ))) = ∑ x ∈ s, ∑ x_1 ∈ s, -if x = x_1 then 0 else ((ip (nu μ N)) (((ct μ x) a) (((ct μ x_1) c) Ψ))) (((ct μ x) d) (((ct μ x_1) b) Ψ))
  refine sum_congr rfl fun j hj => sum_congr rfl fun k hk => ?_
  --> j : Fin N;  hj : j ∈ s;  k : Fin N;  hk : k ∈ s
  --> ⊢ (if j = k then 0 else …) = -if j = k then 0 else ((ip (nu μ N)) (((ct μ j) a) (((ct μ k) c) Ψ))) (((ct μ j) d) (((ct μ k) b) Ψ))
  split_ifs with e
  --> e : j = k  ⊢ 0 = -0
  · simp
  --> e : ¬j = k
  --> ⊢ ((ip (nu μ N)) (((ct μ j) a) (((ct μ k) c) Ψ))) (((ct μ j) b) (((ct μ k) d) Ψ)) = -((ip (nu μ N)) (((ct μ j) a) (((ct μ k) c) Ψ))) (((ct μ j) d) (((ct μ k) b) Ψ))
  · rw [ct_anti μ e (h j hj k hk e) b d, map_neg]
lemma DD_zero {s} (h : Anti Ψ s) (a b c) : DD μ Ψ s s a b c b = 0 := by
  linarith [DD_anti μ h a b c b]

lemma pauli {s} (h : Anti Ψ s) (a) : gam μ Ψ s a a ≤ ip μ a a * ip (nu μ N) Ψ Ψ := by
  have e := ip_Op μ Ψ s s a a a a
  --> e : ((ip (nu μ N)) (((Op μ Ψ s) a) a)) (((Op μ Ψ s) a) a) = ((ip μ) a) a * ((gam μ Ψ (s ∩ s)) a) a + DD μ Ψ s s a a a a
  rw [DD_zero μ h, inter_self, add_zero] at e
  --> e : ((ip (nu μ N)) (((Op μ Ψ s) a) a)) (((Op μ Ψ s) a) a) = ((ip μ) a) a * ((gam μ Ψ s) a) a
  have := LinearMap.BilinForm.apply_mul_apply_le_of_forall_zero_le (ip (nu μ N)) (ip_nn _) Ψ (Op μ Ψ s a a)
  --> this : ((ip (nu μ N)) Ψ) (((Op μ Ψ s) a) a) * ((ip (nu μ N)) (((Op μ Ψ s) a) a)) Ψ ≤ ((ip (nu μ N)) Ψ) Ψ * ((ip (nu μ N)) (((Op μ Ψ s) a) a)) (((Op μ Ψ s) a) a)
  rw [ip_comm _ (Op μ Ψ s a a) Ψ, e, ← gam_def] at this
  --> this : ((gam μ Ψ s) a) a * ((gam μ Ψ s) a) a ≤ ((ip (nu μ N)) Ψ) Ψ * (((ip μ) a) a * ((gam μ Ψ s) a) a)
  rcases (gam_nn μ Ψ s a).eq_or_lt with g | g
  --> g : 0 = ((gam μ Ψ s) a) a
  · rw [← g]; /-> ⊢ 0 ≤ ((ip μ) a) a * ((ip (nu μ N)) Ψ) Ψ -/ exact mul_nonneg (ip_nn _ _) (ip_nn _ _)
  --> g : 0 < ((gam μ Ψ s) a) a
  · exact le_of_mul_le_mul_right (by linarith) g

lemma Op_part {s} (h : Anti Ψ s) (u v) :
    ip (nu μ N) (Op μ Ψ s u v) (Op μ Ψ s u v) ≤ ip μ u u * gam μ Ψ s v v := by
  rw [ip_Op, inter_self, DD_anti μ h]
  --> ⊢ ((ip μ) u) u * ((gam μ Ψ s) v) v + -DD μ Ψ s s v v u u ≤ ((ip μ) u) u * ((gam μ Ψ s) v) v
  linarith [DD_nn μ Ψ s s v u]

lemma ct_perm {σ : Equiv.Perm (Fin N)} (h : ∀ x, Ψ (x ∘ σ) = -Ψ x) (i a x) :
    ct μ i a Ψ (x ∘ σ) = -ct μ (σ i) a Ψ x := by
  simp only [ct_apply, ← integral_neg, ← mul_neg, ← h, update_comp_eq_of_injective _ σ.injective]

lemma Anti.ct {s} (h : Anti Ψ s) {i} (hi : i ∉ s) (a) : Anti (ct μ i a Ψ) s := fun j hj k hk e x => by
  --> ⊢ (((QC.ct μ i) a) Ψ) (x ∘ ⇑(Equiv.swap j k)) = -(((QC.ct μ i) a) Ψ) x
  rw [ct_perm μ (h j hj k hk e), Equiv.swap_apply_of_ne_of_ne] <;> rintro rfl <;> contradiction

lemma Anti.Op {s} (h : Anti Ψ s) (a b) : Anti (Op μ Ψ s a b) s := fun j hj k hk e x => by
  --> ⊢ (((QC.Op μ Ψ s) a) b) (x ∘ ⇑(Equiv.swap j k)) = -(((QC.Op μ Ψ s) a) b) x
  simp only [Op_def, BoundedContinuousFunction.sum_apply, BoundedContinuousFunction.mul_apply, sl_apply,
    ct_perm μ (h j hj k hk e), mul_neg, sum_neg_distrib, neg_inj]
  --> ⊢ ∑ x_1 ∈ s, a ((x ∘ ⇑(Equiv.swap j k)) x_1) * (((QC.ct μ ((Equiv.swap j k) x_1)) b) Ψ) x = ∑ i ∈ s, a (x i) * (((QC.ct μ i) b) Ψ) x
  refine Equiv.Perm.sum_comp (Equiv.swap j k) s (fun i => a (x i) * QC.ct μ i b Ψ x) fun i hi => ?_
  --> i : Fin N;  hi : i ∈ {a | (Equiv.swap j k) a ≠ a}  ⊢ i ∈ ↑s
  rcases Equiv.eq_or_eq_of_swap_apply_ne_self hi with rfl | rfl <;> assumption

lemma Op_hole {s} (h : Anti Ψ s) (h1 : ip (nu μ N) Ψ Ψ = 1) {u v} (hu : ip μ u u = 1) (hv : ip μ v u = 0) :
    ip (nu μ N) (Op μ Ψ s u v) (Op μ Ψ s u v) ≤ ip μ v v * (1 - gam μ Ψ s u u) := by
  have hA : Anti (Ψ - Op μ Ψ s u u) s := fun j hj k hk e x => by
    --> j : Fin N;  hj : j ∈ s;  k : Fin N;  hk : k ∈ s;  e : j ≠ k;  x : Fin N → X
    --> ⊢ (Ψ - ((Op μ Ψ s) u) u) (x ∘ ⇑(Equiv.swap j k)) = -(Ψ - ((Op μ Ψ s) u) u) x
    simp only [BoundedContinuousFunction.sub_apply, h j hj k hk e, h.Op μ u u j hj k hk e]; /-> ⊢ -Ψ x - -(((Op μ Ψ s) u) u) x = -(Ψ x - (((Op μ Ψ s) u) u) x) -/ ring
  have z : ∑ j ∈ s, ∑ k ∈ s, sl j u * ct μ j v (sl k u * ct μ k u Ψ) = 0 := by
    refine (show ∀ F : (Fin N → X) →ᵇ ℝ, F = -F → F = 0 from fun F h => by
      --> F : (Fin N → X) →ᵇ ℝ;  h : F = -F  ⊢ F = 0
      ext x; exact self_eq_neg.1 (DFunLike.congr_fun h x)) _ ?_
    --> ⊢ … = -∑ j ∈ s, ∑ k ∈ s, (sl j) u * ((ct μ j) v) ((sl k) u * ((ct μ k) u) Ψ)
    conv_rhs => rw [sum_comm]
    --> ⊢ … = -∑ y ∈ s, ∑ x ∈ s, (sl x) u * ((ct μ x) v) ((sl y) u * ((ct μ y) u) Ψ)
    simp only [← sum_neg_distrib]
    --> ⊢ … = ∑ x ∈ s, ∑ x_1 ∈ s, -((sl x_1) u * ((ct μ x_1) v) ((sl x) u * ((ct μ x) u) Ψ))
    refine sum_congr rfl fun j hj => sum_congr rfl fun k hk => ?_
    --> j : Fin N;  hj : j ∈ s;  k : Fin N;  hk : k ∈ s
    --> ⊢ (sl j) u * ((ct μ j) v) ((sl k) u * ((ct μ k) u) Ψ) = -((sl k) u * ((ct μ k) v) ((sl j) u * ((ct μ j) u) Ψ))
    by_cases e : j = k
    --> e : j = k
    · subst e
      --> hk : j ∈ s
      --> ⊢ (sl j) u * ((ct μ j) v) ((sl j) u * ((ct μ j) u) Ψ) = -((sl j) u * ((ct μ j) v) ((sl j) u * ((ct μ j) u) Ψ))
      rw [mul_comm (sl j u) (ct μ j u Ψ), ct_mul μ (ind_ct μ _ _ _), ct_def μ j v, ← sl_mul, Ex_sl, ← ip_def, hv]
      --> ⊢ (sl j) u * (((ct μ j) u) Ψ * 0 • 1) = -((sl j) u * (((ct μ j) u) Ψ * 0 • 1))
      simp
    --> e : ¬j = k
    · rw [ct_mul μ (ind_sl e u), ct_mul μ (ind_sl (Ne.symm e) u), ct_anti μ e (h j hj k hk e), ct_comm μ e]
      --> ⊢ (sl j) u * ((sl k) u * -((ct μ k) v) (((ct μ j) u) Ψ)) = -((sl k) u * ((sl j) u * ((ct μ k) v) (((ct μ j) u) Ψ)))
      ring
  have e : Op μ (Ψ - Op μ Ψ s u u) s u v = Op μ Ψ s u v := by
    simp only [Op_def, map_sub, map_sum, mul_sub, sum_sub_distrib, mul_sum, z, sub_zero]
  have a := (Op_part μ hA u v)
  --> a : ((ip (nu μ N)) (((Op μ (Ψ - ((Op μ Ψ s) u) u) s) u) v)) (((Op μ (Ψ - ((Op μ Ψ s) u) u) s) u) v) ≤ ((ip μ) u) u * ((gam μ (Ψ - ((Op μ Ψ s) u) u) s) v) v
  have b := pauli μ hA v
  --> b : ((gam μ (Ψ - ((Op μ Ψ s) u) u) s) v) v ≤ ((ip μ) v) v * ((ip (nu μ N)) (Ψ - ((Op μ Ψ s) u) u)) (Ψ - ((Op μ Ψ s) u) u)
  rw [e, hu, one_mul] at a
  --> a : ((ip (nu μ N)) (((Op μ Ψ s) u) v)) (((Op μ Ψ s) u) v) ≤ ((gam μ (Ψ - ((Op μ Ψ s) u) u) s) v) v
  refine a.trans (b.trans_eq ?_)
  --> ⊢ ((ip μ) v) v * ((ip (nu μ N)) (Ψ - ((Op μ Ψ s) u) u)) (Ψ - ((Op μ Ψ s) u) u) = …
  simp only [map_sub, LinearMap.sub_apply, ip_Op, inter_self,
    ip_comm _ (Op μ Ψ s _ _) Ψ, ← gam_def, h1, hu, DD_zero μ h]
  --> ⊢ ((ip μ) v) v * (1 - ((gam μ Ψ s) u) u - (((gam μ Ψ s) u) u - (1 * ((gam μ Ψ s) u) u + 0))) = …
  ring

variable (Ψ)
def Fm : (X →ᵇ ℝ) →ₗ[ℝ] ((Fin N → X) →ᵇ ℝ) := ∑ j, sl j
lemma Fm_apply (f : X →ᵇ ℝ) (x : Fin N → X) : Fm f x = ∑ j, f (x j) := by simp [Fm]

lemma Fm_comm (f a b : X →ᵇ ℝ) :
    ip (nu μ N) (Fm f * Ψ) (Op μ Ψ univ a b - Op μ Ψ univ b a)
    = gam μ Ψ univ (f * a) b - gam μ Ψ univ (f * b) a := by
  simp only [gam_def, Op_def, Fm, LinearMap.sum_apply, sum_mul, ← sum_sub_distrib, map_sum, map_sub]
  --> ⊢ ∑ x, ∑ x_1, (((ip (nu μ N)) ((sl x_1) f * Ψ)) ((sl x) a * ((ct μ x) b) Ψ) - ((ip (nu μ N)) ((sl x_1) f * Ψ)) ((sl x) b * ((ct μ x) a) Ψ)) = ∑ x, (((ip (nu μ N)) Ψ) ((sl x) (f * a) * ((ct μ x) b) Ψ) - ((ip (nu μ N)) Ψ) ((sl x) (f * b) * ((ct μ x) a) Ψ))
  refine sum_congr rfl fun k _ => ?_
  --> k : Fin N;  x✝ : k ∈ univ
  --> ⊢ ∑ x, (((ip (nu μ N)) ((sl x) f * Ψ)) ((sl k) a * ((ct μ k) b) Ψ) - ((ip (nu μ N)) ((sl x) f * Ψ)) ((sl k) b * ((ct μ k) a) Ψ)) = ((ip (nu μ N)) Ψ) ((sl k) (f * a) * ((ct μ k) b) Ψ) - ((ip (nu μ N)) Ψ) ((sl k) (f * b) * ((ct μ k) a) Ψ)
  rw [sum_eq_single k]
  --> ⊢ ((ip (nu μ N)) ((sl k) f * Ψ)) ((sl k) a * ((ct μ k) b) Ψ) - ((ip (nu μ N)) ((sl k) f * Ψ)) ((sl k) b * ((ct μ k) a) Ψ) = …
  · simp only [ip_def, sl_mul]; /-> ⊢ (av (nu μ N)) ((sl k) f * Ψ * ((sl k) a * ((ct μ k) b) Ψ)) - (av (nu μ N)) ((sl k) f * Ψ * ((sl k) b * ((ct μ k) a) Ψ)) = (av (nu μ N)) (Ψ * ((sl k) f * (sl k) a * ((ct μ k) b) Ψ)) - (av (nu μ N)) (Ψ * ((sl k) f * (sl k) b * ((ct μ k) a) Ψ)) -/ congr 2 <;> ring
  --> ⊢ ∀ b_1 ∈ univ, b_1 ≠ k → ((ip (nu μ N)) ((sl b_1) f * Ψ)) ((sl k) a * ((ct μ k) b) Ψ) - ((ip (nu μ N)) ((sl b_1) f * Ψ)) ((sl k) b * ((ct μ k) a) Ψ) = 0
  · intro j _ h
    --> j : Fin N;  a✝ : j ∈ univ;  h : j ≠ k
    --> ⊢ ((ip (nu μ N)) ((sl j) f * Ψ)) ((sl k) a * ((ct μ k) b) Ψ) - ((ip (nu μ N)) ((sl j) f * Ψ)) ((sl k) b * ((ct μ k) a) Ψ) = 0
    have e : ∀ a b, ip (nu μ N) (sl j f * Ψ) (sl k a * ct μ k b Ψ)
        = av (nu μ N) (sl j f * ct μ k b Ψ * ct μ k a Ψ) := fun a b => by
      --> ⊢ … = (av (nu μ N)) ((sl j) f * ((ct μ k) b) Ψ * ((ct μ k) a) Ψ)
      rw [av_ct μ ((ind_sl h f).mul (ind_ct μ _ _ _)), ip_def]; congr 1; /-> ⊢ (sl j) f * Ψ * ((sl k) a * ((ct μ k) b) Ψ) = (sl j) f * ((ct μ k) b) Ψ * ((sl k) a * Ψ) -/ ring
    rw [e, e, mul_right_comm, sub_self]
  --> ⊢ k ∉ univ → ((ip (nu μ N)) ((sl k) f * Ψ)) ((sl k) a * ((ct μ k) b) Ψ) - ((ip (nu μ N)) ((sl k) f * Ψ)) ((sl k) b * ((ct μ k) a) Ψ) = 0
  · simp

lemma Op_split (s : Finset (Fin N)) (a b) : Op μ Ψ univ a b = Op μ Ψ s a b + Op μ Ψ sᶜ a b := by
  simp only [Op_def, sum_add_sum_compl]
lemma gam_split (s : Finset (Fin N)) (a b) : gam μ Ψ univ a b = gam μ Ψ s a b + gam μ Ψ sᶜ a b := by
  simp only [gam_eq, sum_add_sum_compl]

end fermi
end QC
end
end

section
open MeasureTheory Finset
noncomputable section
namespace QC

lemma scat {ι : Type*} (s : Finset ι) (idx : ι → ℕ) (ξ : ι → ℝ) (f : ℕ → ℝ) {n : ℕ} (h : ∀ l ∈ s, idx l < n) :
    ∑ i ∈ range n, (∑ l ∈ s, if idx l = i then ξ l else 0) * f i = ∑ l ∈ s, ξ l * f (idx l) := by
  simp only [sum_mul]
  --> ⊢ ∑ x ∈ range n, ∑ i ∈ s, (if idx i = x then ξ i else 0) * f x = ∑ l ∈ s, ξ l * f (idx l)
  rw [sum_comm]
  --> ⊢ ∑ y ∈ s, ∑ x ∈ range n, (if idx y = x then ξ y else 0) * f x = ∑ l ∈ s, ξ l * f (idx l)
  exact sum_congr rfl fun l hl => by simp [h l hl]

lemma scat2 {ι κ : Type*} (s : Finset ι) (t : ι → Finset κ) (idx : ι → κ → ℕ) (ξ : ι → κ → ℝ) (f : ℕ → ℝ) {n : ℕ}
    (h : ∀ l ∈ s, ∀ k ∈ t l, idx l k < n) :
    ∑ i ∈ range n, (∑ l ∈ s, ∑ k ∈ t l, if idx l k = i then ξ l k else 0) * f i
      = ∑ l ∈ s, ∑ k ∈ t l, ξ l k * f (idx l k) := by
  simp only [sum_mul s]
  --> ⊢ ∑ x ∈ range n, ∑ i ∈ s, (∑ k ∈ t i, if idx i k = x then ξ i k else 0) * f x = …
  rw [sum_comm]
  --> ⊢ ∑ y ∈ s, ∑ x ∈ range n, (∑ k ∈ t y, if idx y k = x then ξ y k else 0) * f x = …
  exact sum_congr rfl fun l hl => scat _ _ _ _ (h l hl)

lemma tile2 {ι κ : Type*} (s : Finset ι) (t : ι → Finset κ) (idx : ι → κ → ℕ) (f : ℕ → ℝ) {n : ℕ}
    (h : ∀ l ∈ s, ∀ k ∈ t l, idx l k < n)
    (c : ∀ i < n, (∑ l ∈ s, ∑ k ∈ t l, if idx l k = i then 1 else 0) = 1) :
    ∑ l ∈ s, ∑ k ∈ t l, f (idx l k) = ∑ i ∈ range n, f i := by
  have := scat2 s t idx (fun _ _ => 1) f h
  --> this : ∑ i ∈ range n, (∑ l ∈ s, ∑ k ∈ t l, if idx l k = i then 1 else 0) * f i = ∑ l ∈ s, ∑ k ∈ t l, 1 * f (idx l k)
  simp only [one_mul] at this
  --> this : ∑ i ∈ range n, (∑ l ∈ s, ∑ k ∈ t l, if idx l k = i then 1 else 0) * f i = ∑ x ∈ s, ∑ x_1 ∈ t x, f (idx x x_1)
  rw [← this]
  --> ⊢ ∑ i ∈ range n, (∑ l ∈ s, ∑ k ∈ t l, if idx l k = i then 1 else 0) * f i = ∑ i ∈ range n, f i
  refine sum_congr rfl fun i hi => ?_
  --> i : ℕ;  hi : i ∈ range n  ⊢ (∑ l ∈ s, ∑ k ∈ t l, if idx l k = i then 1 else 0) * f i = f i
  have := congrArg (Nat.cast : ℕ → ℝ) (c i (mem_range.1 hi))
  --> this : ↑(∑ l ∈ s, ∑ k ∈ t l, if idx l k = i then 1 else 0) = ↑1
  push_cast at this
  --> this : (∑ x ∈ s, ∑ x_1 ∈ t x, if idx x x_1 = i then 1 else 0) = 1
  rw [this, one_mul]

lemma sum_flat (a b : ℕ) (f : ℕ → ℕ → ℝ) :
    ∑ i ∈ range (a * b), f (i / b) (i % b) = ∑ z ∈ range a, ∑ r ∈ range b, f z r := by
  induction a with
  | zero => simp
  | succ a ih =>
    rw [Nat.succ_mul, sum_range_add, ih, sum_range_succ]
    congr 1
    refine sum_congr rfl fun r hr => ?_
    have h := mem_range.1 hr
    rw [Nat.mul_comm, Nat.mul_add_div (by omega), Nat.mul_add_mod, Nat.div_eq_of_lt h, Nat.mod_eq_of_lt h, add_zero]

lemma sum_tri (n : ℕ) (f : ℕ → ℕ → ℝ) (h : ∀ i j, f i j = f j i) :
    ∑ i ∈ range n, (f i i + 2 * ∑ j ∈ range i, f i j) = ∑ i ∈ range n, ∑ j ∈ range n, f i j := …  -- left out, as it's much like another proof

lemma symtab {f g : ℕ → ℕ → ℝ} (e : ∀ a b, f a b = g a b) (h : ∀ a b, g a b = g b a) (a b : ℕ) :
    (if b ≤ a then (if b ≤ a then f a b else 0) else (if a ≤ b then f b a else 0)) = g a b := by
  split_ifs
  --> h✝ : b ≤ a  ⊢ f a b = g a b
  · exact e a b
  --> h✝¹ : ¬b ≤ a;  h✝ : a ≤ b  ⊢ f b a = g a b
  · rw [e, h]
  --> h✝¹ : ¬b ≤ a;  h✝ : ¬a ≤ b  ⊢ 0 = g a b
  · omega

lemma rsum {n : ℕ} {M : Type*} [AddCommMonoid M] {f g : ℕ → M} (h : ∀ i < n, f i = g i) :
    ∑ i ∈ range n, f i = ∑ i ∈ range n, g i := sum_congr rfl fun i hi => h i (mem_range.1 hi)
lemma rle {n : ℕ} {f g : ℕ → ℝ} (h : ∀ i < n, f i ≤ g i) :
    ∑ i ∈ range n, f i ≤ ∑ i ∈ range n, g i := sum_le_sum fun i hi => h i (mem_range.1 hi)

/-- a bilinear form in coordinates -/
def bf (n m : ℕ) (x y : ℕ → ℝ) (A : ℕ → ℕ → ℝ) : ℝ := ∑ i ∈ range n, ∑ j ∈ range m, x i * A i j * y j
def lf (n : ℕ) (x f : ℕ → ℝ) : ℝ := ∑ i ∈ range n, x i * f i
def PSD (n : ℕ) (A : ℕ → ℕ → ℝ) : Prop := ∀ x, 0 ≤ bf n n x x A
section
variable (n m : ℕ) (x y : ℕ → ℝ) (A B : ℕ → ℕ → ℝ) (f g : ℕ → ℝ) (c : ℝ)
lemma bf_add : bf n m x y (fun i j => A i j + B i j) = bf n m x y A + bf n m x y B := by
  simp only [bf, mul_add, add_mul, sum_add_distrib]
lemma bf_sub : bf n m x y (fun i j => A i j - B i j) = bf n m x y A - bf n m x y B := by
  simp only [bf, mul_sub, sub_mul, sum_sub_distrib]
lemma bf_cmul : bf n m x y (fun i j => c * A i j) = c * bf n m x y A := by
  simp only [bf, mul_sum]; exact rsum fun _ _ => rsum fun _ _ => by ring
lemma bf_div : bf n m x y (fun i j => A i j / c) = bf n m x y A / c := by
  simp only [div_eq_inv_mul, bf_cmul]
lemma bf_sum (k : ℕ) (F : ℕ → ℕ → ℕ → ℝ) :
    bf n m x y (fun i j => ∑ l ∈ range k, F i j l) = ∑ l ∈ range k, bf n m x y fun i j => F i j l := by
  induction k with
  --> ⊢ (bf n m x y fun i j => ∑ l ∈ range 0, F i j l) = ∑ l ∈ range 0, bf n m x y fun i j => F i j l
  | zero => simp [bf]
  --> ih : (bf n m x y fun i j => ∑ l ∈ range k, F i j l) = ∑ l ∈ range k, bf n m x y fun i j => F i j l
  --> ⊢ (bf n m x y fun i j => ∑ l ∈ range (k + 1), F i j l) = ∑ l ∈ range (k + 1), bf n m x y fun i j => F i j l
  | succ k ih => simp only [sum_range_succ, bf_add, ih]
lemma bf_mul : bf n m x y (fun i j => f i * g j) = lf n x f * lf m y g := by
  simp only [bf, lf, sum_mul_sum]; /-> ⊢ ∑ x_1 ∈ range n, ∑ x_2 ∈ range m, x x_1 * (f x_1 * g x_2) * y x_2 = ∑ i ∈ range n, ∑ j ∈ range m, x i * f i * (y j * g j) -/ exact rsum fun _ _ => rsum fun _ _ => by ring
lemma bf_mul' : bf n m x y (fun i j => g j * f i) = lf n x f * lf m y g := by
  simp only [mul_comm (g _), bf_mul]
lemma bf_diag : bf n n x y (fun i j => if i = j then f i else 0) = ∑ i ∈ range n, x i * f i * y i :=
  rsum fun i hi => by simp [hi]
lemma bf_lf : bf n m x y A = lf n x fun i => lf m y (A i) := by
  simp only [bf, lf, mul_sum]; /-> ⊢ ∑ i ∈ range n, ∑ j ∈ range m, x i * A i j * y j = ∑ i ∈ range n, ∑ i_1 ∈ range m, x i * (y i_1 * A i i_1) -/ exact rsum fun _ _ => rsum fun _ _ => by ring
lemma bf_tr : bf n m x y A = bf m n y x fun i j => A j i := by
  rw [bf, sum_comm]; exact rsum fun _ _ => rsum fun _ _ => by ring
lemma lf_add : lf n x (fun i => f i + g i) = lf n x f + lf n x g := by simp only [lf, mul_add, sum_add_distrib]
lemma lf_sub : lf n x (fun i => f i - g i) = lf n x f - lf n x g := by simp only [lf, mul_sub, sum_sub_distrib]
lemma lf_cmul : lf n x (fun i => c * f i) = c * lf n x f := by simp only [lf, mul_sum, mul_left_comm]
lemma lf_mulc : lf n x (fun i => f i * c) = lf n x f * c := by simp only [lf, sum_mul, mul_assoc]
lemma lf_div : lf n x (fun i => f i / c) = lf n x f / c := by simp only [div_eq_inv_mul, lf_cmul]
lemma lf_sum : lf n x (fun i => ∑ j ∈ range m, A i j) = ∑ j ∈ range m, lf n x fun i => A i j := by
  simp only [lf, mul_sum]; exact sum_comm
end

/-- the trace of a product of two positive matrices -/
lemma PSD.tr {n : ℕ} {A M : ℕ → ℕ → ℝ} (hA : PSD n A) (hM : PSD n M) (s : ∀ i j, M i j = M j i) :
    0 ≤ ∑ i ∈ range n, ∑ j ∈ range n, A i j * M i j := by
  let ext (v : Fin n → ℝ) (i : ℕ) : ℝ := if h : i < n then v ⟨i, h⟩ else 0
  have P : (Matrix.of fun i j : Fin n => M i j).PosSemidef := by
    refine Matrix.PosSemidef.of_dotProduct_mulVec_nonneg (by ext i j; simp [s]) fun v => ?_
    --> v : Fin n → ℝ  ⊢ 0 ≤ star v ⬝ᵥ (Matrix.of fun i j => M ↑i ↑j).mulVec v
    have := hM (ext v)
    --> this : 0 ≤ bf n n (ext v) (ext v) M
    simpa [bf, sum_range, ext, dotProduct, Matrix.mulVec, mul_sum, mul_assoc] using this
  obtain ⟨m, v, e⟩ := Matrix.posSemidef_iff_eq_sum_vecMulVec.1 P
  --> m : ℕ;  v : Fin m → Fin n → ℝ
  --> e : (Matrix.of fun i j => M ↑i ↑j) = ∑ i, Matrix.vecMulVec (v i) (star (v i))
  have e' : ∀ i j : Fin n, M i j = ∑ k, v k i * v k j := fun i j => by
    --> i j : Fin n  ⊢ M ↑i ↑j = ∑ k, v k i * v k j
    simpa [Matrix.sum_apply, Matrix.vecMulVec_apply] using congrFun (congrFun e i) j
  refine (sum_nonneg fun k (_ : k ∈ univ) => hA (ext (v k))).trans_eq ?_
  --> ⊢ ∑ i, bf n n (ext (v i)) (ext (v i)) A = ∑ i ∈ range n, ∑ j ∈ range n, A i j * M i j
  simp only [bf, sum_range, e', mul_sum]
  --> ⊢ ∑ i, ∑ i_1, ∑ i_2, ext (v i) ↑i_1 * A ↑i_1 ↑i_2 * ext (v i) ↑i_2 = ∑ x, ∑ x_1, ∑ i, A ↑x ↑x_1 * (v i x * v i x_1)
  rw [sum_comm]
  --> ⊢ ∑ y, ∑ x, ∑ i, ext (v x) ↑y * A ↑y ↑i * ext (v x) ↑i = ∑ x, ∑ x_1, ∑ i, A ↑x ↑x_1 * (v i x * v i x_1)
  refine sum_congr rfl fun i _ => ?_
  --> i : Fin n;  x✝ : i ∈ univ
  --> ⊢ ∑ x, ∑ i_1, ext (v x) ↑i * A ↑i ↑i_1 * ext (v x) ↑i_1 = ∑ x, ∑ i_1, A ↑i ↑x * (v i_1 i * v i_1 x)
  rw [sum_comm]
  --> ⊢ ∑ y, ∑ x, ext (v x) ↑i * A ↑i ↑y * ext (v x) ↑y = ∑ x, ∑ i_1, A ↑i ↑x * (v i_1 i * v i_1 x)
  refine sum_congr rfl fun j _ => sum_congr rfl fun k _ => ?_
  --> j : Fin n;  x✝¹ : j ∈ univ;  k : Fin m;  x✝ : k ∈ univ
  --> ⊢ ext (v k) ↑i * A ↑i ↑j * ext (v k) ↑j = A ↑i ↑j * (v k i * v k j)
  simp [ext]; /-> ⊢ v k i * A ↑i ↑j * v k j = A ↑i ↑j * (v k i * v k j) -/ ring

lemma bf_bil {W : Type*} [AddCommGroup W] [Module ℝ W] (B : W →ₗ[ℝ] W →ₗ[ℝ] ℝ) (n m x y) (v w : ℕ → W) :
    B (∑ i ∈ range n, x i • v i) (∑ j ∈ range m, y j • w j) = bf n m x y fun i j => B (v i) (w j) := by
  rw [LinearMap.map_sum₂]
  --> ⊢ ∑ i ∈ range n, (B (x i • v i)) (∑ j ∈ range m, y j • w j) = bf n m x y fun i j => (B (v i)) (w j)
  refine rsum fun i _ => ?_
  --> i : ℕ;  x✝ : i < n
  --> ⊢ (B (x i • v i)) (∑ j ∈ range m, y j • w j) = ∑ j ∈ range m, x i * (fun i j => (B (v i)) (w j)) i j * y j
  rw [map_sum]
  --> ⊢ ∑ x_1 ∈ range m, (B (x i • v i)) (y x_1 • w x_1) = ∑ j ∈ range m, x i * (fun i j => (B (v i)) (w j)) i j * y j
  exact rsum fun j _ => by simp; /-> j : ℕ;  x✝ : j < m  ⊢ y j * (x i * (B (v i)) (w j)) = x i * (B (v i)) (w j) * y j -/ ring

lemma PSD.vec {W : Type*} [AddCommGroup W] [Module ℝ W] (B : W →ₗ[ℝ] W →ₗ[ℝ] ℝ) (p : ∀ v, 0 ≤ B v v)
    (s : ∀ v w, B v w = B w v) {n A} (h : PSD n A) (v : ℕ → W) :
    0 ≤ ∑ i ∈ range n, ∑ j ∈ range n, A i j * B (v i) (v j) :=
  h.tr (fun x => by rw [← bf_bil]; exact p _) fun _ _ => s _ _

lemma PSD.blk {W : Type*} [AddCommGroup W] [Module ℝ W] (B : W →ₗ[ℝ] W →ₗ[ℝ] ℝ) (p : ∀ v, 0 ≤ B v v)
    (s : ∀ v w, B v w = B w v) {n m : ℕ} (A G C : ℕ → ℕ → ℝ)
    (h : PSD (n + m) fun i j => if i < n then (if j < n then A i j else G i (j - n)) else
      if j < n then 0 else C (i - n) (j - n)) (v w : ℕ → W) :
    0 ≤ ∑ i ∈ range n, ∑ j ∈ range n, A i j * B (v i) (v j) + ∑ i ∈ range n, ∑ j ∈ range m, G i j * B (v i) (w j)
      + ∑ i ∈ range m, ∑ j ∈ range m, C i j * B (w i) (w j) := by
  refine (h.vec B p s fun i => if i < n then v i else w (i - n)).trans_eq ?_
  --> ⊢ ∑ i ∈ range (n + m), ∑ j ∈ range (n + m), (if i < n then if j < n then A i j else G i (j - n) else if j < n then 0 else C (i - n) (j - n)) * (B (if i < n then v i else w (i - n))) (if j < n then v j else w (j - n)) = …
  rw [sum_range_add, ← sum_add_distrib (s := range n)]
  congr 1 <;> refine rsum fun i hi => ?_ <;> rw [sum_range_add]
  --> i : ℕ;  hi : i < n
  --> ⊢ ∑ x ∈ range n, (if i < n then if x < n then A i x else G i (x - n) else if x < n then 0 else C (i - n) (x - n)) * … (if x < n then v x else w (x - n)) + ∑ x ∈ range m, (if i < n then if n + x < n then A i (n + x) else G i (n + x - n) else if n + x < n then 0 else C (i - n) (n + x - n)) * (B (if i < n then v i else w (i - n))) (if n + x < n then v (n + x) else w (n + x - n)) = … + …
  · congr 1 <;> refine rsum fun j hj => ?_ <;> simp [hi, hj]
  --> i : ℕ;  hi : i < m  ⊢ (long)
  · rw [sum_eq_zero fun j hj => by simp [mem_range.1 hj]]
    --> ⊢ 0 + ∑ x ∈ range m, (if n + i < n then if n + x < n then A (n + i) (n + x) else G (n + i) (n + x - n) else if n + x < n then 0 else C (n + i - n) (n + x - n)) * (B (if n + i < n then v (n + i) else w (n + i - n))) (if n + x < n then v (n + x) else w (n + x - n)) = …
    simp

/-! Gaussians in natural parameters -/
def gn (g : ℕ → ℝ) (x : Space) : ℝ :=
  Real.exp (-g 0 * (x 0 ^ 2 + x 1 ^ 2 + x 2 ^ 2) + 2 * (g 1 * x 0 + g 2 * x 1 + g 3 * x 2) - g 4)
def gi5 (a x y z c : ℝ) : ℝ := Real.pi / a * √(Real.pi / a) * Real.exp ((x * x + y * y + z * z) / a - c)
def Iv (g : ℕ → ℝ) : ℝ := gi5 (g 0) (g 1) (g 2) (g 3) (g 4)
def r2 (x z : Space) : ℝ := (x 0 - z 0) ^ 2 + (x 1 - z 1) ^ 2 + (x 2 - z 2) ^ 2
def ga (a : ℝ) (z x : Space) : ℝ := Real.exp (-a * r2 x z)
def ms (a : ℝ) : ℝ := Real.pi / a * √(Real.pi / a)
def np (a : ℝ) (z : Space) : ℕ → ℝ := fun k =>
  if k = 0 then a else if k = 1 then a * z 0 else if k = 2 then a * z 1 else if k = 3 then a * z 2
  else a * (z 0 ^ 2 + z 1 ^ 2 + z 2 ^ 2)
lemma r2_eq (x z : Space) : r2 x z = ‖x - z‖ ^ 2 := by
  simp [r2, EuclideanSpace.norm_sq_eq, Fin.sum_univ_three]
lemma r2_nn (x z : Space) : 0 ≤ r2 x z := by unfold r2; positivity
lemma r2_comm (x z : Space) : r2 x z = r2 z x := by unfold r2; ring
lemma ms_pos {a : ℝ} (h : 0 < a) : 0 < ms a := by unfold ms; positivity
lemma gn_pos (g x) : 0 < gn g x := Real.exp_pos _
lemma ga_pos (a z x) : 0 < ga a z x := Real.exp_pos _
lemma ga_le {a : ℝ} (h : 0 ≤ a) (z x) : ga a z x ≤ 1 := Real.exp_le_one_iff.2 (by nlinarith [r2_nn x z])
lemma ga_mono {a b : ℝ} (h : a ≤ b) (z x) : ga b z x ≤ ga a z x := Real.exp_le_exp.2 (by nlinarith [r2_nn x z])
lemma gn_add (g h x) : gn (g + h) x = gn g x * gn h x := by
  simp only [gn, ← Real.exp_add, Pi.add_apply]; congr 1; /-> ⊢ -(g 0 + h 0) * (x.ofLp 0 ^ 2 + x.ofLp 1 ^ 2 + x.ofLp 2 ^ 2) + 2 * ((g 1 + h 1) * x.ofLp 0 + (g 2 + h 2) * x.ofLp 1 + (g 3 + h 3) * x.ofLp 2) - (g 4 + h 4) = -g 0 * (x.ofLp 0 ^ 2 + x.ofLp 1 ^ 2 + x.ofLp 2 ^ 2) + 2 * (g 1 * x.ofLp 0 + g 2 * x.ofLp 1 + g 3 * x.ofLp 2) - g 4 + (-h 0 * (x.ofLp 0 ^ 2 + x.ofLp 1 ^ 2 + x.ofLp 2 ^ 2) + 2 * (h 1 * x.ofLp 0 + h 2 * x.ofLp 1 + h 3 * x.ofLp 2) - h 4) -/ ring
lemma gn_sub (g h x) : gn (g - h) x = gn g x / gn h x := by
  simp only [gn, ← Real.exp_sub, Pi.sub_apply]; congr 1; /-> ⊢ -(g 0 - h 0) * (x.ofLp 0 ^ 2 + x.ofLp 1 ^ 2 + x.ofLp 2 ^ 2) + 2 * ((g 1 - h 1) * x.ofLp 0 + (g 2 - h 2) * x.ofLp 1 + (g 3 - h 3) * x.ofLp 2) - (g 4 - h 4) = -g 0 * (x.ofLp 0 ^ 2 + x.ofLp 1 ^ 2 + x.ofLp 2 ^ 2) + 2 * (g 1 * x.ofLp 0 + g 2 * x.ofLp 1 + g 3 * x.ofLp 2) - g 4 - (-h 0 * (x.ofLp 0 ^ 2 + x.ofLp 1 ^ 2 + x.ofLp 2 ^ 2) + 2 * (h 1 * x.ofLp 0 + h 2 * x.ofLp 1 + h 3 * x.ofLp 2) - h 4) -/ ring
lemma gn_np (a z) : gn (np a z) = ga a z := by
  ext x; simp [gn, np, ga, r2]; /-> x : Space  ⊢ -(a * (x.ofLp 0 ^ 2 + x.ofLp 1 ^ 2 + x.ofLp 2 ^ 2)) + 2 * (a * z.ofLp 0 * x.ofLp 0 + a * z.ofLp 1 * x.ofLp 1 + a * z.ofLp 2 * x.ofLp 2) - a * (z.ofLp 0 ^ 2 + z.ofLp 1 ^ 2 + z.ofLp 2 ^ 2) = -(a * ((x.ofLp 0 - z.ofLp 0) ^ 2 + (x.ofLp 1 - z.ofLp 1) ^ 2 + (x.ofLp 2 - z.ofLp 2) ^ 2)) -/ ring
@[simp] lemma np0 (a z) : np a z 0 = a := rfl
@[fun_prop] lemma gn_cont (g) : Continuous (gn g) := by unfold gn; /-> ⊢ Continuous fun x => Real.exp (-g 0 * (x.ofLp 0 ^ 2 + x.ofLp 1 ^ 2 + x.ofLp 2 ^ 2) + 2 * (g 1 * x.ofLp 0 + g 2 * x.ofLp 1 + g 3 * x.ofLp 2) - g 4) -/ fun_prop
@[fun_prop] lemma ga_cont (a z) : Continuous (ga a z) := by rw [← gn_np]; fun_prop

lemma int_ga {a : ℝ} (h : 0 < a) (z) : ∫ x, ga a z x = ms a := by
  simp only [ga, r2_eq]
  rw [integral_sub_right_eq_self (fun x : Space => Real.exp (-a * ‖x‖ ^ 2)),
    GaussianFourier.integral_rexp_neg_mul_sq_norm h, ms, Real.sqrt_eq_rpow,
    ← Real.rpow_one_add' (by positivity) (by norm_num)]
  norm_num
lemma gn_eq {g : ℕ → ℝ} (h : 0 < g 0) (x) : gn g x =
    ga (g 0) !₂[g 1 / g 0, g 2 / g 0, g 3 / g 0] x * Real.exp ((g 1 * g 1 + g 2 * g 2 + g 3 * g 3) / g 0 - g 4) := by
  simp only [gn, ga, ← Real.exp_add]
  --> ⊢ Real.exp (-g 0 * (x.ofLp 0 ^ 2 + x.ofLp 1 ^ 2 + x.ofLp 2 ^ 2) + 2 * (g 1 * x.ofLp 0 + g 2 * x.ofLp 1 + g 3 * x.ofLp 2) - g 4) = Real.exp (-g 0 * r2 x !₂[g 1 / g 0, g 2 / g 0, g 3 / g 0] + …)
  congr 1
  --> ⊢ -g 0 * (x.ofLp 0 ^ 2 + x.ofLp 1 ^ 2 + x.ofLp 2 ^ 2) + 2 * (g 1 * x.ofLp 0 + g 2 * x.ofLp 1 + g 3 * x.ofLp 2) - g 4 = -g 0 * r2 x !₂[g 1 / g 0, g 2 / g 0, g 3 / g 0] + ((g 1 * g 1 + g 2 * g 2 + g 3 * g 3) / g 0 - g 4)
  simp [r2]; field_simp; /-> ⊢ g 0 * (-(g 0 * …) + 2 * (x.ofLp 0 * g 1 + x.ofLp 1 * g 2 + x.ofLp 2 * g 3) - g 4) = -((g 0 * x.ofLp 0 - g 1) ^ 2 + (g 0 * x.ofLp 1 - g 2) ^ 2 + (g 0 * x.ofLp 2 - g 3) ^ 2) + (g 1 ^ 2 + g 2 ^ 2 + g 3 ^ 2 - g 0 * g 4) -/ ring
lemma int_gn {g : ℕ → ℝ} (h : 0 < g 0) : ∫ x, gn g x = Iv g := by
  simp only [gn_eq h, integral_mul_const, int_ga h]; /-> ⊢ ms (g 0) * Real.exp ((g 1 * g 1 + g 2 * g 2 + g 3 * g 3) / g 0 - g 4) = Iv g -/ rfl
lemma ga_int {a : ℝ} (h : 0 < a) (z) : Integrable (ga a z) :=
  .of_integral_ne_zero (by rw [int_ga h]; exact (ms_pos h).ne')
lemma gn_le {g : ℕ → ℝ} {e : ℝ} (h : e < g 0) : ∃ C, ∀ x, gn g x ≤ C * ga e 0 x := by
  have p : 0 < (g - np e 0) 0 := by simpa
  refine ⟨?_, fun x => ?_⟩
  swap
  --> x : Space  ⊢ gn g x ≤ ?refine_1 * ga e 0 x
  rw [← div_le_iff₀ (ga_pos _ _ _), ← gn_np, ← gn_sub, gn_eq p]
  --> ⊢ ga ((g - np e 0) 0) !₂[(g - np e 0) 1 / (g - np e 0) 0, (g - np e 0) 2 / (g - np e 0) 0, (g - np e 0) 3 / (g - np e 0) 0] x * Real.exp (((g - np e 0) 1 * (g - np e 0) 1 + (g - np e 0) 2 * (g - np e 0) 2 + (g - np e 0) 3 * (g - np e 0) 3) / (g - np e 0) 0 - (g - np e 0) 4) ≤ ?refine_1
  exact mul_le_of_le_one_left (Real.exp_pos _).le (ga_le p.le _ _)

/-- continuous, with Gaussian decay -/
@[fun_prop] def Dec (f : Space → ℝ) : Prop := Continuous f ∧ ∃ e > 0, ∃ C, ∀ x, |f x| ≤ C * ga e 0 x
section
variable {f g : Space → ℝ}
lemma Dec.int (h : Dec f) : Integrable f := by
  obtain ⟨c, e, he, C, b⟩ := h
  --> c : Continuous f;  e : ℝ;  he : e > 0;  C : ℝ;  b : ∀ (x : Space), |f x| ≤ C * ga e 0 x
  exact ((ga_int he 0).const_mul C).mono' c.aestronglyMeasurable (ae_of_all _ b)
lemma Dec.bdd (h : Dec f) : ∃ C, ∀ x, |f x| ≤ C := by
  obtain ⟨c, e, he, C, b⟩ := h
  --> c : Continuous f;  e : ℝ;  he : e > 0;  C : ℝ;  b : ∀ (x : Space), |f x| ≤ C * ga e 0 x
  exact ⟨|C|, fun x => (b x).trans (by nlinarith [ga_le he.le 0 x, ga_pos e 0 x, le_abs_self C, abs_nonneg C])⟩
lemma Dec.mono (h : Dec g) (c : Continuous f) (b : ∀ x, |f x| ≤ g x) : Dec f := by
  obtain ⟨_, e, he, C, b'⟩ := h
  --> left✝ : Continuous g;  e : ℝ;  he : e > 0;  C : ℝ;  b' : ∀ (x : Space), |g x| ≤ C * ga e 0 x
  exact ⟨c, e, he, C, fun x => (b x).trans ((le_abs_self _).trans (b' x))⟩
lemma Dec.abs (h : Dec f) : Dec fun x => |f x| := ⟨h.1.abs, by simpa using h.2⟩
lemma dec_gn {g : ℕ → ℝ} (h : 0 < g 0) : Dec (gn g) :=
  ⟨gn_cont g, g 0 / 2, by positivity, by simpa [abs_of_pos (gn_pos _ _)] using gn_le (half_lt_self h)⟩
lemma dec_ga {a : ℝ} (h : 0 < a) (z) : Dec (ga a z) := by rw [← gn_np]; /-> ⊢ Dec (gn (np a z)) -/ exact dec_gn h
@[fun_prop] lemma Dec.add (a : Dec f) (b : Dec g) : Dec fun x => f x + g x := by
  obtain ⟨c, e, he, C, h⟩ := a
  --> c : Continuous f;  e : ℝ;  he : e > 0;  C : ℝ;  h : ∀ (x : Space), |f x| ≤ C * ga e 0 x
  obtain ⟨c', e', he', C', h'⟩ := b
  --> c' : Continuous g;  e' : ℝ;  he' : e' > 0;  C' : ℝ;  h' : ∀ (x : Space), |g x| ≤ C' * ga e' 0 x
  refine ⟨c.add c', min e e', lt_min he he', |C| + |C'|, fun x => (abs_add_le _ _).trans ?_⟩
  --> x : Space  ⊢ |f x| + |g x| ≤ (|C| + |C'|) * ga (min e e') 0 x
  rw [add_mul]
  --> ⊢ |f x| + |g x| ≤ |C| * ga (min e e') 0 x + |C'| * ga (min e e') 0 x
  exact add_le_add
    ((h x).trans (mul_le_mul (le_abs_self _) (ga_mono (min_le_left _ _) _ _) (ga_pos _ _ _).le (abs_nonneg _)))
    ((h' x).trans (mul_le_mul (le_abs_self _) (ga_mono (min_le_right _ _) _ _) (ga_pos _ _ _).le (abs_nonneg _)))
lemma Dec.bmul (a : Dec f) (c : Continuous g) (b : ∃ C, ∀ x, |g x| ≤ C) : Dec fun x => g x * f x := by
  obtain ⟨c', e, he, C, h⟩ := a
  --> c' : Continuous f;  e : ℝ;  he : e > 0;  C : ℝ;  h : ∀ (x : Space), |f x| ≤ C * ga e 0 x
  obtain ⟨B, hB⟩ := b
  --> B : ℝ;  hB : ∀ (x : Space), |g x| ≤ B
  refine ⟨c.mul c', e, he, B * C, fun x => ?_⟩
  --> x : Space  ⊢ |(fun x => g x * f x) x| ≤ B * C * ga e 0 x
  rw [abs_mul, mul_assoc]
  --> ⊢ |g x| * |f x| ≤ B * (C * ga e 0 x)
  exact mul_le_mul (hB x) (h x) (abs_nonneg _) ((abs_nonneg _).trans (hB x))
@[fun_prop] lemma Dec.cmul (a : Dec f) (c : ℝ) : Dec fun x => c * f x := a.bmul continuous_const ⟨|c|, fun _ => le_rfl⟩
@[fun_prop] lemma Dec.mulc (a : Dec f) (c : ℝ) : Dec fun x => f x * c := by simpa only [mul_comm] using a.cmul c
@[fun_prop] lemma Dec.mul (a : Dec f) (b : Dec g) : Dec fun x => f x * g x := b.bmul a.1 a.bdd
@[fun_prop] lemma Dec.sub (a : Dec f) (b : Dec g) : Dec fun x => f x - g x := by
  simpa [sub_eq_add_neg] using a.add (b.cmul (-1))
lemma Dec.sum {ι : Type*} {s : Finset ι} {F : ι → Space → ℝ} (h : ∀ i ∈ s, Dec (F i)) : Dec fun x => ∑ i ∈ s, F i x := by
  classical
  induction s using Finset.induction with
  --> h : ∀ i ∈ ∅, Dec (F i)  ⊢ Dec fun x => ∑ i ∈ ∅, F i x
  | empty => exact ⟨continuous_const, 1, one_pos, 0, by simp⟩
  | insert i s hi ih =>
    --> i : ι;  hi : i ∉ s;  ih : (∀ i ∈ s, Dec (F i)) → Dec fun x => ∑ i ∈ s, F i x
    --> h : ∀ i_1 ∈ insert i s, Dec (F i_1)  ⊢ Dec fun x => ∑ i ∈ insert i s, F i x
    simp only [sum_insert hi]
    --> ⊢ Dec fun x => F i x + ∑ i ∈ s, F i x
    exact (h i (by simp)).add (ih fun j hj => h j (by simp [hj]))
lemma Dec.coord (a : Dec f) (k : Fin 3) (t : ℝ) : Dec fun x => (x k - t) * f x := by
  simp only [sub_mul]
  --> ⊢ Dec fun x => x.ofLp k * f x - t * f x
  refine Dec.sub ?_ (a.cmul t)
  --> ⊢ Dec fun x => x.ofLp k * f x
  obtain ⟨c, e, he, C, h⟩ := a
  --> c : Continuous f;  e : ℝ;  he : e > 0;  C : ℝ;  h : ∀ (x : Space), |f x| ≤ C * ga e 0 x
  refine ⟨by fun_prop, e / 2, by positivity, (1 + 2 / e) * C, fun x => ?_⟩
  --> x : Space  ⊢ |(fun x => x.ofLp k * f x) x| ≤ (1 + 2 / e) * C * ga (e / 2) 0 x
  have h1 : x k ^ 2 ≤ r2 x 0 := by
    fin_cases k <;> simp [r2] <;> nlinarith [sq_nonneg (x 0), sq_nonneg (x 1), sq_nonneg (x 2)]
  have h2 : |x k| ≤ (1 + 2 / e) * Real.exp (e / 2 * r2 x 0) := by
    refine le_trans ?_ (mul_le_mul_of_nonneg_left (Real.add_one_le_exp _) (by positivity))
    --> ⊢ |x.ofLp k| ≤ (1 + 2 / e) * (e / 2 * r2 x 0 + 1)
    have : 2 / e * (e / 2 * r2 x 0) = r2 x 0 := by field_simp
    have p : 0 < 2 / e := by positivity
    nlinarith [r2_nn x 0, sq_abs (x k), sq_nonneg (|x k| - 1), abs_nonneg (x k)]
  rw [abs_mul]
  --> ⊢ |x.ofLp k| * |f x| ≤ (1 + 2 / e) * C * ga (e / 2) 0 x
  refine (mul_le_mul h2 (h x) (abs_nonneg _) (by positivity)).trans_eq ?_
  --> ⊢ (1 + 2 / e) * Real.exp (e / 2 * r2 x 0) * (C * ga e 0 x) = (1 + 2 / e) * C * ga (e / 2) 0 x
  rw [mul_mul_mul_comm, ga, ga, ← Real.exp_add]
  --> ⊢ (1 + 2 / e) * C * Real.exp (e / 2 * r2 x 0 + -e * r2 x 0) = (1 + 2 / e) * C * Real.exp (-(e / 2) * r2 x 0)
  congr 2; /-> ⊢ e / 2 * r2 x 0 + -e * r2 x 0 = -(e / 2) * r2 x 0 -/ ring
lemma dec_cs (c : Continuous f) (s : HasCompactSupport f) : Dec f := by
  obtain ⟨C, h⟩ := (c.mul (ga_cont (-1) 0)).bounded_above_of_compact_support s.mul_right
  --> C : ℝ;  h : ∀ (x : Space), ‖(f * ga (-1) 0) x‖ ≤ C
  refine ⟨c, 1, one_pos, C, fun x => ?_⟩
  --> x : Space  ⊢ |f x| ≤ C * ga 1 0 x
  have := mul_le_mul_of_nonneg_right (h x) (ga_pos 1 0 x).le
  --> this : ‖(f * ga (-1) 0) x‖ * ga 1 0 x ≤ C * ga 1 0 x
  simpa [ga, mul_assoc, ← Real.exp_add] using this
end

/-- an integrable function together with its integral -/
def HI {X : Type*} [MeasurableSpace X] (μ : Measure X) (f : X → ℝ) (r : ℝ) : Prop := Integrable f μ ∧ ∫ x, f x ∂μ = r
section
variable {X : Type*} [MeasurableSpace X] {μ : Measure X} {f g : X → ℝ} {r s : ℝ}
lemma HI.add (a : HI μ f r) (b : HI μ g s) : HI μ (fun x => f x + g x) (r + s) :=
  ⟨a.1.add b.1, by rw [integral_add a.1 b.1, a.2, b.2]⟩
lemma HI.sub (a : HI μ f r) (b : HI μ g s) : HI μ (fun x => f x - g x) (r - s) :=
  ⟨a.1.sub b.1, by rw [integral_sub a.1 b.1, a.2, b.2]⟩
lemma HI.cmul (a : HI μ f r) (c : ℝ) : HI μ (fun x => c * f x) (c * r) :=
  ⟨a.1.const_mul c, by rw [integral_const_mul, a.2]⟩
lemma HI.mulc (a : HI μ f r) (c : ℝ) : HI μ (fun x => f x * c) (r * c) :=
  ⟨a.1.mul_const c, by rw [integral_mul_const, a.2]⟩
lemma HI.sum {ι : Type*} {t : Finset ι} {F : ι → X → ℝ} {R : ι → ℝ} (h : ∀ i ∈ t, HI μ (F i) (R i)) :
    HI μ (fun x => ∑ i ∈ t, F i x) (∑ i ∈ t, R i) :=
  ⟨integrable_finsetSum _ fun i hi => (h i hi).1, by
    rw [integral_finsetSum _ fun i hi => (h i hi).1]; exact sum_congr rfl fun i hi => (h i hi).2⟩
lemma HI.rsum {n : ℕ} {F : ℕ → X → ℝ} {R : ℕ → ℝ} (h : ∀ i < n, HI μ (F i) (R i)) :
    HI μ (fun x => ∑ i ∈ range n, F i x) (∑ i ∈ range n, R i) := HI.sum fun i hi => h i (mem_range.1 hi)
lemma HI.cv (a : HI μ f r) (e : ∀ x, f x = g x) (e' : r = s) : HI μ g s := by rwa [← funext e, ← e']
lemma HI.le (a : HI μ f r) (b : HI μ g s) (h : ∀ x, f x ≤ g x) : r ≤ s := by
  rw [← a.2, ← b.2]; exact integral_mono a.1 b.1 h
lemma HI.eq (a : HI μ f r) (b : HI μ g s) (h : ∀ x, f x = g x) : r = s := by
  rw [← a.2, ← b.2]; simp only [h]
end
lemma Dec.hi {f} (h : Dec f) : HI volume f (∫ x, f x) := ⟨h.int, rfl⟩
lemma hi_gn {g : ℕ → ℝ} (h : 0 < g 0) : HI volume (gn g) (Iv g) := ⟨(dec_gn h).int, int_gn h⟩
lemma hi_ga {a : ℝ} (h : 0 < a) (z) : HI volume (ga a z) (ms a) := ⟨ga_int h z, int_ga h z⟩

def cen (a b : ℝ) (z w : Space) : Space := (a / (a + b)) • z + (b / (a + b)) • w
lemma ga_mul {a b : ℝ} (h : a + b ≠ 0) (z w x) :
    ga a z x * ga b w x = ga (a + b) (cen a b z w) x * ga (a * b / (a + b)) z w := by
  simp only [ga, ← Real.exp_add]
  --> ⊢ Real.exp (-a * r2 x z + -b * r2 x w) = Real.exp (-(a + b) * r2 x (cen a b z w) + -(a * b / (a + b)) * r2 w z)
  congr 1
  --> ⊢ -a * r2 x z + -b * r2 x w = -(a + b) * r2 x (cen a b z w) + -(a * b / (a + b)) * r2 w z
  simp [r2, cen]; field_simp; ring
lemma hi_ga2 {a b : ℝ} (h : 0 < a + b) (z w) :
    HI volume (fun x => ga a z x * ga b w x) (ms (a + b) * ga (a * b / (a + b)) z w) :=
  ((hi_ga h _).mulc _).cv (fun x => (ga_mul h.ne' z w x).symm) rfl

def dot3 (x y : Space) : ℝ := x 0 * y 0 + x 1 * y 1 + x 2 * y 2
def marg (g h : ℕ → ℝ) (r : ℝ) : ℕ → ℝ := fun k => h k + if k = 0 then -r * r / g 0 else if k = 4 then 0 else r * g k / g 0
lemma hi_marg {g : ℕ → ℝ} (p : 0 < g 0) (h r y) :
    HI volume (fun x => gn g x * gn h y * Real.exp (2 * r * dot3 x y)) (Iv g * gn (marg g h r) y) := by
  refine ((hi_gn (g := fun k => g k + if k = 1 then r * y 0 else if k = 2 then r * y 1 else if k = 3 then r * y 2 else 0)
    (by simpa)).mulc (gn h y)).cv (fun x => ?_) ?_
  --> x : Space
  --> ⊢ gn (fun k => g k + if k = 1 then r * y.ofLp 0 else if k = 2 then r * y.ofLp 1 else if k = 3 then r * y.ofLp 2 else 0) x * gn h y = …
  · simp [gn, ← Real.exp_add, dot3]; ring
  --> ⊢ (Iv fun k => g k + if k = 1 then r * y.ofLp 0 else if k = 2 then r * y.ofLp 1 else if k = 3 then r * y.ofLp 2 else 0) * gn h y = Iv g * gn (marg g h r) y
  · simp only [Iv, gi5, gn, marg, mul_assoc, ← Real.exp_add]
    norm_num
    left; left; field_simp; ring
lemma hi_six {g h : ℕ → ℝ} {r : ℝ} (p : 0 < g 0) (q : 0 < marg g h r 0) :
    HI (volume.prod volume) (fun x : Space × Space => gn g x.1 * gn h x.2 * Real.exp (2 * r * dot3 x.1 x.2))
      (Iv g * Iv (marg g h r)) := by
  have i : Integrable (fun x : Space × Space => gn g x.1 * gn h x.2 * Real.exp (2 * r * dot3 x.1 x.2)) (volume.prod volume) := by
    rw [integrable_prod_iff' (Continuous.aestronglyMeasurable (by unfold dot3; /-> ⊢ Continuous fun x => gn g x.1 * gn h x.2 * Real.exp (2 * r * (x.1.ofLp 0 * x.2.ofLp 0 + x.1.ofLp 1 * x.2.ofLp 1 + x.1.ofLp 2 * x.2.ofLp 2)) -/ fun_prop))]
    --> ⊢ (∀ᵐ (y : Space), Integrable (fun x => gn g (x, y).1 * gn h (x, y).2 * Real.exp (2 * r * dot3 (x, y).1 (x, y).2)) volume) ∧ Integrable (fun y => ∫ (x : Space), ‖gn g (x, y).1 * gn h (x, y).2 * Real.exp (2 * r * dot3 (x, y).1 (x, y).2)‖) volume
    refine ⟨ae_of_all _ fun y => (hi_marg p h r y).1, ((hi_gn q).1.const_mul (Iv g)).congr (ae_of_all _ fun y => ?_)⟩
    --> y : Space  ⊢ (fun x => Iv g * gn (marg g h r) x) y = … y
    simp [← (hi_marg p h r y).2, abs_of_pos (gn_pos _ _)]
  refine ⟨i, ?_⟩
  --> ⊢ ∫ (x : Space × Space), … x ∂volume.prod volume = Iv g * Iv (marg g h r)
  rw [integral_prod_symm _ i]
  --> ⊢ ∫ (y : Space) (x : Space), gn g (x, y).1 * gn h (x, y).2 * Real.exp (2 * r * dot3 (x, y).1 (x, y).2) = Iv g * Iv (marg g h r)
  simp only [fun y => (hi_marg p h r y).2, integral_const_mul, int_gn q]

end QC
end
end

section
open MeasureTheory Finset BoundedContinuousFunction Function
noncomputable section
namespace QC
section rpa
variable {X : Type} [MetricSpace X] [SecondCountableTopology X] [MeasurableSpace X] [BorelSpace X]
  (μ : Measure X) [IsProbabilityMeasure μ] {N : ℕ} (Ψ : (Fin N → X) →ᵇ ℝ)

/-- `r` is the expectation of the second quantisation of the form `Φ` -/
def Rep (Φ : (X →ᵇ ℝ) → ℝ) (r : ℝ) : Prop :=
  ∃ Θ : Fin N → (Fin N → X) →ᵇ ℝ, (∀ j x, Θ j x = Φ (slice j Ψ x)) ∧ ∑ j, av (nu μ N) (Θ j) = r
lemma ct_slice (j a x) : ct μ j a Ψ x = ip μ a (slice j Ψ x) := ct_apply μ _ _ _ _
lemma rep_gam (a b) : Rep μ Ψ (fun f => ip μ a f * ip μ b f) (gam μ Ψ univ a b) :=
  ⟨fun j => ct μ j a Ψ * ct μ j b Ψ, fun j x => by simp [ct_slice], (gam_eq μ Ψ _ _ _).symm⟩
lemma rep_pot (w) : Rep μ Ψ (fun f => av μ (w * (f * f))) (av (nu μ N) (Fm w * (Ψ * Ψ))) :=
  ⟨fun j => ct μ j w (Ψ * Ψ), fun j x => ct_apply μ _ _ _ _, by simp [ct_def, av_Ex, Fm, sum_mul]⟩
section
variable {μ Ψ} {Φ Φ' : (X →ᵇ ℝ) → ℝ} {r r' : ℝ}
lemma Rep.add (a : Rep μ Ψ Φ r) (b : Rep μ Ψ Φ' r') : Rep μ Ψ (fun f => Φ f + Φ' f) (r + r') := by
  obtain ⟨A, a, rfl⟩ := a; obtain ⟨B, b, rfl⟩ := b
  --> A : Fin N → (Fin N → X) →ᵇ ℝ;  a : ∀ (j : Fin N) (x : Fin N → X), (A j) x = Φ (slice j Ψ x)
  --> B : Fin N → (Fin N → X) →ᵇ ℝ;  b : ∀ (j : Fin N) (x : Fin N → X), (B j) x = Φ' (slice j Ψ x)
  --> ⊢ Rep μ Ψ (fun f => Φ f + Φ' f) (∑ j, (av (nu μ N)) (A j) + ∑ j, (av (nu μ N)) (B j))
  exact ⟨fun j => A j + B j, by simp [a, b], by simp [sum_add_distrib]⟩
lemma Rep.cmul (a : Rep μ Ψ Φ r) (c : ℝ) : Rep μ Ψ (fun f => c * Φ f) (c * r) := by
  obtain ⟨A, a, rfl⟩ := a
  --> A : Fin N → (Fin N → X) →ᵇ ℝ;  a : ∀ (j : Fin N) (x : Fin N → X), (A j) x = Φ (slice j Ψ x)
  --> ⊢ Rep μ Ψ (fun f => c * Φ f) (c * ∑ j, (av (nu μ N)) (A j))
  exact ⟨fun j => c • A j, by simp [a], by simp [mul_sum]⟩
lemma Rep.sub (a : Rep μ Ψ Φ r) (b : Rep μ Ψ Φ' r') : Rep μ Ψ (fun f => Φ f - Φ' f) (r - r') := by
  simpa [sub_eq_add_neg] using a.add (b.cmul (-1))
lemma Rep.sum (n : ℕ) {F : ℕ → (X →ᵇ ℝ) → ℝ} {R : ℕ → ℝ} (h : ∀ i, Rep μ Ψ (F i) (R i)) :
    Rep μ Ψ (fun f => ∑ i ∈ range n, F i f) (∑ i ∈ range n, R i) := by
  induction n with
  --> ⊢ Rep μ Ψ (fun f => ∑ i ∈ range 0, F i f) (∑ i ∈ range 0, R i)
  | zero => exact ⟨0, by simp, by simp⟩
  --> ih : Rep μ Ψ (fun f => ∑ i ∈ range n, F i f) (∑ i ∈ range n, R i)
  --> ⊢ Rep μ Ψ (fun f => ∑ i ∈ range (n + 1), F i f) (∑ i ∈ range (n + 1), R i)
  | succ n ih => simp only [sum_range_succ]; /-> ⊢ Rep μ Ψ (fun f => ∑ i ∈ range n, F i f + F n f) (∑ i ∈ range n, R i + R n) -/ exact ih.add (h n)
end

def Pq (s : Finset (Fin N)) (e : ℝ) (u v : X →ᵇ ℝ) := Op μ Ψ s u v + e • Op μ Ψ s v u
lemma Pq_comm (s t) {u v u' v' : X →ᵇ ℝ} (a : ip μ v u' = 0) (b : ip μ v' u = 0) :
    ip (nu μ N) (Pq μ Ψ s (-1) u v) (Pq μ Ψ t 1 u' v')
      = ip μ u u' * gam μ Ψ (s ∩ t) v v' - ip μ v v' * gam μ Ψ (s ∩ t) u u' := by
  simp only [Pq, map_add, map_smul, LinearMap.add_apply, LinearMap.smul_apply, smul_eq_mul, ip_Op, a, ip_comm μ u v', b,
    DD_adj μ Ψ s t v u]
  --> ⊢ … + DD μ Ψ s t u v v' u' + -1 * (0 * ((gam μ Ψ (s ∩ t)) u) v' + DD μ Ψ s t u v u' v') + 1 * (0 * ((gam μ Ψ (s ∩ t)) v) u' + DD μ Ψ s t u v u' v' + -1 * (… + DD μ Ψ s t u v v' u')) = ((ip μ) u) u' * ((gam μ Ψ (s ∩ t)) v) v' - ((ip μ) v) v' * ((gam μ Ψ (s ∩ t)) u) u'
  ring
variable {Ψ}
lemma Pq_self {s} (h : Anti Ψ s) {e : ℝ} (he : e * e = 1) {u v v' : X →ᵇ ℝ} (hu : ip μ u u = 1) (a : ip μ v u = 0) (b : ip μ v' u = 0) :
    ip (nu μ N) (Pq μ Ψ s e u v) (Pq μ Ψ s e u v')
      = gam μ Ψ s v v' + ip μ v v' * gam μ Ψ s u u - 2 * DD μ Ψ s s v v' u u := by
  simp only [Pq, map_add, map_smul, LinearMap.add_apply, LinearMap.smul_apply, smul_eq_mul, ip_Op, a, ip_comm μ u v', b,
    inter_self, hu]
  --> ⊢ 1 * ((gam μ Ψ s) v) v' + DD μ Ψ s s v u u v' + e * (0 * ((gam μ Ψ s) u) v' + DD μ Ψ s s u v u v') + e * (0 * ((gam μ Ψ s) v) u + DD μ Ψ s s v u v' u + e * (((ip μ) v) v' * ((gam μ Ψ s) u) u + DD μ Ψ s s u v v' u)) = …
  rw [DD_adj μ Ψ s s u v u v', DD_zero μ h, DD_adj μ Ψ s s u v v' u, DD_anti μ h v u u v']
  --> ⊢ 1 * ((gam μ Ψ s) v) v' + -DD μ Ψ s s v v' u u + e * (0 * ((gam μ Ψ s) u) v' + 0) + e * (0 * ((gam μ Ψ s) v) u + 0 + e * (((ip μ) v) v' * ((gam μ Ψ s) u) u + -DD μ Ψ s s v v' u u)) = …
  linear_combination (ip μ v v' * gam μ Ψ s u u - DD μ Ψ s s v v' u u) * he
lemma DD_psd (s) {n A} (h : PSD n A) (u) (v : ℕ → X →ᵇ ℝ) :
    0 ≤ ∑ i ∈ range n, ∑ j ∈ range n, A i j * DD μ Ψ s s (v i) (v j) u u := by
  refine h.tr (fun x => ?_) fun _ _ => DD_adj μ Ψ _ _ _ _ _ _
  --> x : ℕ → ℝ  ⊢ 0 ≤ bf n n x x fun i j => DD μ Ψ s s (v i) (v j) u u
  let B : (X →ᵇ ℝ) →ₗ[ℝ] (X →ᵇ ℝ) →ₗ[ℝ] ℝ := ∑ j ∈ s, ∑ k ∈ s, if j = k then 0 else
    (ip (nu μ N)).compl₁₂ ((ct μ j).flip (ct μ k u Ψ)) ((ct μ j).flip (ct μ k u Ψ))
  have e : ∀ a b, DD μ Ψ s s a b u u = B a b := fun a b => by
    --> a b : X →ᵇ ℝ  ⊢ DD μ Ψ s s a b u u = (B a) b
    simp only [B, LinearMap.sum_apply]
    --> ⊢ DD μ Ψ s s a b u u = ∑ x ∈ s, ∑ d ∈ s, ((if x = d then 0 else (ip (nu μ N)).compl₁₂ ((ct μ x).flip (((ct μ d) u) Ψ)) ((ct μ x).flip (((ct μ d) u) Ψ))) a) b
    exact sum_congr rfl fun j _ => sum_congr rfl fun k _ => by split_ifs <;> rfl
  simp only [e]
  --> ⊢ 0 ≤ bf n n x x fun i j => (B (v i)) (v j)
  rw [← bf_bil, ← e]; /-> ⊢ 0 ≤ DD μ Ψ s s (∑ i ∈ range n, x i • v i) (∑ j ∈ range n, x j • v j) u u -/ exact DD_nn μ Ψ _ _ _ _

lemma sum_flat2 (a n : ℕ) (f : ℕ → ℕ → ℕ → ℕ → ℝ) :
    ∑ i ∈ range (a * n), ∑ j ∈ range (a * n), f (i / n) (i % n) (j / n) (j % n)
      = ∑ z ∈ range a, ∑ y ∈ range a, ∑ r ∈ range n, ∑ s ∈ range n, f z r y s := by
  simp only [sum_flat a n (f _ _)]
  --> ⊢ ∑ x ∈ range (a * n), ∑ z ∈ range a, ∑ r ∈ range n, f (x / n) (x % n) z r = …
  rw [sum_flat a n fun z r => ∑ y ∈ range a, ∑ s ∈ range n, f z r y s]
  --> ⊢ ∑ z ∈ range a, ∑ r ∈ range n, ∑ y ∈ range a, ∑ s ∈ range n, f z r y s = …
  exact rsum fun _ _ => sum_comm

theorem rpa {t} (h : Anti Ψ t) (h' : Anti Ψ tᶜ) {o n : ℕ} (u : ℕ → X →ᵇ ℝ) (v : ℕ → ℕ → X →ᵇ ℝ)
    (hu : ∀ z < o, ∀ y < o, ip μ (u z) (u y) = if z = y then 1 else 0) (hv : ∀ z r, ∀ y < o, ip μ (v z r) (u y) = 0)
    (W G : ℕ → ℕ → ℕ → ℕ → ℝ) (A B T : ℕ → ℕ → ℕ → ℝ)
    (p1 : PSD (o * n + o * n) fun i j => if i < o * n then (if j < o * n then
      (if i / n = j / n then A (i / n) (i % n) (j % n) else 0) - W (i / n) (i % n) (j / n) (j % n)
      else G (i / n) (i % n) ((j - o * n) / n) ((j - o * n) % n)) else if j < o * n then 0 else
      if (i - o * n) / n = (j - o * n) / n then B ((i - o * n) / n) ((i - o * n) % n) ((j - o * n) % n) else 0)
    (p2 : ∀ z < o, (PSD (n + n) fun i j => if i < n then (if j < n then A z i j else T z i (j - n)) else
      if j < n then 0 else B z (i - n) (j - n)) ∧ PSD n fun i j => A z i j + B z i j) :
    ∑ z ∈ range o, ∑ y ∈ range o, ∑ r ∈ range n, ∑ s ∈ range n,
      W z r y s * ip (nu μ N) (Pq μ Ψ univ (-1) (u z) (v z r)) (Pq μ Ψ univ (-1) (u y) (v y s))
    ≤ ∑ z ∈ range o, (∑ y ∈ range o, (∑ r ∈ range n, ∑ s ∈ range n,
        ((if z = y then 2 * (A z r s + B z r s) - T z r s else 0) - G z r y s) * ip μ (v z r) (v y s)) * gam μ Ψ univ (u z) (u y)
      + ∑ r ∈ range n, ∑ s ∈ range n, (2 * (A z r s + B z r s) + T z r s + G z r z s) * gam μ Ψ univ (v z r) (v z s)) := by
  let P (s : Finset (Fin N)) (e : ℝ) (z r : ℕ) := Pq μ Ψ s e (u z) (v z r)
  have a := PSD.blk (ip (nu μ N)) (ip_nn _) (ip_comm _)
    (fun i j => (if i / n = j / n then A (i / n) (i % n) (j % n) else 0) - W (i / n) (i % n) (j / n) (j % n))
    (fun i j => G (i / n) (i % n) (j / n) (j % n)) (fun i j => if i / n = j / n then B (i / n) (i % n) (j % n) else 0) p1
    (fun i => P univ (-1) (i / n) (i % n)) (fun i => P univ 1 (i / n) (i % n))
  rw [sum_flat2 o n fun z r y s => ((if z = y then A z r s else 0) - W z r y s) * ip (nu μ N) (P univ (-1) z r) (P univ (-1) y s),
    sum_flat2 o n fun z r y s => G z r y s * ip (nu μ N) (P univ (-1) z r) (P univ 1 y s),
    sum_flat2 o n fun z r y s => (if z = y then B z r s else 0) * ip (nu μ N) (P univ 1 z r) (P univ 1 y s),
    ← sum_add_distrib, ← sum_add_distrib] at a
  --> a : 0 ≤ ∑ x ∈ range o, (∑ y ∈ range o, ∑ r ∈ range n, ∑ s ∈ range n, ((if x = y then A x r s else 0) - W x r y s) * ((ip (nu μ N)) (P univ (-1) x r)) (P univ (-1) y s) + ∑ y ∈ range o, ∑ r ∈ range n, ∑ s ∈ range n, G x r y s * ((ip (nu μ N)) (P univ (-1) x r)) (P univ 1 y s) + ∑ y ∈ range o, ∑ r ∈ range n, ∑ s ∈ range n, (if x = y then B x r s else 0) * ((ip (nu μ N)) (P univ 1 x r)) (P univ 1 y s))
  rw [← sub_nonneg, ← sum_sub_distrib]
  refine a.trans (rle fun z hz => ?_)
  --> z : ℕ;  hz : z < o  ⊢ (long)
  clear a p1
  have b := PSD.blk (ip (nu μ N)) (ip_nn _) (ip_comm _) _ _ _ (p2 z hz).1
    (fun r => P t (-1) z r - P tᶜ (-1) z r) (fun r => P t 1 z r - P tᶜ 1 z r)
  --> b : 0 ≤ ∑ i ∈ range n, ∑ j ∈ range n, A z i j * ((ip (nu μ N)) (P t (-1) z i - P tᶜ (-1) z i)) (P t (-1) z j - P tᶜ (-1) z j) + ∑ i ∈ range n, ∑ j ∈ range n, T z i j * ((ip (nu μ N)) (P t (-1) z i - P tᶜ (-1) z i)) (P t 1 z j - P tᶜ 1 z j) + ∑ i ∈ range n, ∑ j ∈ range n, B z i j * ((ip (nu μ N)) (P t 1 z i - P tᶜ 1 z i)) (P t 1 z j - P tᶜ 1 z j)
  --> ⊢ (long)
  have d1 := DD_psd μ (Ψ := Ψ) t (p2 z hz).2 (u z) (v z)
  --> d1 : 0 ≤ ∑ i ∈ range n, ∑ j ∈ range n, (A z i j + B z i j) * DD μ Ψ t t (v z i) (v z j) (u z) (u z)
  --> ⊢ (long)
  have d2 := DD_psd μ (Ψ := Ψ) tᶜ (p2 z hz).2 (u z) (v z)
  --> d2 : 0 ≤ ∑ i ∈ range n, ∑ j ∈ range n, (A z i j + B z i j) * DD μ Ψ tᶜ tᶜ (v z i) (v z j) (u z) (u z)
  --> ⊢ (long)
  have g : ∑ y ∈ range o, ∑ r ∈ range n, ∑ s ∈ range n, G z r y s * ip (nu μ N) (P univ (-1) z r) (P univ 1 y s)
      = ∑ y ∈ range o, ∑ r ∈ range n, ∑ s ∈ range n, ((if z = y then G z r y s * gam μ Ψ univ (v z r) (v y s) else 0)
        - G z r y s * ip μ (v z r) (v y s) * gam μ Ψ univ (u z) (u y)) :=
    rsum fun y hy => rsum fun r _ => rsum fun s _ => by
      --> y : ℕ;  hy : y < o;  r : ℕ;  x✝¹ : r < n;  s : ℕ;  x✝ : s < n
      --> ⊢ G z r y s * ((ip (nu μ N)) (P univ (-1) z r)) (P univ 1 y s) = (if z = y then G z r y s * ((gam μ Ψ univ) (v z r)) (v y s) else 0) - G z r y s * ((ip μ) (v z r)) (v y s) * ((gam μ Ψ univ) (u z)) (u y)
      rw [Pq_comm μ Ψ _ _ (hv _ _ _ hy) (hv _ _ _ hz), hu z hz y hy, inter_self]; /-> ⊢ G z r y s * ((if z = y then 1 else 0) * ((gam μ Ψ univ) (v z r)) (v y s) - ((ip μ) (v z r)) (v y s) * ((gam μ Ψ univ) (u z)) (u y)) = … -/ split_ifs <;> ring
  rw [g]
  simp only [sub_mul, ite_mul, zero_mul, sum_mul, sum_sub_distrib, sum_ite_irrel, sum_const_zero, sum_ite_eq, mem_range, hz, if_true]
  have u1 : ip μ (u z) (u z) = 1 := by simp [hu z hz z hz]
  have k : ∀ r s, A z r s * ip (nu μ N) (P univ (-1) z r) (P univ (-1) z s) + B z r s * ip (nu μ N) (P univ 1 z r) (P univ 1 z s)
      + G z r z s * gam μ Ψ univ (v z r) (v z s)
      + A z r s * ip (nu μ N) (P t (-1) z r - P tᶜ (-1) z r) (P t (-1) z s - P tᶜ (-1) z s)
      + T z r s * ip (nu μ N) (P t (-1) z r - P tᶜ (-1) z r) (P t 1 z s - P tᶜ 1 z s)
      + B z r s * ip (nu μ N) (P t 1 z r - P tᶜ 1 z r) (P t 1 z s - P tᶜ 1 z s)
      + 4 * ((A z r s + B z r s) * DD μ Ψ t t (v z r) (v z s) (u z) (u z))
      + 4 * ((A z r s + B z r s) * DD μ Ψ tᶜ tᶜ (v z r) (v z s) (u z) (u z))
      + T z r s * ip μ (v z r) (v z s) * gam μ Ψ univ (u z) (u z)
      = 2 * (A z r s + B z r s) * ip μ (v z r) (v z s) * gam μ Ψ univ (u z) (u z)
      + (2 * (A z r s + B z r s) + T z r s + G z r z s) * gam μ Ψ univ (v z r) (v z s) := fun r s => by
    --> r s : ℕ  ⊢ (long)
    have e : ∀ e r, P univ e z r = P t e z r + P tᶜ e z r := fun e r => by
      --> e : ℝ  ⊢ P univ e z r = P t e z r + P tᶜ e z r
      simp only [P, Pq, Op_split μ Ψ t, smul_add]; /-> ⊢ ((Op μ Ψ t) (u z)) (v z r) + ((Op μ Ψ tᶜ) (u z)) (v z r) + (e • ((Op μ Ψ t) (v z r)) (u z) + e • ((Op μ Ψ tᶜ) (v z r)) (u z)) = ((Op μ Ψ t) (u z)) (v z r) + e • ((Op μ Ψ t) (v z r)) (u z) + (((Op μ Ψ tᶜ) (u z)) (v z r) + e • ((Op μ Ψ tᶜ) (v z r)) (u z)) -/ abel
    have g0 : ∀ a b, gam μ Ψ ∅ a b = 0 := fun a b => by simp [gam_eq]
    simp only [e]
    simp only [P, map_add, map_sub, LinearMap.add_apply, LinearMap.sub_apply, gam_split μ Ψ t,
      Pq_comm μ Ψ _ _ (hv _ _ _ hz) (hv _ _ _ hz), inter_self, inter_compl, inter_comm tᶜ t, g0, u1,
      Pq_self μ h (one_mul 1) u1 (hv _ _ _ hz) (hv _ _ _ hz), Pq_self μ h' (one_mul 1) u1 (hv _ _ _ hz) (hv _ _ _ hz),
      Pq_self μ h (e := -1) (by norm_num) u1 (hv _ _ _ hz) (hv _ _ _ hz),
      Pq_self μ h' (e := -1) (by norm_num) u1 (hv _ _ _ hz) (hv _ _ _ hz)]
    ring
  have k' := rsum (n := n) fun r _ => rsum (n := n) fun s _ => k r s
  simp only [sum_add_distrib, ← mul_sum] at k'
  linarith

def sl2 (j k : Fin N) (G : (X × X) →ᵇ ℝ) : (Fin N → X) →ᵇ ℝ := G.compContinuous ⟨fun x => (x j, x k), by fun_prop⟩
@[simp] lemma sl2_apply (j k : Fin N) (G : (X × X) →ᵇ ℝ) (x) : sl2 j k G x = G (x j, x k) := rfl

lemma pair_pauli {t} (h : Anti Ψ t) {j} (hj : j ∉ t) (hI : Ind j Ψ) {u} (hu : ip μ u u = 1) (Y : (X × X) →ᵇ ℝ) :
    ip (nu μ N) (∑ k ∈ t, sl2 j k Y * ct μ k u Ψ) (∑ k ∈ t, sl2 j k Y * ct μ k u Ψ)
      ≤ av (μ.prod μ) (Y * Y) * ip (nu μ N) Ψ Ψ := by
  set H := ∑ k ∈ t, sl2 j k Y * ct μ k u Ψ
  --> ⊢ ((ip (nu μ N)) H) H ≤ (av (μ.prod μ)) (Y * Y) * ((ip (nu μ N)) Ψ) Ψ
  have i := (mp_update μ j).integrable_comp_of_integrable ((H * H).integrable (nu μ N))
  --> i : Integrable (⇑(H * H) ∘ fun p => update p.1 j p.2) ((nu μ N).prod μ)
  rw [ip_def, av_apply, ← (int_update μ j ((H * H).integrable _)).2, integral_integral_swap (f := fun x y => (H * H) (update x j y)) i, av_apply,
    integral_prod _ ((Y * Y).integrable _), ← integral_mul_const]
  --> ⊢ ∫ (y : X), ∫ (x : Fin N → X), (H * H) (update x j y) ∂nu μ N ∂μ ≤ ∫ (a : X), (∫ (y : X), (Y * Y) (a, y) ∂μ) * ((ip (nu μ N)) Ψ) Ψ ∂μ
  refine integral_mono i.integral_prod_right (((Y * Y).integrable (μ.prod μ)).integral_prod_left.mul_const _) fun y => ?_
  --> y : X
  --> ⊢ ∫ (x : Fin N → X), (H * H) (update x j y) ∂nu μ N ≤ (∫ (y_1 : X), (Y * Y) (y, y_1) ∂μ) * ((ip (nu μ N)) Ψ) Ψ
  let a : X →ᵇ ℝ := Y.compContinuous ⟨fun z => (y, z), by fun_prop⟩
  have e : ∀ x, H (update x j y) = Op μ Ψ t a u x := fun x => by
    --> x : Fin N → X  ⊢ H (update x j y) = (((Op μ Ψ t) a) u) x
    simp only [H, Op_def, BoundedContinuousFunction.sum_apply]
    --> ⊢ ∑ i ∈ t, (sl2 j i Y * ((ct μ i) u) Ψ) (update x j y) = ∑ i ∈ t, ((sl i) a * ((ct μ i) u) Ψ) x
    refine sum_congr rfl fun k hk => ?_
    --> k : Fin N;  hk : k ∈ t  ⊢ (sl2 j k Y * ((ct μ k) u) Ψ) (update x j y) = ((sl k) a * ((ct μ k) u) Ψ) x
    have n : k ≠ j := fun e => hj (e ▸ hk)
    simp [a, n, ct_apply, update_comm n.symm, hI _]
  have := (Op_part μ h a u).trans (mul_le_mul_of_nonneg_left (pauli μ h u) (ip_nn _ _))
  --> this : ((ip (nu μ N)) (((Op μ Ψ t) a) u)) (((Op μ Ψ t) a) u) ≤ ((ip μ) a) a * (((ip μ) u) u * ((ip (nu μ N)) Ψ) Ψ)
  rw [hu, one_mul] at this
  --> this : ((ip (nu μ N)) (((Op μ Ψ t) a) u)) (((Op μ Ψ t) a) u) ≤ ((ip μ) a) a * ((ip (nu μ N)) Ψ) Ψ
  simp only [BoundedContinuousFunction.mul_apply, e]
  --> ⊢ ∫ (x : Fin N → X), (((Op μ Ψ t) a) u) x * (((Op μ Ψ t) a) u) x ∂nu μ N ≤ (∫ (y_1 : X), Y (y, y_1) * Y (y, y_1) ∂μ) * ((ip (nu μ N)) Ψ) Ψ
  exact this

variable (Ψ) in
def Rs (n : ℕ) (d : X →ᵇ ℝ) (α g : ℕ → X →ᵇ ℝ) (j : Fin N) := sl j d * (Ψ - ∑ r ∈ range n, ct μ j (α r) Ψ * sl j (g r))
variable (Ψ) in
lemma rep_Rs (n d α g) : Rep μ Ψ (fun f => ip μ (d * (f - ∑ r ∈ range n, ip μ (α r) f • g r)) (d * (f - ∑ r ∈ range n, ip μ (α r) f • g r)))
    (∑ j, ip (nu μ N) (Rs μ Ψ n d α g j) (Rs μ Ψ n d α g j)) := by
  refine ⟨fun j => Ex μ j (Rs μ Ψ n d α g j * Rs μ Ψ n d α g j), fun j x => ?_, by simp only [av_Ex, ip_def]⟩
  --> j : Fin N;  x : Fin N → X
  --> ⊢ ((fun j => (Ex μ j) (Rs μ Ψ n d α g j * Rs μ Ψ n d α g j)) j) x = … (slice j Ψ x)
  simp only [← ct_slice]
  --> ⊢ ((Ex μ j) …) x = ((ip μ) (d * (slice j Ψ x - ∑ x_1 ∈ range n, (((ct μ j) (α x_1)) Ψ) x • g x_1))) (d * (slice j Ψ x - ∑ x_1 ∈ range n, (((ct μ j) (α x_1)) Ψ) x • g x_1))
  simp [Ex_apply, ip_def, av_apply, Rs, ind_ct μ j _ _ x, slice]

lemma core1 {s t} (hs : Anti Ψ s) (ht : Anti Ψ t) (st : s ∩ t = ∅) (h1 : ip (nu μ N) Ψ Ψ = 1) {u} (hu : ip μ u u = 1)
    (n : ℕ) (w p Y : (X × X) →ᵇ ℝ) (d : X →ᵇ ℝ) (α g ζ : ℕ → X →ᵇ ℝ) (hw : ∀ x, 0 ≤ w x)
    (hY : ∀ x y, w (x, y) * p (x, y) = d x * Y (x, y) + ∑ r ∈ range n, α r x * ζ r y)
    (hζ : ∀ r y, ∫ x, g r x * (w (x, y) * p (x, y)) ∂μ = ζ r y) {l : ℝ} (hl : 0 < l) :
    2 * ∑ r ∈ range n, ip (nu μ N) (Op μ Ψ s u ((2 : ℝ) • α r - ∑ q ∈ range n, ip μ (g q) (α r) • α q)) (Op μ Ψ t (ζ r) u)
      - av (μ.prod μ) (w * p * p) * ip (nu μ N) (Op μ Ψ s u u) (Op μ Ψ t u u) - l * av (μ.prod μ) (Y * Y)
      - (∑ j ∈ s, ip (nu μ N) (Rs μ Ψ n d α g j) (Rs μ Ψ n d α g j)) / l
    ≤ ∑ j ∈ s, ∑ k ∈ t, av (nu μ N) (sl2 j k w * (Ψ * Ψ)) := by
  have P := mul_le_mul_of_nonneg_left (pauli μ hs u) (mul_nonneg hl.le (av_sq (μ.prod μ) Y))
  --> P : l * (av (μ.prod μ)) (Y * Y) * ((gam μ Ψ s) u) u ≤ l * (av (μ.prod μ)) (Y * Y) * (((ip μ) u) u * ((ip (nu μ N)) Ψ) Ψ)
  rw [hu, h1, one_mul, mul_one, gam_eq] at P
  --> P : l * (av (μ.prod μ)) (Y * Y) * ∑ j ∈ s, ((ip (nu μ N)) (((ct μ j) u) Ψ)) (((ct μ j) u) Ψ) ≤ l * (av (μ.prod μ)) (Y * Y)
  refine le_trans (sub_le_sub_right (sub_le_sub_left P _) _) ?_
  --> ⊢ … - l * (av (μ.prod μ)) (Y * Y) * ∑ j ∈ s, ((ip (nu μ N)) (((ct μ j) u) Ψ)) (((ct μ j) u) Ψ) - … ≤ …
  simp only [ip_Op, st, gam_eq, sum_empty, mul_zero, zero_add, DD]
  --> ⊢ ((2 * ∑ x ∈ range n, ∑ j ∈ s, ∑ k ∈ t, if j = k then 0 else ((ip (nu μ N)) (((ct μ j) (2 • α x - ∑ q ∈ range n, ((ip μ) (g q)) (α x) • α q)) (((ct μ k) (ζ x)) Ψ))) (((ct μ j) u) (((ct μ k) u) Ψ))) - (av (μ.prod μ)) (w * p * p) * ∑ j ∈ s, ∑ k ∈ t, if j = k then 0 else ((ip (nu μ N)) (((ct μ j) u) (((ct μ k) u) Ψ))) (((ct μ j) u) (((ct μ k) u) Ψ))) - … - … ≤ …
  rw [sum_comm, mul_sum, mul_sum, mul_sum, sum_div, ← sum_sub_distrib, ← sum_sub_distrib, ← sum_sub_distrib]
  refine sum_le_sum fun j hj => ?_
  --> j : Fin N;  hj : j ∈ s
  --> ⊢ ((2 * ∑ x ∈ range n, …) - (av (μ.prod μ)) (w * p * p) * …) - l * (av (μ.prod μ)) (Y * Y) * … - … / l ≤ …
  have jt : j ∉ t := fun h => by simpa [st] using mem_inter.2 ⟨hj, h⟩
  have a := mul_le_mul_of_nonneg_left (pair_pauli μ (ht.ct μ jt u) jt (ind_ct μ _ _ _) hu Y) hl.le
  --> a : l * ((ip (nu μ N)) (∑ k ∈ t, sl2 j k Y * ((ct μ k) u) (((ct μ j) u) Ψ))) (∑ k ∈ t, sl2 j k Y * ((ct μ k) u) (((ct μ j) u) Ψ)) ≤ l * ((av (μ.prod μ)) (Y * Y) * ((ip (nu μ N)) (((ct μ j) u) Ψ)) (((ct μ j) u) Ψ))
  have b := ip_cs (nu μ N) (∑ k ∈ t, sl2 j k Y * ct μ k u (ct μ j u Ψ)) (Rs μ Ψ n d α g j) hl
  --> b : -(l * ((ip (nu μ N)) (∑ k ∈ t, sl2 j k Y * ((ct μ k) u) (((ct μ j) u) Ψ))) (∑ k ∈ t, sl2 j k Y * ((ct μ k) u) (((ct μ j) u) Ψ)) + ((ip (nu μ N)) (Rs μ Ψ n d α g j)) (Rs μ Ψ n d α g j) / l) ≤ 2 * ((ip (nu μ N)) (∑ k ∈ t, sl2 j k Y * ((ct μ k) u) (((ct μ j) u) Ψ))) (Rs μ Ψ n d α g j)
  rw [sub_sub, sub_eq_add_neg]
  refine le_trans (add_le_add le_rfl (le_trans (by linarith) b)) ?_
  --> ⊢ … + 2 * ((ip (nu μ N)) (∑ k ∈ t, sl2 j k Y * ((ct μ k) u) (((ct μ j) u) Ψ))) (Rs μ Ψ n d α g j) ≤ …
  rw [LinearMap.map_sum₂, sum_comm, mul_sum, mul_sum, mul_sum, ← sum_sub_distrib, ← sum_add_distrib]
  --> ⊢ ∑ x ∈ t, (((2 * ∑ x_1 ∈ range n, if j = x then 0 else ((ip (nu μ N)) (((ct μ j) (2 • α x_1 - ∑ q ∈ range n, ((ip μ) (g q)) (α x_1) • α q)) (((ct μ x) (ζ x_1)) Ψ))) (((ct μ j) u) (((ct μ x) u) Ψ))) - (av (μ.prod μ)) (w * p * p) * if j = x then 0 else ((ip (nu μ N)) (((ct μ j) u) (((ct μ x) u) Ψ))) (((ct μ j) u) (((ct μ x) u) Ψ))) + 2 * ((ip (nu μ N)) (sl2 j x Y * ((ct μ x) u) (((ct μ j) u) Ψ))) (Rs μ Ψ n d α g j)) ≤ …
  refine sum_le_sum fun k hk => ?_
  --> k : Fin N;  hk : k ∈ t  ⊢ (long)
  clear a b P
  have ne : j ≠ k := fun e => jt (e ▸ hk)
  simp only [if_neg ne]
  --> ⊢ 2 * ∑ x ∈ range n, ((ip (nu μ N)) (((ct μ j) (2 • α x - ∑ q ∈ range n, ((ip μ) (g q)) (α x) • α q)) (((ct μ k) (ζ x)) Ψ))) (((ct μ j) u) (((ct μ k) u) Ψ)) - (av (μ.prod μ)) (w * p * p) * ((ip (nu μ N)) (((ct μ j) u) (((ct μ k) u) Ψ))) (((ct μ j) u) (((ct μ k) u) Ψ)) + 2 * ((ip (nu μ N)) (sl2 j k Y * ((ct μ k) u) (((ct μ j) u) Ψ))) (Rs μ Ψ n d α g j) ≤ (av (nu μ N)) (sl2 j k w * (Ψ * Ψ))
  rw [← ct_comm μ ne]
  --> ⊢ … + 2 * ((ip (nu μ N)) (sl2 j k Y * ((ct μ j) u) (((ct μ k) u) Ψ))) (Rs μ Ψ n d α g j) ≤ (av (nu μ N)) (sl2 j k w * (Ψ * Ψ))
  set β := ct μ j u (ct μ k u Ψ)
  --> ⊢ 2 * ∑ x ∈ range n, … β - (av (μ.prod μ)) (w * p * p) * ((ip (nu μ N)) β) β + 2 * ((ip (nu μ N)) (sl2 j k Y * β)) (Rs μ Ψ n d α g j) ≤ (av (nu μ N)) (sl2 j k w * (Ψ * Ψ))
  have bj : Ind j β := ind_ct μ _ _ _
  have bk : Ind k β := ind_ct2 μ ne _ _ _
  have B : ∀ a z, ip (nu μ N) (ct μ j a (ct μ k z Ψ)) β = av (nu μ N) (β * sl k z * ct μ j a Ψ) := fun a z => by
    --> a z : X →ᵇ ℝ
    --> ⊢ ((ip (nu μ N)) (((ct μ j) a) (((ct μ k) z) Ψ))) β = (av (nu μ N)) (β * (sl k) z * ((ct μ j) a) Ψ)
    rw [ip_comm, ct_comm μ ne, ip_def, av_ct μ bk, mul_assoc]
  set R := Ψ - ∑ r ∈ range n, ct μ j (α r) Ψ * sl j (g r) with hR
  have sq : 0 ≤ av (nu μ N) (sl2 j k w * (Ψ * Ψ) - (β * sl2 j k (w * p) * Ψ + β * sl2 j k (w * p) * Ψ) + sl2 j k (w * p * p) * (β * β)) :=
    integral_nonneg fun x => by
      --> x : Fin N → X
      --> ⊢ 0 x ≤ (sl2 j k w * (Ψ * Ψ) - (β * sl2 j k (w * p) * Ψ + β * sl2 j k (w * p) * Ψ) + sl2 j k (w * p * p) * (β * β)) x
      simp; /-> ⊢ 0 ≤ w (x j, x k) * (Ψ x * Ψ x) - (β x * (w (x j, x k) * p (x j, x k)) * Ψ x + β x * (w (x j, x k) * p (x j, x k)) * Ψ x) + w (x j, x k) * p (x j, x k) * p (x j, x k) * (β x * β x) -/ nlinarith [mul_nonneg (hw (x j, x k)) (sq_nonneg (Ψ x - p (x j, x k) * β x))]
  have J : av (nu μ N) (sl2 j k (w * p * p) * (β * β)) = av (μ.prod μ) (w * p * p) * ip (nu μ N) β β :=
    int_pair μ ne ((w * p * p).integrable _) (bj.mul bj) (bk.mul bk)
  have hY' : sl2 j k (w * p) = sl j d * sl2 j k Y + ∑ r ∈ range n, sl j (α r) * sl k (ζ r) := by ext x; /-> x : Fin N → X  ⊢ (sl2 j k (w * p)) x = ((sl j) d * sl2 j k Y + ∑ r ∈ range n, (sl j) (α r) * (sl k) (ζ r)) x -/ simp [hY]
  have E : β * sl2 j k (w * p) * Ψ = sl2 j k Y * β * Rs μ Ψ n d α g j
      + ∑ r ∈ range n, (β * sl k (ζ r) * (sl j (α r) * R) + β * ct μ j (α r) Ψ * (sl j (g r) * sl2 j k (w * p))) := by
    have : ∑ r ∈ range n, (β * sl k (ζ r) * (sl j (α r) * R) + β * ct μ j (α r) Ψ * (sl j (g r) * sl2 j k (w * p)))
        = β * R * ∑ r ∈ range n, sl j (α r) * sl k (ζ r) + β * sl2 j k (w * p) * ∑ r ∈ range n, ct μ j (α r) Ψ * sl j (g r) := by
      rw [mul_sum, mul_sum, ← sum_add_distrib]; /-> ⊢ … = ∑ x ∈ range n, (β * R * ((sl j) (α x) * (sl k) (ζ x)) + β * sl2 j k (w * p) * (((ct μ j) (α x)) Ψ * (sl j) (g x))) -/ exact rsum fun _ _ => by ring
    rw [this, hY', Rs, hR]; /-> ⊢ β * ((sl j) d * sl2 j k Y + ∑ r ∈ range n, (sl j) (α r) * (sl k) (ζ r)) * Ψ = sl2 j k Y * β * ((sl j) d * (Ψ - ∑ r ∈ range n, ((ct μ j) (α r)) Ψ * (sl j) (g r))) + (β * (Ψ - ∑ r ∈ range n, ((ct μ j) (α r)) Ψ * (sl j) (g r)) * ∑ r ∈ range n, (sl j) (α r) * (sl k) (ζ r) + β * ((sl j) d * sl2 j k Y + ∑ r ∈ range n, (sl j) (α r) * (sl k) (ζ r)) * ∑ r ∈ range n, ((ct μ j) (α r)) Ψ * (sl j) (g r)) -/ ring
  have F : ∀ r, av (nu μ N) (β * sl k (ζ r) * (sl j (α r) * R) + β * ct μ j (α r) Ψ * (sl j (g r) * sl2 j k (w * p)))
      = ip (nu μ N) (ct μ j ((2 : ℝ) • α r - ∑ q ∈ range n, ip μ (g q) (α r) • α q) (ct μ k (ζ r) Ψ)) β := fun r => by
    --> r : ℕ
    --> ⊢ (av (nu μ N)) (β * (sl k) (ζ r) * ((sl j) (α r) * R) + β * ((ct μ j) (α r)) Ψ * ((sl j) (g r) * sl2 j k (w * p))) = ((ip (nu μ N)) (((ct μ j) (2 • α r - ∑ q ∈ range n, ((ip μ) (g q)) (α r) • α q)) (((ct μ k) (ζ r)) Ψ))) β
    have z : ct μ j (g r) (sl2 j k (w * p)) = sl k (ζ r) := by ext x; /-> x : Fin N → X  ⊢ (((ct μ j) (g r)) (sl2 j k (w * p))) x = ((sl k) (ζ r)) x -/ simp [ct_apply, ne.symm, hζ]
    have c : ∀ q, ct μ j (α r) (ct μ j (α q) Ψ * sl j (g q)) = ip μ (g q) (α r) • ct μ j (α q) Ψ := fun q => by
      --> q : ℕ
      --> ⊢ ((ct μ j) (α r)) (((ct μ j) (α q)) Ψ * (sl j) (g q)) = ((ip μ) (g q)) (α r) • ((ct μ j) (α q)) Ψ
      rw [ct_mul μ (ind_ct μ _ _ _), ct_def μ j (α r), ← sl_mul, Ex_sl, ip_comm, ip_def]; /-> ⊢ ((ct μ j) (α q)) Ψ * (av μ) (α r * g q) • 1 = (av μ) (α r * g q) • ((ct μ j) (α q)) Ψ -/ simp
    rw [B, map_add, ← av_ct μ (bj.mul (ind_sl ne.symm _)), ← av_ct μ (bj.mul (ind_ct μ _ _ _)), z, ← map_add]
    --> ⊢ (av (nu μ N)) (β * (sl k) (ζ r) * ((ct μ j) (α r)) R + β * ((ct μ j) (α r)) Ψ * (sl k) (ζ r)) = (av (nu μ N)) (β * (sl k) (ζ r) * … Ψ)
    congr 1
    --> ⊢ … + … = β * (sl k) (ζ r) * …
    simp only [hR, map_sub, map_sum, c, map_smul, LinearMap.sub_apply, LinearMap.sum_apply, LinearMap.smul_apply, two_smul, map_add, LinearMap.add_apply]
    --> ⊢ β * (sl k) (ζ r) * (((ct μ j) (α r)) Ψ - ∑ x ∈ range n, ((ip μ) (g x)) (α r) • ((ct μ j) (α x)) Ψ) + … = β * (sl k) (ζ r) * (((ct μ j) (α r)) Ψ + ((ct μ j) (α r)) Ψ - ∑ x ∈ range n, ((ip μ) (g x)) (α r) • ((ct μ j) (α x)) Ψ)
    ring
  rw [map_add, map_sub, map_add, J, E, map_add, map_sum] at sq
  simp only [F] at sq
  rw [ip_def _ (sl2 j k Y * β)]
  --> ⊢ … + 2 * (av (nu μ N)) (sl2 j k Y * β * Rs μ Ψ n d α g j) ≤ (av (nu μ N)) (sl2 j k w * (Ψ * Ψ))
  linarith

lemma core2 {s t} (hs : Anti Ψ s) (ht : Anti Ψ t) (st : s ∩ t = ∅) (h1 : ip (nu μ N) Ψ Ψ = 1) {u} (hu : ip μ u u = 1)
    (n : ℕ) (e ζ : ℕ → X →ᵇ ℝ) (a z lam : ℕ → ℝ) (hl : ∀ k, 0 < lam k) {m : ℝ} (hm : 0 < m)
    (he : e n = ∑ r ∈ range n, z r • e r) (δ) (hδ : δ = ∑ r ∈ range n, a r • ζ r - e (n + 1)) {J : ℝ}
    (hJ : 0 ≤ 2 * ∑ r ∈ range n, a r * z r - J) :
    (2 * ∑ r ∈ range n, a r * z r - J) * (1 - 3 / 2 * (2 - gam μ Ψ s u u - gam μ Ψ t u u))
      + 2 * gam μ Ψ s u (e n) + 2 * gam μ Ψ t u (e (n + 1))
      - ∑ r ∈ range (n + 1), lam r * ip (nu μ N) (Op μ Ψ s u (e r)) (Op μ Ψ s u (e r))
      - lam (n + 1) * ip (nu μ N) (Op μ Ψ t u (e (n + 1))) (Op μ Ψ t u (e (n + 1)))
      - (1 - gam μ Ψ t u u) / lam n - (1 - gam μ Ψ s u u) / lam (n + 1)
      - ∑ r ∈ range n, ip μ (ζ r) (ζ r) / lam r - (m + ip μ δ δ / m)
    ≤ 2 * ∑ r ∈ range n, ip (nu μ N) (Op μ Ψ s u (e r + a r • u)) (Op μ Ψ t (ζ r + z r • u) u)
      - J * ip (nu μ N) (Op μ Ψ s u u) (Op μ Ψ t u u) := by
  have ps := pauli μ hs u
  --> ps : ((gam μ Ψ s) u) u ≤ ((ip μ) u) u * ((ip (nu μ N)) Ψ) Ψ
  have pt := pauli μ ht u
  --> pt : ((gam μ Ψ t) u) u ≤ ((ip μ) u) u * ((ip (nu μ N)) Ψ) Ψ
  rw [hu, h1, one_mul] at ps pt
  --> ps : ((gam μ Ψ s) u) u ≤ 1;  pt : ((gam μ Ψ t) u) u ≤ 1
  have cs : ∀ F v l, 0 < l → -(l * ip (nu μ N) F F + ip μ v v / l) ≤ 2 * ip (nu μ N) F (Op μ Ψ t v u) := fun F v l h => by
    --> F : (Fin N → X) →ᵇ ℝ;  v : X →ᵇ ℝ;  l : ℝ;  h : 0 < l
    --> ⊢ -(l * ((ip (nu μ N)) F) F + ((ip μ) v) v / l) ≤ 2 * ((ip (nu μ N)) F) (((Op μ Ψ t) v) u)
    have := div_le_div_of_nonneg_right ((Op_part μ ht v u).trans (mul_le_of_le_one_right (ip_nn _ _) pt)) h.le
    --> this : ((ip (nu μ N)) (((Op μ Ψ t) v) u)) (((Op μ Ψ t) v) u) / l ≤ ((ip μ) v) v / l
    linarith [ip_cs (nu μ N) F (Op μ Ψ t v u) h]
  have nn : ∀ s, Anti Ψ s → ip (nu μ N) (Op μ Ψ s u u) (Op μ Ψ s u u) = gam μ Ψ s u u := fun s h => by
    --> hs : Anti Ψ s✝;  st : s✝ ∩ t = ∅;  ps : ((gam μ Ψ s✝) u) u ≤ 1;  h : Anti Ψ s
    --> ⊢ ((ip (nu μ N)) (((Op μ Ψ s) u) u)) (((Op μ Ψ s) u) u) = ((gam μ Ψ s) u) u
    rw [ip_Op, DD_zero μ h, hu, inter_self]; /-> ⊢ 1 * ((gam μ Ψ s) u) u + 0 = ((gam μ Ψ s) u) u -/ ring
  have c1 := rle (n := n) fun r _ => cs (Op μ Ψ s u (e r)) (ζ r) _ (hl r)
  --> c1 : ∑ i ∈ range n, -(lam i * ((ip (nu μ N)) (((Op μ Ψ s) u) (e i))) (((Op μ Ψ s) u) (e i)) + ((ip μ) (ζ i)) (ζ i) / lam i) ≤ ∑ i ∈ range n, 2 * ((ip (nu μ N)) (((Op μ Ψ s) u) (e i))) (((Op μ Ψ t) (ζ i)) u)
  have c2 := cs (Op μ Ψ s u u) δ m hm
  --> c2 : -(m * ((ip (nu μ N)) (((Op μ Ψ s) u) u)) (((Op μ Ψ s) u) u) + ((ip μ) δ) δ / m) ≤ 2 * ((ip (nu μ N)) (((Op μ Ψ s) u) u)) (((Op μ Ψ t) δ) u)
  have c3 := ip_cs (nu μ N) (Op μ Ψ s u (e n)) (Op μ Ψ t u u - Ψ) (hl n)
  --> c3 : -(lam n * ((ip (nu μ N)) (((Op μ Ψ s) u) (e n))) (((Op μ Ψ s) u) (e n)) + ((ip (nu μ N)) (((Op μ Ψ t) u) u - Ψ)) (((Op μ Ψ t) u) u - Ψ) / lam n) ≤ 2 * ((ip (nu μ N)) (((Op μ Ψ s) u) (e n))) (((Op μ Ψ t) u) u - Ψ)
  have c4 := ip_cs (nu μ N) (Op μ Ψ t u (e (n + 1))) (Op μ Ψ s u u - Ψ) (hl (n + 1))
  --> c4 : -(lam (n + 1) * ((ip (nu μ N)) (((Op μ Ψ t) u) (e (n + 1)))) (((Op μ Ψ t) u) (e (n + 1))) + ((ip (nu μ N)) (((Op μ Ψ s) u) u - Ψ)) (((Op μ Ψ s) u) u - Ψ) / lam (n + 1)) ≤ 2 * ((ip (nu μ N)) (((Op μ Ψ t) u) (e (n + 1)))) (((Op μ Ψ s) u) u - Ψ)
  have c5 := mul_nonneg hJ (ip_nn (nu μ N) (Op μ Ψ s u u - Ψ + (Op μ Ψ t u u - Ψ)))
  --> c5 : 0 ≤ (2 * ∑ r ∈ range n, a r * z r - J) * ((ip (nu μ N)) (((Op μ Ψ s) u) u - Ψ + (((Op μ Ψ t) u) u - Ψ))) (((Op μ Ψ s) u) u - Ψ + (((Op μ Ψ t) u) u - Ψ))
  have x : ip (nu μ N) (Op μ Ψ t u (e (n + 1))) (Op μ Ψ s u u) = ip (nu μ N) (Op μ Ψ s u u) (Op μ Ψ t (e (n + 1)) u) := by
    rw [ip_Op, ip_Op, inter_comm, st, DD_swap]; /-> ⊢ ((ip μ) u) u * ((gam μ Ψ ∅) (e (n + 1))) u + DD μ Ψ s t u u (e (n + 1)) u = ((ip μ) u) (e (n + 1)) * ((gam μ Ψ ∅) u) u + DD μ Ψ s t u u (e (n + 1)) u -/ simp [gam_eq]
  simp only [map_sub, map_add, LinearMap.sub_apply, LinearMap.add_apply, ip_comm _ (Op μ Ψ _ _ _) Ψ, ← gam_def, h1, nn s hs, nn t ht, x,
    ip_comm _ (Op μ Ψ t u u) (Op μ Ψ s u u)] at c2 c3 c4 c5
  --> c2 : -(m * ((gam μ Ψ s) u) u + ((ip μ) δ) δ / m) ≤ 2 * ((ip (nu μ N)) (((Op μ Ψ s) u) u)) (((Op μ Ψ t) δ) u)
  --> c3 : -(… + (((gam μ Ψ t) u) u - ((gam μ Ψ t) u) u - (((gam μ Ψ t) u) u - 1)) / lam n) ≤ 2 * (… (((Op μ Ψ t) u) u) - ((gam μ Ψ s) u) (e n))
  --> c4 : -(… + (((gam μ Ψ s) u) u - ((gam μ Ψ s) u) u - (((gam μ Ψ s) u) u - 1)) / lam (n + 1)) ≤ 2 * (((ip (nu μ N)) (((Op μ Ψ s) u) u)) (((Op μ Ψ t) (e (n + 1))) u) - ((gam μ Ψ t) u) (e (n + 1)))
  --> c5 : 0 ≤ (2 * ∑ r ∈ range n, a r * z r - J) * (((gam μ Ψ s) u) u - ((gam μ Ψ s) u) u + (((ip (nu μ N)) (((Op μ Ψ s) u) u)) (((Op μ Ψ t) u) u) - ((gam μ Ψ s) u) u) - (((gam μ Ψ s) u) u - 1 + (((gam μ Ψ t) u) u - 1)) + (((ip (nu μ N)) (((Op μ Ψ s) u) u)) (((Op μ Ψ t) u) u) - ((gam μ Ψ t) u) u + (((gam μ Ψ t) u) u - ((gam μ Ψ t) u) u) - (((gam μ Ψ s) u) u - 1 + (((gam μ Ψ t) u) u - 1))))
  have E : ∑ r ∈ range n, ip (nu μ N) (Op μ Ψ s u (e r + a r • u)) (Op μ Ψ t (ζ r + z r • u) u)
      = ∑ r ∈ range n, ip (nu μ N) (Op μ Ψ s u (e r)) (Op μ Ψ t (ζ r) u) + ip (nu μ N) (Op μ Ψ s u (e n)) (Op μ Ψ t u u)
      + ip (nu μ N) (Op μ Ψ s u u) (Op μ Ψ t (δ + e (n + 1)) u) + (∑ r ∈ range n, a r * z r) * ip (nu μ N) (Op μ Ψ s u u) (Op μ Ψ t u u) := by
    rw [hδ, sub_add_cancel, he]
    --> ⊢ … = … + ((ip (nu μ N)) (((Op μ Ψ s) u) (∑ r ∈ range n, z r • e r))) (((Op μ Ψ t) u) u) + ((ip (nu μ N)) (((Op μ Ψ s) u) u)) (((Op μ Ψ t) (∑ r ∈ range n, a r • ζ r)) u) + …
    simp only [map_sum, LinearMap.sum_apply, sum_mul, ← sum_add_distrib]
    --> ⊢ … = ∑ x ∈ range n, (((ip (nu μ N)) (((Op μ Ψ s) u) (e x))) (((Op μ Ψ t) (ζ x)) u) + ((ip (nu μ N)) (((Op μ Ψ s) u) (z x • e x))) (((Op μ Ψ t) u) u) + ((ip (nu μ N)) (((Op μ Ψ s) u) u)) (((Op μ Ψ t) (a x • ζ x)) u) + a x * z x * …)
    refine rsum fun r _ => ?_
    --> r : ℕ;  x✝ : r < n
    --> ⊢ … = ((ip (nu μ N)) (((Op μ Ψ s) u) (e r))) (((Op μ Ψ t) (ζ r)) u) + ((ip (nu μ N)) (((Op μ Ψ s) u) (z r • e r))) (((Op μ Ψ t) u) u) + ((ip (nu μ N)) (((Op μ Ψ s) u) u)) (((Op μ Ψ t) (a r • ζ r)) u) + a r * z r * …
    simp only [map_add, map_smul, LinearMap.add_apply, LinearMap.smul_apply, smul_eq_mul]; /-> ⊢ … + a r * ((ip (nu μ N)) (((Op μ Ψ s) u) u)) (((Op μ Ψ t) (ζ r)) u) + z r * (((ip (nu μ N)) (((Op μ Ψ s) u) (e r))) (((Op μ Ψ t) u) u) + a r * …) = ((ip (nu μ N)) (((Op μ Ψ s) u) (e r))) (((Op μ Ψ t) (ζ r)) u) + z r * ((ip (nu μ N)) (((Op μ Ψ s) u) (e r))) (((Op μ Ψ t) u) u) + a r * ((ip (nu μ N)) (((Op μ Ψ s) u) u)) (((Op μ Ψ t) (ζ r)) u) + a r * z r * ((ip (nu μ N)) (((Op μ Ψ s) u) u)) (((Op μ Ψ t) u) u) -/ ring
  rw [E, map_add, LinearMap.add_apply, map_add, sum_range_succ]
  rw [sum_neg_distrib, sum_add_distrib, ← mul_sum] at c1
  --> c1 : -(∑ x ∈ range n, lam x * ((ip (nu μ N)) (((Op μ Ψ s) u) (e x))) (((Op μ Ψ s) u) (e x)) + ∑ x ∈ range n, ((ip μ) (ζ x)) (ζ x) / lam x) ≤ 2 * ∑ i ∈ range n, …
  --> ⊢ (long)
  have := mul_le_mul_of_nonneg_left ps hm.le
  --> this : m * ((gam μ Ψ s) u) u ≤ m * 1  ⊢ (long)
  simp only [sub_self, zero_sub, neg_sub] at c3 c4
  --> c3 : -(… + (1 - ((gam μ Ψ t) u) u) / lam n) ≤ …
  --> c4 : -(… + (1 - ((gam μ Ψ s) u) u) / lam (n + 1)) ≤ …  ⊢ (long)
  linarith

lemma core3 {s} (hs : Anti Ψ s) (h1 : ip (nu μ N) Ψ Ψ = 1) {u} (hu : ip μ u u = 1) (e p : X →ᵇ ℝ) {t : ℝ} (ht : 0 < t) :
    ip (nu μ N) (Op μ Ψ s u e) (Op μ Ψ s u e) ≤ (1 + t) * gam μ Ψ s (e - (p - ip μ p u • u)) (e - (p - ip μ p u • u))
      + (1 + 1 / t) * (ip μ p p * (1 - gam μ Ψ s u u)) := by
  have ps := pauli μ hs u
  --> ps : ((gam μ Ψ s) u) u ≤ ((ip μ) u) u * ((ip (nu μ N)) Ψ) Ψ
  rw [hu, h1, one_mul] at ps
  --> ps : ((gam μ Ψ s) u) u ≤ 1
  have b := Op_hole μ hs h1 hu (v := p - ip μ p u • u) (by simp [hu])
  --> b : ((ip (nu μ N)) (((Op μ Ψ s) u) (p - ((ip μ) p) u • u))) (((Op μ Ψ s) u) (p - ((ip μ) p) u • u)) ≤ ((ip μ) (p - ((ip μ) p) u • u)) (p - ((ip μ) p) u • u) * (1 - ((gam μ Ψ s) u) u)
  have n : ip μ (p - ip μ p u • u) (p - ip μ p u • u) ≤ ip μ p p := by
    simp [hu, ip_comm μ u p, mul_self_nonneg]
  generalize p - ip μ p u • u = v at *
  --> v : X →ᵇ ℝ
  --> b : ((ip (nu μ N)) (((Op μ Ψ s) u) v)) (((Op μ Ψ s) u) v) ≤ ((ip μ) v) v * (1 - ((gam μ Ψ s) u) u)
  --> n : ((ip μ) v) v ≤ ((ip μ) p) p  ⊢ … ≤ (1 + t) * ((gam μ Ψ s) (e - v)) (e - v) + …
  have b := mul_le_mul_of_nonneg_left (b.trans (mul_le_mul_of_nonneg_right n (by linarith))) (show 0 ≤ 1 + 1 / t by positivity)
  --> b : (1 + 1 / t) * … ≤ (1 + 1 / t) * (((ip μ) p) p * (1 - ((gam μ Ψ s) u) u))
  have a := mul_le_mul_of_nonneg_left (Op_part μ hs u (e - v)) (show 0 ≤ 1 + t by positivity)
  --> a : (1 + t) * ((ip (nu μ N)) (((Op μ Ψ s) u) (e - v))) (((Op μ Ψ s) u) (e - v)) ≤ (1 + t) * (((ip μ) u) u * ((gam μ Ψ s) (e - v)) (e - v))
  have c := ip_cs (nu μ N) (Op μ Ψ s u (e - v)) (-Op μ Ψ s u v) ht
  --> c : -(t * ((ip (nu μ N)) (((Op μ Ψ s) u) (e - v))) (((Op μ Ψ s) u) (e - v)) + ((ip (nu μ N)) (-((Op μ Ψ s) u) v)) (-((Op μ Ψ s) u) v) / t) ≤ 2 * ((ip (nu μ N)) (((Op μ Ψ s) u) (e - v))) (-((Op μ Ψ s) u) v)
  conv_lhs => rw [← sub_add_cancel e v]
  --> ⊢ ((ip (nu μ N)) (((Op μ Ψ s) u) (e - v + v))) (((Op μ Ψ s) u) (e - v + v)) ≤ …
  generalize e - v = q at *
  --> q : X →ᵇ ℝ
  --> a : (1 + t) * ((ip (nu μ N)) (((Op μ Ψ s) u) q)) (((Op μ Ψ s) u) q) ≤ (1 + t) * (((ip μ) u) u * ((gam μ Ψ s) q) q)
  --> c : -(t * ((ip (nu μ N)) (((Op μ Ψ s) u) q)) (((Op μ Ψ s) u) q) + …) ≤ 2 * ((ip (nu μ N)) (((Op μ Ψ s) u) q)) (-((Op μ Ψ s) u) v)
  --> ⊢ ((ip (nu μ N)) (((Op μ Ψ s) u) (q + v))) (((Op μ Ψ s) u) (q + v)) ≤ (1 + t) * ((gam μ Ψ s) q) q + …
  simp only [map_add, LinearMap.add_apply, map_neg, LinearMap.neg_apply, hu, ip_comm _ (Op μ Ψ s u v) (Op μ Ψ s u q), div_eq_mul_inv] at *
  --> hu : True;  b : (1 + 1 * t⁻¹) * … ≤ (1 + 1 * t⁻¹) * …
  --> a : (1 + t) * ((ip (nu μ N)) (((Op μ Ψ s) u) q)) (((Op μ Ψ s) u) q) ≤ (1 + t) * (1 * ((gam μ Ψ s) q) q)
  --> c : -(… + - -((ip (nu μ N)) (((Op μ Ψ s) u) v)) (((Op μ Ψ s) u) v) * t⁻¹) ≤ 2 * -((ip (nu μ N)) (((Op μ Ψ s) u) q)) (((Op μ Ψ s) u) v)
  --> ⊢ ((ip (nu μ N)) (((Op μ Ψ s) u) q)) (((Op μ Ψ s) u) q) + ((ip (nu μ N)) (((Op μ Ψ s) u) q)) (((Op μ Ψ s) u) v) + (((ip (nu μ N)) (((Op μ Ψ s) u) q)) (((Op μ Ψ s) u) v) + ((ip (nu μ N)) (((Op μ Ψ s) u) v)) (((Op μ Ψ s) u) v)) ≤ (1 + t) * ((gam μ Ψ s) q) q + (1 + 1 * t⁻¹) * …
  linarith

end rpa
end QC
end
end

section
open MeasureTheory Finset BoundedContinuousFunction Function
noncomputable section
namespace QC
section rpa
variable {X : Type} [MetricSpace X] [SecondCountableTopology X] [MeasurableSpace X] [BorelSpace X]
  (μ : Measure X) [IsProbabilityMeasure μ] {N : ℕ} {Ψ : (Fin N → X) →ᵇ ℝ}

lemma Op_adj (s u) (A B : (Fin N → X) →ᵇ ℝ) : ip (nu μ N) A (Op μ B s u u) = ip (nu μ N) B (Op μ A s u u) := by
  have e : ∀ j (A B : (Fin N → X) →ᵇ ℝ), ip (nu μ N) A (sl j u * ct μ j u B) = ip (nu μ N) (ct μ j u B) (ct μ j u A) := fun j A B => by
    --> j : Fin N
    --> ⊢ ((ip (nu μ N)) A) ((sl j) u * ((ct μ j) u) B) = ((ip (nu μ N)) (((ct μ j) u) B)) (((ct μ j) u) A)
    rw [ip_def, ip_def, av_ct μ (ind_ct μ _ _ _)]; congr 1; /-> ⊢ A * ((sl j) u * ((ct μ j) u) B) = ((ct μ j) u) B * ((sl j) u * A) -/ ring
  simp only [Op_def, map_sum, e]; /-> ⊢ ∑ x ∈ s, ((ip (nu μ N)) (((ct μ x) u) B)) (((ct μ x) u) A) = ∑ x ∈ s, ((ip (nu μ N)) (((ct μ x) u) A)) (((ct μ x) u) B) -/ exact sum_congr rfl fun _ _ => ip_comm _ _ _
lemma Anti.Op' {s t} (h : Anti Ψ s) (st : s ∩ t = ∅) (u) : Anti (Ψ - QC.Op μ Ψ t u u) s := fun j hj k hk e x => by
  --> ⊢ (Ψ - ((QC.Op μ Ψ t) u) u) (x ∘ ⇑(Equiv.swap j k)) = -(Ψ - ((QC.Op μ Ψ t) u) u) x
  simp only [BoundedContinuousFunction.sub_apply, h j hj k hk e, Op_def, BoundedContinuousFunction.sum_apply]
  --> ⊢ -Ψ x - ∑ i ∈ t, ((sl i) u * ((QC.ct μ i) u) Ψ) (x ∘ ⇑(Equiv.swap j k)) = -(Ψ x - ∑ i ∈ t, ((sl i) u * ((QC.ct μ i) u) Ψ) x)
  rw [neg_sub', ← sum_neg_distrib]
  --> ⊢ … = -Ψ x - ∑ x_1 ∈ t, -((sl x_1) u * ((QC.ct μ x_1) u) Ψ) x
  congr 1
  --> ⊢ ∑ i ∈ t, ((sl i) u * ((QC.ct μ i) u) Ψ) (x ∘ ⇑(Equiv.swap j k)) = ∑ x_1 ∈ t, -((sl x_1) u * ((QC.ct μ x_1) u) Ψ) x
  refine sum_congr rfl fun i hi => ?_
  --> i : Fin N;  hi : i ∈ t
  --> ⊢ ((sl i) u * ((QC.ct μ i) u) Ψ) (x ∘ ⇑(Equiv.swap j k)) = -((sl i) u * ((QC.ct μ i) u) Ψ) x
  have n : i ∉ s := fun h => by simpa [st] using mem_inter.2 ⟨h, hi⟩
  simp [h.ct μ n u j hj k hk e, Equiv.swap_apply_of_ne_of_ne (fun e : i = j => n (e ▸ hj)) (fun e : i = k => n (e ▸ hk))]
lemma hole_nn {s t} (hs : Anti Ψ s) (ht : Anti Ψ t) (st : s ∩ t = ∅) {u} (hu : ip μ u u = 1) :
    0 ≤ ip (nu μ N) (Ψ - Op μ Ψ s u u) (Ψ - Op μ Ψ t u u) := by
  have a := hs.Op' μ st u
  --> a : Anti (Ψ - ((Op μ Ψ t) u) u) s
  have b := pauli μ (ht.Op' μ (inter_comm s t ▸ st) u) u
  --> b : ((gam μ (Ψ - ((Op μ Ψ s) u) u) t) u) u ≤ ((ip μ) u) u * ((ip (nu μ N)) (Ψ - ((Op μ Ψ s) u) u)) (Ψ - ((Op μ Ψ s) u) u)
  have c : Ψ - Op μ Ψ t u u - Op μ (Ψ - Op μ Ψ t u u) s u u = Ψ - Op μ Ψ s u u - Op μ (Ψ - Op μ Ψ s u u) t u u := by
    simp only [Op_def, map_sub, map_sum, mul_sub, sum_sub_distrib, mul_sum]
    --> ⊢ Ψ - ∑ j ∈ t, (sl j) u * ((ct μ j) u) Ψ - (∑ x ∈ s, (sl x) u * ((ct μ x) u) Ψ - ∑ x ∈ s, ∑ i ∈ t, (sl x) u * ((ct μ x) u) ((sl i) u * ((ct μ i) u) Ψ)) = Ψ - ∑ j ∈ s, (sl j) u * ((ct μ j) u) Ψ - (∑ x ∈ t, (sl x) u * ((ct μ x) u) Ψ - ∑ x ∈ t, ∑ i ∈ s, (sl x) u * ((ct μ x) u) ((sl i) u * ((ct μ i) u) Ψ))
    rw [sum_comm, sum_congr (s₁ := t) rfl fun k hk => sum_congr (s₁ := s) rfl fun j hj =>
      show sl j u * ct μ j u (sl k u * ct μ k u Ψ) = sl k u * ct μ k u (sl j u * ct μ j u Ψ) by
        have e : j ≠ k := fun e => notMem_empty j (st ▸ mem_inter.2 ⟨hj, e ▸ hk⟩)
        rw [ct_mul μ (ind_sl e u), ct_mul μ (ind_sl e.symm u), ct_comm μ e]; /-> ⊢ (sl j) u * ((sl k) u * ((ct μ k) u) (((ct μ j) u) Ψ)) = (sl k) u * ((sl j) u * ((ct μ k) u) (((ct μ j) u) Ψ)) -/ ring]
    --> ⊢ … - (∑ x ∈ s, (sl x) u * ((ct μ x) u) Ψ - ∑ k ∈ t, ∑ j ∈ s, (sl k) u * ((ct μ k) u) ((sl j) u * ((ct μ j) u) Ψ)) = …
    abel
  have nn : ∀ A, Anti A s → ip (nu μ N) (Op μ A s u u) (Op μ A s u u) = ip (nu μ N) A (Op μ A s u u) := fun A h => by
    --> A : (Fin N → X) →ᵇ ℝ;  h : Anti A s
    --> ⊢ ((ip (nu μ N)) (((Op μ A s) u) u)) (((Op μ A s) u) u) = ((ip (nu μ N)) A) (((Op μ A s) u) u)
    rw [ip_Op, DD_zero μ h, hu, inter_self, gam_def]; /-> ⊢ 1 * ((ip (nu μ N)) A) (((Op μ A s) u) u) + 0 = ((ip (nu μ N)) A) (((Op μ A s) u) u) -/ ring
  rw [hu, one_mul, gam_def, ← sub_nonneg, ← map_sub, ← c] at b
  --> b : 0 ≤ ((ip (nu μ N)) (Ψ - ((Op μ Ψ s) u) u)) (Ψ - ((Op μ Ψ t) u) u - ((Op μ (Ψ - ((Op μ Ψ t) u) u) s) u) u)
  generalize Ψ - Op μ Ψ t u u = Q at *
  --> Q : (Fin N → X) →ᵇ ℝ;  a : Anti Q s
  --> b : 0 ≤ ((ip (nu μ N)) (Ψ - ((Op μ Ψ s) u) u)) (Q - ((Op μ Q s) u) u)
  --> c : Q - ((Op μ Q s) u) u = Ψ - ((Op μ Ψ s) u) u - ((Op μ (Ψ - ((Op μ Ψ s) u) u) t) u) u
  --> ⊢ 0 ≤ ((ip (nu μ N)) (Ψ - ((Op μ Ψ s) u) u)) Q
  have p := nn (Ψ + Q) fun j hj k hk e x => by simp only [BoundedContinuousFunction.add_apply, hs j hj k hk e, a j hj k hk e]; /-> j : Fin N;  hj : j ∈ s;  k : Fin N;  hk : k ∈ s;  e : j ≠ k;  x : Fin N → X  ⊢ -Ψ x + -Q x = -(Ψ x + Q x) -/ ring
  --> p : ((ip (nu μ N)) (((Op μ (Ψ + Q) s) u) u)) (((Op μ (Ψ + Q) s) u) u) = ((ip (nu μ N)) (Ψ + Q)) (((Op μ (Ψ + Q) s) u) u)
  rw [show Op μ (Ψ + Q) s u u = Op μ Ψ s u u + Op μ Q s u u by simp only [Op_def, map_add, mul_add, sum_add_distrib]] at p
  --> p : ((ip (nu μ N)) (((Op μ Ψ s) u) u + ((Op μ Q s) u) u)) (((Op μ Ψ s) u) u + ((Op μ Q s) u) u) = ((ip (nu μ N)) (Ψ + Q)) (((Op μ Ψ s) u) u + ((Op μ Q s) u) u)
  simp only [map_add, map_sub, LinearMap.add_apply, LinearMap.sub_apply] at p b ⊢
  --> p : ((ip (nu μ N)) (((Op μ Ψ s) u) u)) (((Op μ Ψ s) u) u) + ((ip (nu μ N)) (((Op μ Q s) u) u)) (((Op μ Ψ s) u) u) + (((ip (nu μ N)) (((Op μ Ψ s) u) u)) (((Op μ Q s) u) u) + ((ip (nu μ N)) (((Op μ Q s) u) u)) (((Op μ Q s) u) u)) = ((ip (nu μ N)) Ψ) (((Op μ Ψ s) u) u) + ((ip (nu μ N)) Q) (((Op μ Ψ s) u) u) + (((ip (nu μ N)) Ψ) (((Op μ Q s) u) u) + ((ip (nu μ N)) Q) (((Op μ Q s) u) u))
  --> b : 0 ≤ ((ip (nu μ N)) Ψ) Q - ((ip (nu μ N)) (((Op μ Ψ s) u) u)) Q - (((ip (nu μ N)) Ψ) (((Op μ Q s) u) u) - ((ip (nu μ N)) (((Op μ Ψ s) u) u)) (((Op μ Q s) u) u))
  --> ⊢ 0 ≤ ((ip (nu μ N)) Ψ) Q - ((ip (nu μ N)) (((Op μ Ψ s) u) u)) Q
  linarith [nn Ψ hs, nn Q a, Op_adj μ s u Ψ Q, ip_comm (nu μ N) (Op μ Ψ s u u) (Op μ Q s u u)]
lemma Op_flip {s t : Finset (Fin N)} (st : s ∩ t = ∅) (u a b) :
    ip (nu μ N) (Op μ Ψ t u b) (Op μ Ψ s a u) = ip (nu μ N) (Op μ Ψ s u a) (Op μ Ψ t b u) := by
  rw [ip_Op, ip_Op, inter_comm, st, DD_swap]; /-> ⊢ ((ip μ) u) a * ((gam μ Ψ ∅) b) u + DD μ Ψ s t a u b u = ((ip μ) u) b * ((gam μ Ψ ∅) a) u + DD μ Ψ s t a u b u -/ simp [gam_eq]

lemma core2b {s t} (hs : Anti Ψ s) (ht : Anti Ψ t) (st : s ∩ t = ∅) (h1 : ip (nu μ N) Ψ Ψ = 1) {u} (hu : ip μ u u = 1)
    (n : ℕ) (e ζ : ℕ → X →ᵇ ℝ) (a z lam : ℕ → ℝ) (hl : ∀ k, 0 < lam k) {m : ℝ} (hm : 0 < m)
    (he : e n = ∑ r ∈ range n, z r • e r) (δ) (hδ : δ = ∑ r ∈ range n, a r • ζ r - e (n + 1)) {J : ℝ}
    (hJ : 0 ≤ 2 * ∑ r ∈ range n, a r * z r - J) :
    (2 * ∑ r ∈ range n, a r * z r - J) * (1 - (2 - gam μ Ψ s u u - gam μ Ψ t u u))
      + 2 * gam μ Ψ s u (e n) + 2 * gam μ Ψ t u (e (n + 1))
      - lam n * ip (nu μ N) (Op μ Ψ s u (e n)) (Op μ Ψ s u (e n))
      - lam (n + 1) * ip (nu μ N) (Op μ Ψ t u (e (n + 1))) (Op μ Ψ t u (e (n + 1)))
      - (1 - gam μ Ψ t u u) / lam n - (1 - gam μ Ψ s u u) / lam (n + 1)
      + 2 * ∑ r ∈ range n, ip (nu μ N) (Op μ Ψ s u (e r)) (Op μ Ψ t (ζ r) u)
      - (m + (2 * (ip μ δ u * ip μ δ u) + 2 * ip μ δ δ * (1 - gam μ Ψ t u u)) / m)
    ≤ 2 * ∑ r ∈ range n, ip (nu μ N) (Op μ Ψ s u (e r + a r • u)) (Op μ Ψ t (ζ r + z r • u) u)
      - J * ip (nu μ N) (Op μ Ψ s u u) (Op μ Ψ t u u) := by
  have ps := pauli μ hs u
  --> ps : ((gam μ Ψ s) u) u ≤ ((ip μ) u) u * ((ip (nu μ N)) Ψ) Ψ
  have pt := pauli μ ht u
  --> pt : ((gam μ Ψ t) u) u ≤ ((ip μ) u) u * ((ip (nu μ N)) Ψ) Ψ
  rw [hu, h1, one_mul] at ps pt
  --> ps : ((gam μ Ψ s) u) u ≤ 1;  pt : ((gam μ Ψ t) u) u ≤ 1
  have nn : ∀ s, Anti Ψ s → ip (nu μ N) (Op μ Ψ s u u) (Op μ Ψ s u u) = gam μ Ψ s u u := fun s h => by
    --> hs : Anti Ψ s✝;  st : s✝ ∩ t = ∅;  ps : ((gam μ Ψ s✝) u) u ≤ 1;  h : Anti Ψ s
    --> ⊢ ((ip (nu μ N)) (((Op μ Ψ s) u) u)) (((Op μ Ψ s) u) u) = ((gam μ Ψ s) u) u
    rw [ip_Op, DD_zero μ h, hu, inter_self]; ring
  have c1 : ip (nu μ N) (Op μ Ψ t u δ) (Op μ Ψ t u δ) ≤ 2 * (ip μ δ u * ip μ δ u) + 2 * ip μ δ δ * (1 - gam μ Ψ t u u) := by
    refine (core3 μ ht h1 hu δ δ one_pos).trans ?_
    --> ⊢ (1 + 1) * ((gam μ Ψ t) (δ - (δ - ((ip μ) δ) u • u))) (δ - (δ - ((ip μ) δ) u • u)) + (1 + 1 / 1) * (((ip μ) δ) δ * (1 - ((gam μ Ψ t) u) u)) ≤ …
    simp only [sub_sub_cancel, map_smul, LinearMap.smul_apply, smul_eq_mul]
    --> ⊢ (1 + 1) * (((ip μ) δ) u * (((ip μ) δ) u * ((gam μ Ψ t) u) u)) + … ≤ …
    linarith [mul_le_mul_of_nonneg_left pt (mul_self_nonneg (ip μ δ u))]
  have c1 := div_le_div_of_nonneg_right c1 hm.le
  --> c1 : … / m ≤ (2 * (((ip μ) δ) u * ((ip μ) δ) u) + …) / m
  have c2 := ip_cs (nu μ N) (Op μ Ψ s u u) (Op μ Ψ t u δ) hm
  --> c2 : -(m * ((ip (nu μ N)) (((Op μ Ψ s) u) u)) (((Op μ Ψ s) u) u) + ((ip (nu μ N)) (((Op μ Ψ t) u) δ)) (((Op μ Ψ t) u) δ) / m) ≤ 2 * ((ip (nu μ N)) (((Op μ Ψ s) u) u)) (((Op μ Ψ t) u) δ)
  rw [ip_comm _ (Op μ Ψ s u u) (Op μ Ψ t u δ), Op_flip μ st, nn s hs] at c2
  --> c2 : -(m * ((gam μ Ψ s) u) u + …) ≤ 2 * ((ip (nu μ N)) (((Op μ Ψ s) u) u)) (((Op μ Ψ t) δ) u)
  have c3 := ip_cs (nu μ N) (Op μ Ψ s u (e n)) (Op μ Ψ t u u - Ψ) (hl n)
  --> c3 : -(lam n * ((ip (nu μ N)) (((Op μ Ψ s) u) (e n))) (((Op μ Ψ s) u) (e n)) + ((ip (nu μ N)) (((Op μ Ψ t) u) u - Ψ)) (((Op μ Ψ t) u) u - Ψ) / lam n) ≤ 2 * ((ip (nu μ N)) (((Op μ Ψ s) u) (e n))) (((Op μ Ψ t) u) u - Ψ)
  have c4 := ip_cs (nu μ N) (Op μ Ψ t u (e (n + 1))) (Op μ Ψ s u u - Ψ) (hl (n + 1))
  --> c4 : -(lam (n + 1) * ((ip (nu μ N)) (((Op μ Ψ t) u) (e (n + 1)))) (((Op μ Ψ t) u) (e (n + 1))) + ((ip (nu μ N)) (((Op μ Ψ s) u) u - Ψ)) (((Op μ Ψ s) u) u - Ψ) / lam (n + 1)) ≤ 2 * ((ip (nu μ N)) (((Op μ Ψ t) u) (e (n + 1)))) (((Op μ Ψ s) u) u - Ψ)
  have c5 := mul_nonneg hJ (hole_nn μ hs ht st hu)
  --> c5 : 0 ≤ (2 * ∑ r ∈ range n, a r * z r - J) * ((ip (nu μ N)) (Ψ - ((Op μ Ψ s) u) u)) (Ψ - ((Op μ Ψ t) u) u)
  simp only [map_sub, LinearMap.sub_apply, ip_comm _ (Op μ Ψ _ _ _) Ψ, ← gam_def, h1, nn s hs, nn t ht, Op_flip μ st] at c3 c4 c5
  --> c3 : -(… + (((gam μ Ψ t) u) u - ((gam μ Ψ t) u) u - (((gam μ Ψ t) u) u - 1)) / lam n) ≤ 2 * (… (((Op μ Ψ t) u) u) - ((gam μ Ψ s) u) (e n))
  --> c4 : -(… + (((gam μ Ψ s) u) u - ((gam μ Ψ s) u) u - (((gam μ Ψ s) u) u - 1)) / lam (n + 1)) ≤ 2 * (((ip (nu μ N)) (((Op μ Ψ s) u) u)) (((Op μ Ψ t) (e (n + 1))) u) - ((gam μ Ψ t) u) (e (n + 1)))
  --> c5 : 0 ≤ (2 * ∑ r ∈ range n, a r * z r - J) * (1 - ((gam μ Ψ s) u) u - (((gam μ Ψ t) u) u - ((ip (nu μ N)) (((Op μ Ψ s) u) u)) (((Op μ Ψ t) u) u)))
  have E : ∑ r ∈ range n, ip (nu μ N) (Op μ Ψ s u (e r + a r • u)) (Op μ Ψ t (ζ r + z r • u) u)
      = ∑ r ∈ range n, ip (nu μ N) (Op μ Ψ s u (e r)) (Op μ Ψ t (ζ r) u) + ip (nu μ N) (Op μ Ψ s u (e n)) (Op μ Ψ t u u)
      + ip (nu μ N) (Op μ Ψ s u u) (Op μ Ψ t (δ + e (n + 1)) u) + (∑ r ∈ range n, a r * z r) * ip (nu μ N) (Op μ Ψ s u u) (Op μ Ψ t u u) := by
    rw [hδ, sub_add_cancel, he]
    --> ⊢ … = … + ((ip (nu μ N)) (((Op μ Ψ s) u) (∑ r ∈ range n, z r • e r))) (((Op μ Ψ t) u) u) + ((ip (nu μ N)) (((Op μ Ψ s) u) u)) (((Op μ Ψ t) (∑ r ∈ range n, a r • ζ r)) u) + …
    simp only [map_sum, LinearMap.sum_apply, sum_mul, ← sum_add_distrib]
    --> ⊢ … = ∑ x ∈ range n, (((ip (nu μ N)) (((Op μ Ψ s) u) (e x))) (((Op μ Ψ t) (ζ x)) u) + ((ip (nu μ N)) (((Op μ Ψ s) u) (z x • e x))) (((Op μ Ψ t) u) u) + ((ip (nu μ N)) (((Op μ Ψ s) u) u)) (((Op μ Ψ t) (a x • ζ x)) u) + a x * z x * …)
    refine rsum fun r _ => ?_
    --> r : ℕ;  x✝ : r < n
    --> ⊢ … = ((ip (nu μ N)) (((Op μ Ψ s) u) (e r))) (((Op μ Ψ t) (ζ r)) u) + ((ip (nu μ N)) (((Op μ Ψ s) u) (z r • e r))) (((Op μ Ψ t) u) u) + ((ip (nu μ N)) (((Op μ Ψ s) u) u)) (((Op μ Ψ t) (a r • ζ r)) u) + a r * z r * …
    simp only [map_add, map_smul, LinearMap.add_apply, LinearMap.smul_apply, smul_eq_mul]; ring
  rw [E, map_add, LinearMap.add_apply, map_add]
  --> ⊢ … ≤ 2 * (∑ r ∈ range n, ((ip (nu μ N)) (((Op μ Ψ s) u) (e r))) (((Op μ Ψ t) (ζ r)) u) + ((ip (nu μ N)) (((Op μ Ψ s) u) (e n))) (((Op μ Ψ t) u) u) + (((ip (nu μ N)) (((Op μ Ψ s) u) u)) (((Op μ Ψ t) δ) u) + ((ip (nu μ N)) (((Op μ Ψ s) u) u)) (((Op μ Ψ t) (e (n + 1))) u)) + (∑ r ∈ range n, a r * z r) * …) - J * ((ip (nu μ N)) (((Op μ Ψ s) u) u)) (((Op μ Ψ t) u) u)
  have := mul_le_mul_of_nonneg_left ps hm.le
  --> this : m * ((gam μ Ψ s) u) u ≤ m * 1
  simp only [sub_self, zero_sub, neg_sub] at c3 c4
  --> c3 : -(… + (1 - ((gam μ Ψ t) u) u) / lam n) ≤ …
  --> c4 : -(… + (1 - ((gam μ Ψ s) u) u) / lam (n + 1)) ≤ …
  linarith

lemma core4 {s t} (hs : Anti Ψ s) (ht : Anti Ψ t) (h1 : ip (nu μ N) Ψ Ψ = 1) {u} (hu : ip μ u u = 1) (q p a b : X →ᵇ ℝ) {l m : ℝ} (hl : 0 < l) (hm : 0 < m) :
    -(l * gam μ Ψ s q q + m * ip μ p p * (1 - gam μ Ψ s u u) + (ip μ a a / l + ip μ b b / m))
    ≤ 2 * (ip (nu μ N) (Op μ Ψ s u q) (Op μ Ψ t a u) + ip (nu μ N) (Op μ Ψ s u (p - ip μ p u • u)) (Op μ Ψ t b u)) := by
  have ps := pauli μ hs u
  --> ps : ((gam μ Ψ s) u) u ≤ ((ip μ) u) u * ((ip (nu μ N)) Ψ) Ψ
  have pt := pauli μ ht u
  --> pt : ((gam μ Ψ t) u) u ≤ ((ip μ) u) u * ((ip (nu μ N)) Ψ) Ψ
  rw [hu, h1, one_mul] at ps pt
  --> ps : ((gam μ Ψ s) u) u ≤ 1;  pt : ((gam μ Ψ t) u) u ≤ 1
  have cs : ∀ F v l, 0 < l → -(l * ip (nu μ N) F F + ip μ v v / l) ≤ 2 * ip (nu μ N) F (Op μ Ψ t v u) := fun F v l h => by
    --> hl : 0 < l✝;  F : (Fin N → X) →ᵇ ℝ;  v : X →ᵇ ℝ;  h : 0 < l
    --> ⊢ -(l * ((ip (nu μ N)) F) F + ((ip μ) v) v / l) ≤ 2 * ((ip (nu μ N)) F) (((Op μ Ψ t) v) u)
    have := div_le_div_of_nonneg_right ((Op_part μ ht v u).trans (mul_le_of_le_one_right (ip_nn _ _) pt)) h.le
    --> this : ((ip (nu μ N)) (((Op μ Ψ t) v) u)) (((Op μ Ψ t) v) u) / l ≤ ((ip μ) v) v / l
    linarith [ip_cs (nu μ N) F (Op μ Ψ t v u) h]
  have n : ip μ (p - ip μ p u • u) (p - ip μ p u • u) ≤ ip μ p p := by simp [hu, ip_comm μ u p, mul_self_nonneg]
  have x := mul_le_mul_of_nonneg_left ((Op_hole μ hs h1 hu (v := p - ip μ p u • u) (by simp [hu])).trans (mul_le_mul_of_nonneg_right n (by linarith))) hm.le
  --> x : m * ((ip (nu μ N)) (((Op μ Ψ s) u) (p - ((ip μ) p) u • u))) (((Op μ Ψ s) u) (p - ((ip μ) p) u • u)) ≤ m * (((ip μ) p) p * (1 - ((gam μ Ψ s) u) u))
  have y := mul_le_mul_of_nonneg_left (Op_part μ hs u q) hl.le
  --> y : l * ((ip (nu μ N)) (((Op μ Ψ s) u) q)) (((Op μ Ψ s) u) q) ≤ l * (((ip μ) u) u * ((gam μ Ψ s) q) q)
  rw [hu] at y
  --> y : l * ((ip (nu μ N)) (((Op μ Ψ s) u) q)) (((Op μ Ψ s) u) q) ≤ l * (1 * ((gam μ Ψ s) q) q)
  linarith [cs (Op μ Ψ s u q) a l hl, cs (Op μ Ψ s u (p - ip μ p u • u)) b m hm]

lemma sym_shift {W : Type*} [AddCommGroup W] [Module ℝ W] (B : W →ₗ[ℝ] W →ₗ[ℝ] ℝ) (s : ∀ v w, B v w = B w v) (n : ℕ) (C : ℕ → ℕ → ℝ) (q p ζ : ℕ → W) :
    ∑ r ∈ range n, (B (q r) (ζ r + ∑ k ∈ range n, C k r • p k) + B (p r) (ζ r + ∑ k ∈ range n, (-C r k) • q k)) = ∑ r ∈ range n, B (q r + p r) (ζ r) := by
  simp only [map_add, map_sum, map_smul, LinearMap.add_apply, sum_add_distrib, smul_eq_mul, neg_mul, sum_neg_distrib, s (p _) (q _)]
  --> ⊢ ∑ x ∈ range n, (B (q x)) (ζ x) + ∑ x ∈ range n, ∑ x_1 ∈ range n, C x_1 x * (B (q x)) (p x_1) + (∑ x ∈ range n, (B (p x)) (ζ x) + -∑ x ∈ range n, ∑ x_1 ∈ range n, C x x_1 * (B (q x_1)) (p x)) = ∑ x ∈ range n, (B (q x)) (ζ x) + ∑ x ∈ range n, (B (p x)) (ζ x)
  rw [sum_comm]; /-> ⊢ ∑ x ∈ range n, (B (q x)) (ζ x) + ∑ y ∈ range n, ∑ x ∈ range n, C y x * (B (q x)) (p y) + … = … -/ ring

end rpa
end QC
end
end

section
open MeasureTheory Finset Filter Topology
noncomputable section
namespace QC

def pd (f : Space → ℝ) (k : Fin 3) (x : Space) : ℝ := fderiv ℝ f x (EuclideanSpace.single k 1)
def HD (f : Space → ℝ) (f' : Fin 3 → Space → ℝ) : Prop := Differentiable ℝ f ∧ ∀ k x, pd f k x = f' k x
section
variable {f g : Space → ℝ} {f' g' : Fin 3 → Space → ℝ}
lemma hd_const (c : ℝ) : HD (fun _ => c) fun _ _ => 0 := ⟨differentiable_const c, by simp [pd]⟩
lemma hd_coord (i : Fin 3) (c : ℝ) : HD (fun x => x i - c) fun k _ => if i = k then 1 else 0 := by
  have h : ∀ x : Space, HasFDerivAt (fun x : Space => x i - c) (EuclideanSpace.proj i : Space →L[ℝ] ℝ) x :=
    fun x => (EuclideanSpace.proj i : Space →L[ℝ] ℝ).hasFDerivAt.sub_const c
  exact ⟨fun x => (h x).differentiableAt, fun k x => by simp [pd, (h x).fderiv]⟩
lemma HD.cv (a : HD f f') (e : ∀ x, f x = g x) (e' : ∀ k x, f' k x = g' k x) : HD g g' := by
  rwa [← funext e, ← funext₂ e']
lemma HD.add (a : HD f f') (b : HD g g') : HD (fun x => f x + g x) fun k x => f' k x + g' k x :=
  ⟨a.1.add b.1, fun k x => by simp [← a.2, ← b.2, pd, fderiv_fun_add (a.1 x) (b.1 x)]⟩
lemma HD.mul (a : HD f f') (b : HD g g') : HD (fun x => f x * g x) fun k x => f x * g' k x + g x * f' k x :=
  ⟨a.1.mul b.1, fun k x => by simp [← a.2, ← b.2, pd, fderiv_fun_mul (a.1 x) (b.1 x)]⟩
lemma HD.comp (a : HD f f') {h : ℝ → ℝ} {h' : Space → ℝ} (d : ∀ x, HasDerivAt h (h' x) (f x)) :
    HD (fun x => h (f x)) fun k x => h' x * f' k x := by
  have e : ∀ x, HasFDerivAt (fun x => h (f x)) _ x := fun x => (d x).comp_hasFDerivAt x (a.1 x).hasFDerivAt
  --> e : ∀ (x : Space), HasFDerivAt (fun x => h (f x)) (h' x • fderiv ℝ f x) x
  exact ⟨fun x => (e x).differentiableAt, fun k x => by simp [← a.2, pd, (e x).fderiv]⟩
lemma hd_r2 (z : Space) : HD (fun x => r2 x z) fun k x => 2 * (x k - z k) := by
  have h := fun i => (hd_coord i (z i)).mul (hd_coord i (z i))
  --> h : ∀ (i : Fin 3), HD (fun x => (x.ofLp i - z.ofLp i) * (x.ofLp i - z.ofLp i)) fun k x => ((x.ofLp i - z.ofLp i) * if i = k then 1 else 0) + (x.ofLp i - z.ofLp i) * if i = k then 1 else 0
  exact (((h 0).add (h 1)).add (h 2)).cv (fun x => by unfold r2; ring) fun k x => by fin_cases k <;> simp <;> ring

/-- a function that decays, together with its gradient -/
structure Nice (f : Space → ℝ) (f' : Fin 3 → Space → ℝ) : Prop where
  hd : HD f f'
  d : Dec f
  d' : ∀ k, Dec (f' k)
lemma Nice.add (a : Nice f f') (b : Nice g g') : Nice (fun x => f x + g x) fun k x => f' k x + g' k x :=
  ⟨a.hd.add b.hd, a.d.add b.d, fun k => (a.d' k).add (b.d' k)⟩
lemma Nice.mul (a : Nice f f') (b : Nice g g') : Nice (fun x => f x * g x) fun k x => f x * g' k x + g x * f' k x :=
  ⟨a.hd.mul b.hd, a.d.mul b.d, fun k => (a.d.mul (b.d' k)).add (b.d.mul (a.d' k))⟩
lemma Nice.cmul (a : Nice f f') (c : ℝ) : Nice (fun x => c * f x) fun k x => c * f' k x :=
  ⟨((hd_const c).mul a.hd).cv (fun _ => rfl) (by simp), a.d.cmul c, fun k => (a.d' k).cmul c⟩
lemma Nice.coord (a : Nice f f') (i : Fin 3) (c : ℝ) :
    Nice (fun x => (x i - c) * f x) fun k x => (x i - c) * f' k x + f x * if i = k then 1 else 0 :=
  ⟨(hd_coord i c).mul a.hd, a.d.coord i c, fun k => ((a.d' k).coord i c).add (a.d.mulc _)⟩
lemma Nice.sum (n : ℕ) {F : ℕ → Space → ℝ} {F' : ℕ → Fin 3 → Space → ℝ} (h : ∀ i, Nice (F i) (F' i)) :
    Nice (fun x => ∑ i ∈ range n, F i x) fun k x => ∑ i ∈ range n, F' i k x := by
  induction n with
  --> ⊢ Nice (fun x => ∑ i ∈ range 0, F i x) fun k x => ∑ i ∈ range 0, F' i k x
  | zero => simpa using (h 0).cmul 0
  --> ih : Nice (fun x => ∑ i ∈ range n, F i x) fun k x => ∑ i ∈ range n, F' i k x
  --> ⊢ Nice (fun x => ∑ i ∈ range (n + 1), F i x) fun k x => ∑ i ∈ range (n + 1), F' i k x
  | succ n ih => simp only [sum_range_succ]; /-> ⊢ Nice (fun x => ∑ i ∈ range n, F i x + F n x) fun k x => ∑ i ∈ range n, F' i k x + F' n k x -/ exact ih.add (h n)
def dga (a : ℝ) (z : Space) (k : Fin 3) (x : Space) : ℝ := -2 * a * ((x k - z k) * ga a z x)
lemma nice_ga {a : ℝ} (h : 0 < a) (z) : Nice (ga a z) (dga a z) :=
  ⟨(((hd_const (-a)).mul (hd_r2 z)).comp fun x => Real.hasDerivAt_exp _).cv (fun _ => rfl) (fun k x => by simp only [dga, ga]; /-> ⊢ Real.exp (-a * r2 x z) * (-a * (2 * (x.ofLp k - z.ofLp k)) + r2 x z * 0) = -2 * a * ((x.ofLp k - z.ofLp k) * Real.exp (-a * r2 x z)) -/ ring),
    dec_ga h z, fun k => ((dec_ga h z).coord _ _).cmul _⟩
lemma Nice.ibp (a : Nice f f') (k) : HI volume (f' k) 0 := by
  refine ⟨(a.d' k).int, ?_⟩
  --> ⊢ ∫ (x : Space), f' k x = 0
  have e := a.hd.2 k
  --> e : ∀ (x : Space), pd f k x = f' k x
  unfold pd at e
  --> e : ∀ (x : Space), (fderiv ℝ f x) (EuclideanSpace.single k 1) = f' k x
  have := integral_mul_fderiv_eq_neg_fderiv_mul_of_integrable (μ := volume) (f := fun _ : Space => (1 : ℝ)) (g := f)
    (v := EuclideanSpace.single k 1) (by simp) (by simpa only [e, one_mul] using (a.d' k).int) (by simpa using a.d.int)
    (fun _ _ => differentiableAt_const _) fun x _ => a.hd.1 x
  --> this : ∫ (x : Space), 1 * (fderiv ℝ f x) (EuclideanSpace.single k 1) = -∫ (x : Space), (fderiv ℝ (fun x => 1) x) (EuclideanSpace.single k 1) * f x
  simp only [e] at this
  --> this : ∫ (x : Space), 1 * f' k x = -∫ (x : Space), (fderiv ℝ (fun x => 1) x) (EuclideanSpace.single k 1) * f x
  simpa using this
lemma nice_cs (c : ContDiff ℝ 1 f) (s : HasCompactSupport f) : Nice f (pd f) :=
  ⟨⟨c.differentiable one_ne_zero, fun _ _ => rfl⟩, dec_cs c.continuous s, fun k =>
    dec_cs ((c.continuous_fderiv one_ne_zero).clm_apply continuous_const) (s.fderiv_apply ℝ _)⟩
def kd (f' g' : Fin 3 → Space → ℝ) (x : Space) : ℝ := 1 / 2 * ∑ k, f' k x * g' k x
lemma Nice.kd (a : Nice f f') (b : Nice g g') : Dec (kd f' g') := (Dec.sum fun k _ => (a.d' k).mul (b.d' k)).cmul _
lemma kd_nn (x) : 0 ≤ kd f' f' x := mul_nonneg (by norm_num) (sum_nonneg fun _ _ => mul_self_nonneg _)

lemma hi_kin {a b : ℝ} (ha : 0 < a) (hb : 0 < b) (z w) : HI volume (kd (dga a z) (dga b w))
    (ms (a + b) * ga (a * b / (a + b)) z w * (a * b / (a + b)) * (3 - 2 * (a * b / (a + b)) * r2 z w)) := by
  have h := fun k => (((nice_ga ha z).mul (nice_ga hb w)).coord k ((b * z k + a * w k) / (a + b))).ibp k
  --> h : ∀ (k : Fin 3), HI volume (fun x => (x.ofLp k - (b * z.ofLp k + a * w.ofLp k) / (a + b)) * (ga a z x * dga b w k x + ga b w x * dga a z k x) + ga a z x * ga b w x * if k = k then 1 else 0) 0
  refine ((((hi_ga2 (add_pos ha hb) z w).mulc (3 - 2 * (a * b / (a + b)) * r2 z w)).sub (((h 0).add (h 1)).add (h 2))).cmul
    (a * b / (a + b))).cv (fun x => ?_) (by ring)
  --> x : Space  ⊢ (long)
  simp only [kd, dga, Fin.sum_univ_three, r2, if_true]
  field_simp; ring

lemma Nice.hardy (a : Nice f f') (z : Space) {e : ℝ} (he : 0 < e) :
    Dec (fun x => (r2 x z + e)⁻¹ * (f x * f x)) ∧ ∫ x, (r2 x z + e)⁻¹ * (f x * f x) ≤ 8 * ∫ x, QC.kd f' f' x := by
  have p : ∀ x, 0 < r2 x z + e := fun x => by linarith [r2_nn x z]
  have q := ((hd_r2 z).add (hd_const e)).comp fun x => hasDerivAt_inv (p x).ne'
  --> q : HD (fun x => (r2 x z + e)⁻¹) fun k x => -((r2 x z + e) ^ 2)⁻¹ * (2 * (x.ofLp k - z.ofLp k) + 0)
  have m : ∀ {g}, Dec g → Dec fun x => (r2 x z + e)⁻¹ * g x := fun d => d.bmul q.1.continuous
    ⟨e⁻¹, fun x => by rw [abs_of_pos (inv_pos.2 (p x))]; /-> d : Dec g✝;  x : Space  ⊢ (r2 x z + e)⁻¹ ≤ e⁻¹ -/ exact inv_anti₀ he (by linarith [r2_nn x z])⟩
  have s := a.mul a
  --> s : Nice (fun x => f x * f x) fun k x => f x * f' k x + f x * f' k x
  have n : Nice (fun x => (r2 x z + e)⁻¹ * (f x * f x)) fun k x =>
      (r2 x z + e)⁻¹ * (f x * f' k x + f x * f' k x - 2 * ((x k - z k) * ((r2 x z + e)⁻¹ * (f x * f x)))) :=
    ⟨(q.mul s.hd).cv (fun _ => rfl) fun k x => by rw [← inv_pow]; ring, m s.d, fun k => m ((s.d' k).sub (((m s.d).coord _ _).cmul 2))⟩
  have h := fun k => (n.coord k (z k)).ibp k
  --> h : ∀ (k : Fin 3), HI volume (fun x => (x.ofLp k - z.ofLp k) * ((r2 x z + e)⁻¹ * (f x * f' k x + f x * f' k x - 2 * ((x.ofLp k - z.ofLp k) * ((r2 x z + e)⁻¹ * (f x * f x))))) + (r2 x z + e)⁻¹ * (f x * f x) * if k = k then 1 else 0) 0
  refine ⟨n.d, (n.d.hi.le (((a.kd a).hi.cmul 8).add ((((h 0).add (h 1)).add (h 2)).cmul 2)) fun x => ?_).trans_eq (by ring)⟩
  --> x : Space  ⊢ (long)
  simp only [QC.kd, Fin.sum_univ_three, if_true]
  have i := mul_inv_cancel₀ (p x).ne'
  --> i : (r2 x z + e) * (r2 x z + e)⁻¹ = 1  ⊢ (long)
  generalize (r2 x z + e)⁻¹ = t at *
  --> t : ℝ;  i : (r2 x z + e) * t = 1  ⊢ (long)
  have : 0 ≤ (2 * f' 0 x + (x 0 - z 0) * t * f x) ^ 2 + (2 * f' 1 x + (x 1 - z 1) * t * f x) ^ 2
    + (2 * f' 2 x + (x 2 - z 2) * t * f x) ^ 2 + 5 * e * (t * f x) ^ 2 := by positivity
  unfold r2 at i
  --> i : ((x.ofLp 0 - z.ofLp 0) ^ 2 + (x.ofLp 1 - z.ofLp 1) ^ 2 + (x.ofLp 2 - z.ofLp 2) ^ 2 + e) * t = 1
  --> ⊢ (long)
  linear_combination this + 5 * t * f x ^ 2 * i
end

def Er (x u : ℝ) : ℝ := ∫ t in (0 : ℝ)..u, Real.exp (-x * t ^ 2)
lemma Er_deriv (x u) : HasDerivAt (Er x) (Real.exp (-x * u ^ 2)) u :=
  (Continuous.integral_hasStrictDerivAt (f := fun t => Real.exp (-x * t ^ 2)) (by fun_prop) 0 u).hasDerivAt
lemma Er_scale (x u) : Er x u = u * Er (x * u ^ 2) 1 := by
  have := intervalIntegral.smul_integral_comp_mul_left (a := 0) (b := 1) (fun t => Real.exp (-x * t ^ 2)) u
  simpa [Er, mul_pow, mul_assoc] using this.symm
lemma ms_eq {a : ℝ} (h : 0 ≤ a) : ms a = Real.pi * √Real.pi / (a * √a) := by
  rw [ms, Real.sqrt_div' _ h]; /-> ⊢ Real.pi / a * (√Real.pi / √a) = Real.pi * √Real.pi / (a * √a) -/ ring
lemma ms_mul {a b c d : ℝ} (ha : 0 < a) (hb : 0 < b) (hc : 0 < c) (hd : 0 < d) (h : a * b = c * d) :
    ms a * ms b = ms c * ms d := by
  rw [ms_eq ha.le, ms_eq hb.le, ms_eq hc.le, ms_eq hd.le, div_mul_div_comm, div_mul_div_comm, mul_mul_mul_comm a,
    mul_mul_mul_comm c, ← Real.sqrt_mul ha.le, ← Real.sqrt_mul hc.le, h]

def hk (α : ℝ) (z x : Space) : ℝ := (ms α⁻¹)⁻¹ * ga α⁻¹ z x
def dhk (α : ℝ) (z : Space) (k : Fin 3) (x : Space) : ℝ := (ms α⁻¹)⁻¹ * dga α⁻¹ z k x
def lhk (α : ℝ) (z x : Space) : ℝ := (α⁻¹ ^ 2 * r2 x z - 3 / 2 * α⁻¹) * hk α z x
lemma nice_hk {α : ℝ} (h : 0 < α) (z) : Nice (hk α z) (dhk α z) := (nice_ga (inv_pos.2 h) z).cmul _
lemma hk_eq {α : ℝ} (h : 0 < α) (z x) : hk α z x = (Real.pi * √Real.pi)⁻¹ * ((√α)⁻¹ ^ 3 * Real.exp (-r2 x z * (√α)⁻¹ ^ 2)) := by
  rw [hk, ms_eq (inv_pos.2 h).le, pow_succ, inv_pow, Real.sq_sqrt h.le, Real.sqrt_inv, ga, neg_mul, neg_mul, mul_comm α⁻¹ (r2 x z)]
  --> ⊢ (Real.pi * √Real.pi / (α⁻¹ * (√α)⁻¹))⁻¹ * Real.exp (-(r2 x z * α⁻¹)) = (Real.pi * √Real.pi)⁻¹ * (α⁻¹ * (√α)⁻¹ * Real.exp (-(r2 x z * α⁻¹)))
  field_simp
lemma isq_deriv {α : ℝ} (h : 0 < α) : HasDerivAt (fun s => (√s)⁻¹) (-(√α)⁻¹ ^ 3 / 2) α := by
  refine ((Real.hasDerivAt_sqrt h.ne').inv (Real.sqrt_pos.2 h).ne').congr_deriv ?_
  ring
lemma hk_deriv {α : ℝ} (h : 0 < α) (z x) : HasDerivAt (fun s => hk s z x) (lhk α z x) α := by
  have d := isq_deriv h
  --> d : HasDerivAt (fun s => (√s)⁻¹) (-(√α)⁻¹ ^ 3 / 2) α
  refine ((((d.fun_pow 3).fun_mul ((d.fun_pow 2).const_mul (-r2 x z)).exp).const_mul (Real.pi * √Real.pi)⁻¹).congr_of_eventuallyEq
    ((lt_mem_nhds h).mono fun s hs => hk_eq hs z x)).congr_deriv ?_
  --> ⊢ (Real.pi * √Real.pi)⁻¹ * (↑3 * (√α)⁻¹ ^ (3 - 1) * (-(√α)⁻¹ ^ 3 / 2) * Real.exp (-r2 x z * (√α)⁻¹ ^ 2) + (√α)⁻¹ ^ 3 * (Real.exp (-r2 x z * (√α)⁻¹ ^ 2) * (-r2 x z * (↑2 * (√α)⁻¹ ^ (2 - 1) * (-(√α)⁻¹ ^ 3 / 2))))) = lhk α z x
  rw [lhk, hk_eq h, show α⁻¹ = (√α)⁻¹ ^ 2 by rw [inv_pow, Real.sq_sqrt h.le]]
  --> ⊢ … = (((√α)⁻¹ ^ 2) ^ 2 * r2 x z - 3 / 2 * (√α)⁻¹ ^ 2) * ((Real.pi * √Real.pi)⁻¹ * ((√α)⁻¹ ^ 3 * Real.exp (-r2 x z * (√α)⁻¹ ^ 2)))
  push_cast; /-> ⊢ (Real.pi * √Real.pi)⁻¹ * (3 * (√α)⁻¹ ^ 2 * (-(√α)⁻¹ ^ 3 / 2) * Real.exp (-r2 x z * (√α)⁻¹ ^ 2) + (√α)⁻¹ ^ 3 * (Real.exp (-r2 x z * (√α)⁻¹ ^ 2) * (-r2 x z * (2 * (√α)⁻¹ ^ 1 * (-(√α)⁻¹ ^ 3 / 2))))) = … -/ ring
lemma hi_hk2 {a b : ℝ} (ha : 0 < a) (hb : 0 < b) (z w) : HI volume (fun x => hk a z x * hk b w x) (hk (a + b) z w) := by
  refine ((hi_ga2 (show 0 < a⁻¹ + b⁻¹ by positivity) z w).cmul (ms a⁻¹ * ms b⁻¹)⁻¹).cv (fun x => by unfold hk; ring) ?_
  --> ⊢ (ms a⁻¹ * ms b⁻¹)⁻¹ * (ms (a⁻¹ + b⁻¹) * ga (a⁻¹ * b⁻¹ / (a⁻¹ + b⁻¹)) z w) = hk (a + b) z w
  have := ms_pos (show 0 < a⁻¹ + b⁻¹ by positivity)
  --> this : 0 < ms (a⁻¹ + b⁻¹)
  rw [ms_mul (c := a⁻¹ + b⁻¹) (d := (a + b)⁻¹) (by positivity) (by positivity) (by positivity) (by positivity) (by field_simp; /-> ⊢ a + b = b + a -/ ring),
    hk, show a⁻¹ * b⁻¹ / (a⁻¹ + b⁻¹) = (a + b)⁻¹ by field_simp; ring]
  --> ⊢ (ms (a⁻¹ + b⁻¹) * ms (a + b)⁻¹)⁻¹ * (ms (a⁻¹ + b⁻¹) * ga (a + b)⁻¹ z w) = (ms (a + b)⁻¹)⁻¹ * ga (a + b)⁻¹ z w
  generalize ms (a⁻¹ + b⁻¹) = t at *
  --> t : ℝ;  this : 0 < t
  --> ⊢ (t * ms (a + b)⁻¹)⁻¹ * (t * ga (a + b)⁻¹ z w) = (ms (a + b)⁻¹)⁻¹ * ga (a + b)⁻¹ z w
  field_simp

def UD (S : ℝ) (F : ℝ → Space → ℝ) : Prop :=
  Continuous (fun p : ℝ × Space => F p.1 p.2) ∧ ∃ B, Dec B ∧ ∀ s ∈ Set.Icc 0 S, ∀ x, |F s x| ≤ B x
lemma UD.sum {S} (n : ℕ) {F : ℕ → ℝ → Space → ℝ} (c : ℕ → ℝ) (h : ∀ i, UD S (F i)) : UD S fun s x => ∑ i ∈ range n, c i * F i s x := by
  choose B d b using fun i => (h i).2
  --> B : ℕ → Space → ℝ;  d : ∀ (i : ℕ), Dec (B i)
  --> b : ∀ (i : ℕ), ∀ s ∈ Set.Icc 0 S, ∀ (x : Space), |F i s x| ≤ B i x
  exact ⟨continuous_finsetSum _ fun i _ => continuous_const.mul (h i).1, _, Dec.sum fun i _ => (d i).cmul |c i|, fun s hs x =>
    (abs_sum_le_sum_abs _ _).trans (sum_le_sum fun i _ => by rw [abs_mul]; gcongr; /-> s : ℝ;  hs : s ∈ Set.Icc 0 S;  x : Space;  i : ℕ;  x✝ : i ∈ range n  ⊢ |F i s x| ≤ B i x -/ exact b i s hs x)⟩
lemma UD.swap {S F} (hS : 0 ≤ S) (h : UD S F) : Dec (fun x => ∫ s in (0)..S, F s x) ∧ ∀ g, Dec g →
    IntervalIntegrable (fun s => ∫ x, F s x * g x) volume 0 S ∧ ∫ x, (∫ s in (0)..S, F s x) * g x = ∫ s in (0)..S, ∫ x, F s x * g x := by
  obtain ⟨c, B, d, b⟩ := h
  --> c : Continuous fun p => F p.1 p.2;  B : Space → ℝ;  d : Dec B
  --> b : ∀ s ∈ Set.Icc 0 S, ∀ (x : Space), |F s x| ≤ B x
  refine ⟨(d.mulc |S - 0|).mono (intervalIntegral.continuous_parametric_intervalIntegral_of_continuous' (f := fun x s => F s x) (c.comp continuous_swap) _ _)
    fun x => intervalIntegral.norm_integral_le_of_norm_le_const (E := ℝ) fun s hs => b s (Set.Ioc_subset_Icc_self (by rwa [Set.uIoc_of_le hS] at hs)) x,
    fun g hg => ?_⟩
  --> g : Space → ℝ;  hg : Dec g
  have i : Integrable (fun p : ℝ × Space => F p.1 p.2 * g p.2) ((volume.restrict (Set.Ioc 0 S)).prod volume) := by
    refine ((d.mul hg.abs).int.comp_snd _).mono' (c.mul (hg.1.comp continuous_snd)).aestronglyMeasurable ?_
    --> ⊢ ∀ᵐ (a : ℝ × Space) ∂(volume.restrict (Set.Ioc 0 S)).prod volume, ‖F a.1 a.2 * g a.2‖ ≤ B a.2 * |g a.2|
    filter_upwards [Measure.quasiMeasurePreserving_fst.ae (ae_restrict_mem measurableSet_Ioc)] with p hp
    --> p : ℝ × Space;  hp : p.1 ∈ Set.Ioc 0 S  ⊢ ‖F p.1 p.2 * g p.2‖ ≤ B p.2 * |g p.2|
    rw [Real.norm_eq_abs, abs_mul]; gcongr; /-> ⊢ |F p.1 p.2| ≤ B p.2 -/ exact b _ (Set.Ioc_subset_Icc_self hp) _
  simp only [intervalIntegrable_iff_integrableOn_Ioc_of_le hS, intervalIntegral.integral_of_le hS, ← integral_mul_const]
  --> ⊢ IntegrableOn … (Set.Ioc 0 S) volume ∧ ∫ (x : Space), ∫ (a : ℝ) in Set.Ioc 0 S, F a x * g x ∂volume = ∫ (s : ℝ) in Set.Ioc 0 S, ∫ (x : Space), F s x * g x ∂volume
  exact ⟨i.integral_prod_left, (integral_integral_swap i).symm⟩
lemma ud_hk (S : ℝ) {α : ℝ} (h : 0 < α) (z) {c : ℝ → ℝ} (hc : Continuous c) {q : Space → ℝ} (hq : Continuous q)
    (d : ∀ g, Dec g → Dec fun x => q x * g x) : UD S fun s x => c (α + |s|)⁻¹ * q x * hk (α + |s|) z x := by
  have i : Continuous fun s : ℝ => (α + |s|)⁻¹ := Continuous.inv₀ (by fun_prop) fun s => by positivity
  have m : Continuous fun s : ℝ => (ms (α + |s|)⁻¹)⁻¹ :=
    Continuous.inv₀ (by simp only [ms, div_inv_eq_mul]; fun_prop) fun s => (ms_pos (by positivity)).ne'
  obtain ⟨C, hC⟩ := (isCompact_Icc (a := 0) (b := S)).exists_bound_of_continuousOn ((hc.comp i).mul m).continuousOn
  --> C : ℝ;  hC : ∀ x ∈ Set.Icc 0 S, ‖((c ∘ fun s => (α + |s|)⁻¹) * fun s => (ms (α + |s|)⁻¹)⁻¹) x‖ ≤ C
  refine ⟨((hc.comp (i.comp continuous_fst)).mul (hq.comp continuous_snd)).mul ((m.comp continuous_fst).mul
    ((i.comp continuous_fst).neg.mul (by unfold r2; fun_prop)).rexp), _,
    (d _ (dec_ga (show 0 < (α + |S|)⁻¹ by positivity) z)).abs.cmul C, fun s hs x => ?_⟩
  --> s : ℝ;  hs : s ∈ Set.Icc 0 S;  x : Space
  --> ⊢ |(fun s x => c (α + |s|)⁻¹ * q x * hk (α + |s|) z x) s x| ≤ C * |q x * ga (α + |S|)⁻¹ z x|
  simp only [hk]
  --> ⊢ |c (α + |s|)⁻¹ * q x * ((ms (α + |s|)⁻¹)⁻¹ * ga (α + |s|)⁻¹ z x)| ≤ C * |q x * ga (α + |S|)⁻¹ z x|
  rw [mul_mul_mul_comm, abs_mul]
  --> ⊢ |c (α + |s|)⁻¹ * (ms (α + |s|)⁻¹)⁻¹| * |q x * ga (α + |s|)⁻¹ z x| ≤ C * |q x * ga (α + |S|)⁻¹ z x|
  refine mul_le_mul (hC s hs) ?_ (abs_nonneg _) ((norm_nonneg _).trans (hC s hs))
  --> ⊢ |q x * ga (α + |s|)⁻¹ z x| ≤ |q x * ga (α + |S|)⁻¹ z x|
  simp only [abs_mul, abs_of_pos (ga_pos _ _ _)]
  --> ⊢ |q x| * ga (α + |s|)⁻¹ z x ≤ |q x| * ga (α + |S|)⁻¹ z x
  exact mul_le_mul_of_nonneg_left (ga_mono (inv_anti₀ (by positivity) (by linarith [abs_le_abs_of_nonneg hs.1 hs.2])) _ _) (abs_nonneg _)
lemma ud_dhk (S : ℝ) {α : ℝ} (h : 0 < α) (z k) : UD S fun s => dhk (α + |s|) z k := by
  convert ud_hk S h z (c := fun a => -2 * a) (by fun_prop) (q := fun x => x k - z k) (by fun_prop) fun g d => d.coord _ _ using 1
  --> ⊢ (fun s => dhk (α + |s|) z k) = fun s x => -2 * (α + |s|)⁻¹ * (x.ofLp k - z.ofLp k) * hk (α + |s|) z x
  ext s x; simp only [dhk, dga, hk]; /-> s : ℝ;  x : Space  ⊢ (ms (α + |s|)⁻¹)⁻¹ * (-2 * (α + |s|)⁻¹ * ((x.ofLp k - z.ofLp k) * ga (α + |s|)⁻¹ z x)) = … * ((ms (α + |s|)⁻¹)⁻¹ * ga (α + |s|)⁻¹ z x) -/ ring
lemma ud_lhk (S : ℝ) {α : ℝ} (h : 0 < α) (z) : UD S fun s => lhk (α + |s|) z := by
  have := UD.sum 2 (fun i => if i = 0 then -3 / 2 else 1) fun i => ud_hk S h z (c := fun a => a ^ (i + 1)) (by fun_prop)
    (q := fun x => r2 x z ^ i) (by unfold r2; fun_prop) fun g d => by
      --> i : ℕ;  g : Space → ℝ;  d : Dec g  ⊢ Dec fun x => r2 x z ^ i * g x
      induction i with
      --> ⊢ Dec fun x => r2 x z ^ 0 * g x
      | zero => simpa using d
      | succ i ih =>
        --> ih : Dec fun x => r2 x z ^ i * g x  ⊢ Dec fun x => r2 x z ^ (i + 1) * g x
        have e := fun k => (ih.coord k (z k)).coord k (z k)
        --> e : ∀ (k : Fin 3), Dec fun x => (x.ofLp k - z.ofLp k) * ((x.ofLp k - z.ofLp k) * (r2 x z ^ i * g x))
        convert ((e 0).add (e 1)).add (e 2) using 2
        --> ⊢ r2 x✝ z ^ (i + 1) * g x✝ = (x✝.ofLp 0 - z.ofLp 0) * ((x✝.ofLp 0 - z.ofLp 0) * (r2 x✝ z ^ i * g x✝)) + (x✝.ofLp 1 - z.ofLp 1) * ((x✝.ofLp 1 - z.ofLp 1) * (r2 x✝ z ^ i * g x✝)) + (x✝.ofLp 2 - z.ofLp 2) * ((x✝.ofLp 2 - z.ofLp 2) * (r2 x✝ z ^ i * g x✝))
        rw [pow_succ]; unfold r2; ring
  --> this : UD S fun s x => ∑ i ∈ range 2, (if i = 0 then -3 / 2 else 1) * ((α + |s|)⁻¹ ^ (i + 1) * r2 x z ^ i * hk (α + |s|) z x)
  convert this using 1
  --> ⊢ (fun s => lhk (α + |s|) z) = fun s x => ∑ i ∈ range 2, (if i = 0 then -3 / 2 else 1) * ((α + |s|)⁻¹ ^ (i + 1) * r2 x z ^ i * hk (α + |s|) z x)
  ext s x; simp only [sum_range_succ, lhk]; norm_num; /-> s : ℝ;  x : Space  ⊢ (((α + |s|) ^ 2)⁻¹ * r2 x z - 3 / 2 * (α + |s|)⁻¹) * hk (α + |s|) z x = -(3 / 2 * ((α + |s|)⁻¹ * hk (α + |s|) z x)) + ((α + |s|) ^ 2)⁻¹ * r2 x z * hk (α + |s|) z x -/ ring

lemma hk_lim {α : ℝ} (h : 0 < α) (z w) : Continuous (fun s : ℝ => hk (α + |s|) z w) ∧
    Tendsto (fun S => ∫ s in (0)..S, hk (α + |s|) z w) atTop (𝓝 (2 * (√(α⁻¹ / Real.pi) / Real.pi * Er (α⁻¹ * r2 z w) 1))) := by
  have c : Continuous (fun s : ℝ => hk (α + |s|) z w) := continuous_iff_continuousAt.2 fun s =>
    (hk_deriv (show 0 < α + |s| by positivity) z w).continuousAt.comp (f := fun s : ℝ => α + |s|) (by fun_prop)
  have t : Tendsto (fun S => (√(α + S))⁻¹) atTop (𝓝 0) :=
    (Real.tendsto_sqrt_atTop.comp (tendsto_atTop_add_const_left _ α tendsto_id)).inv_tendsto_atTop
  let F := fun s => -2 * (Real.pi * √Real.pi)⁻¹ * Er (r2 w z) (√(α + s))⁻¹
  have t := (((Er_deriv (r2 w z) 0).continuousAt.tendsto.comp t).const_mul (-2 * (Real.pi * √Real.pi)⁻¹)).sub_const (F 0)
  --> t : Tendsto (fun x => -2 * (Real.pi * √Real.pi)⁻¹ * (Er (r2 w z) ∘ fun S => (√(α + S))⁻¹) x - F 0) atTop (𝓝 (-2 * (Real.pi * √Real.pi)⁻¹ * Er (r2 w z) 0 - F 0))
  refine ⟨c, Tendsto.congr' (f₁ := fun S => F S - F 0) ?_ ?_⟩
  --> ⊢ (fun S => F S - F 0) =ᶠ[atTop] fun S => ∫ (s : ℝ) in 0..S, hk (α + |s|) z w
  · filter_upwards [eventually_ge_atTop 0] with S hS
    --> S : ℝ;  hS : 0 ≤ S  ⊢ F S - F 0 = ∫ (s : ℝ) in 0..S, hk (α + |s|) z w
    refine (intervalIntegral.integral_eq_sub_of_hasDerivAt (fun s hs => ?_) (c.intervalIntegrable _ _)).symm
    --> s : ℝ;  hs : s ∈ Set.uIcc 0 S  ⊢ HasDerivAt F (hk (α + |s|) z w) s
    rw [Set.uIcc_of_le hS] at hs
    --> hs : s ∈ Set.Icc 0 S
    have p : 0 < α + s := by linarith [hs.1]
    refine (((Er_deriv _ _).comp s ((isq_deriv p).comp_const_add α s)).const_mul _).congr_deriv ?_
    --> ⊢ -2 * (Real.pi * √Real.pi)⁻¹ * (Real.exp (-r2 w z * (√(α + s))⁻¹ ^ 2) * (-(√(α + s))⁻¹ ^ 3 / 2)) = hk (α + |s|) z w
    rw [abs_of_nonneg hs.1, hk_eq p]; /-> ⊢ … = (Real.pi * √Real.pi)⁻¹ * ((√(α + s))⁻¹ ^ 3 * Real.exp (-r2 w z * (√(α + s))⁻¹ ^ 2)) -/ ring
  --> ⊢ Tendsto (fun S => F S - F 0) atTop (𝓝 (2 * (√(α⁻¹ / Real.pi) / Real.pi * Er (α⁻¹ * r2 z w) 1)))
  · refine t.trans (le_of_eq (congrArg _ ?_))
    --> ⊢ -2 * (Real.pi * √Real.pi)⁻¹ * Er (r2 w z) 0 - F 0 = 2 * (√(α⁻¹ / Real.pi) / Real.pi * Er (α⁻¹ * r2 z w) 1)
    simp only [F]
    --> ⊢ … - -2 * (Real.pi * √Real.pi)⁻¹ * Er (r2 w z) (√(α + 0))⁻¹ = …
    rw [Er_scale _ 0, Er_scale _ (√(α + 0))⁻¹, add_zero, inv_pow, Real.sq_sqrt h.le, r2_comm, mul_comm _ α⁻¹,
      Real.sqrt_div (inv_pos.2 h).le, Real.sqrt_inv]
    --> ⊢ -2 * (Real.pi * √Real.pi)⁻¹ * (0 * Er (r2 z w * 0 ^ 2) 1) - -2 * (Real.pi * √Real.pi)⁻¹ * ((√α)⁻¹ * Er (α⁻¹ * r2 z w) 1) = 2 * ((√α)⁻¹ / √Real.pi / Real.pi * Er (α⁻¹ * r2 z w) 1)
    ring

theorem green0 {f f'} (hf : Nice f f') (n : ℕ) (c α : ℕ → ℝ) (z : ℕ → Space) (h : ∀ i, 0 < α i) :
    2 * lf n c (fun i => ∫ x, hk (α i) (z i) x * f x)
    - bf n n c c (fun i j => √((α i + α j)⁻¹ / Real.pi) / Real.pi * Er ((α i + α j)⁻¹ * r2 (z i) (z j)) 1) ≤ ∫ x, kd f' f' x := by
  have p : ∀ i (s : ℝ), 0 < α i + |s| := fun i s => by have := h i; /-> i : ℕ;  s : ℝ;  this : 0 < α i  ⊢ 0 < α i + |s| -/ positivity
  let ρ (s : ℝ) (x) := ∑ i ∈ range n, c i * hk (α i + |s|) (z i) x
  let dρ (s : ℝ) (k x) := ∑ i ∈ range n, c i * dhk (α i + |s|) (z i) k x
  let lρ (s : ℝ) (x) := ∑ i ∈ range n, c i * lhk (α i + |s|) (z i) x
  let O (s : ℝ) := bf n n c c fun i j => hk (α i + α j + |s|) (z i) (z j)
  have nρ : ∀ s, Nice (ρ s) (dρ s) := fun s => Nice.sum n fun i => (nice_hk (p i s) _).cmul _
  have oo : ∀ s t, HI volume (fun x => ρ s x * ρ t x) (O (|s| + |t|)) := fun s t =>
    (HI.rsum fun i _ => HI.rsum fun j _ => ((hi_hk2 (p i s) (p j t) (z i) (z j)).cmul (c i)).mulc (c j)).cv
      (fun x => by rw [sum_mul_sum]; /-> s t : ℝ;  x : Space  ⊢ ∑ i ∈ range n, ∑ i_1 ∈ range n, c i * (hk (α i + |s|) (z i) x * hk (α i_1 + |t|) (z i_1) x) * c i_1 = ∑ i ∈ range n, ∑ j ∈ range n, c i * hk (α i + |s|) (z i) x * (c j * hk (α j + |t|) (z j) x) -/ exact rsum fun _ _ => rsum fun _ _ => by ring)
      (rsum fun _ _ => rsum fun _ _ => by simp only [abs_of_nonneg (add_nonneg (abs_nonneg s) (abs_nonneg t))]; /-> s t : ℝ;  x✝² : x✝³ < n;  x✝ : x✝¹ < n  ⊢ c x✝³ * hk (α x✝³ + |s| + (α x✝¹ + |t|)) (z x✝³) (z x✝¹) * c x✝¹ = c x✝³ * hk (α x✝³ + α x✝¹ + (|s| + |t|)) (z x✝³) (z x✝¹) * c x✝¹ -/ rw [add_add_add_comm])
  have rf : ∀ s, HI volume (fun x => ρ s x * f x) (lf n c fun i => ∫ x, hk (α i + |s|) (z i) x * f x) := fun s =>
    (HI.rsum fun i _ => ((nice_hk (p i s) (z i)).d.mul hf.d).hi.cmul (c i)).cv (fun x => by simp only [ρ, sum_mul, mul_assoc]) rfl
  have ck := fun i j => hk_lim (add_pos (h i) (h j)) (z i) (z j)
  --> ck : ∀ (i j : ℕ), (Continuous fun s => hk (α i + α j + |s|) (z i) (z j)) ∧ Tendsto (fun S => ∫ (s : ℝ) in 0..S, hk (α i + α j + |s|) (z i) (z j)) atTop (𝓝 (2 * (√((α i + α j)⁻¹ / Real.pi) / Real.pi * Er ((α i + α j)⁻¹ * r2 (z i) (z j)) 1)))
  have cO : Continuous O := continuous_finsetSum _ fun i _ => continuous_finsetSum _ fun j _ =>
    (continuous_const.mul (ck i j).1).mul continuous_const
  have main : ∀ S, 0 ≤ S → 2 * ((∫ x, ρ 0 x * f x) - ∫ x, ρ S x * f x) - 1 / 2 * ∫ s in (0)..S, O s ≤ ∫ x, kd f' f' x := by
    intro S hS
    --> S : ℝ;  hS : 0 ≤ S
    have U := fun k => (UD.sum n c fun i => ud_dhk S (h i) (z i) k).swap hS
    --> U : ∀ (k : Fin 3), (Dec fun x => ∫ (s : ℝ) in 0..S, ∑ i ∈ range n, c i * dhk (α i + |s|) (z i) k x) ∧ ∀ (g : Space → ℝ), Dec g → IntervalIntegrable (fun s => ∫ (x : Space), (∑ i ∈ range n, c i * dhk (α i + |s|) (z i) k x) * g x) volume 0 S ∧ ∫ (x : Space), (∫ (s : ℝ) in 0..S, ∑ i ∈ range n, c i * dhk (α i + |s|) (z i) k x) * g x = ∫ (s : ℝ) in 0..S, ∫ (x : Space), (∑ i ∈ range n, c i * dhk (α i + |s|) (z i) k x) * g x
    have L := UD.sum n c fun i => ud_lhk S (h i) (z i)
    --> L : UD S fun s x => ∑ i ∈ range n, c i * lhk (α i + |s|) (z i) x
    let σ (k x) := ∫ s in (0)..S, dρ s k x
    have sw : ∀ g' : Fin 3 → Space → ℝ, (∀ k, Dec (g' k)) → IntervalIntegrable (fun s => ∑ k, ∫ x, dρ s k x * g' k x) volume 0 S ∧
        ∑ k, ∫ x, σ k x * g' k x = ∫ s in (0)..S, ∑ k, ∫ x, dρ s k x * g' k x := fun g' d => by
      --> g' : Fin 3 → Space → ℝ;  d : ∀ (k : Fin 3), Dec (g' k)
      --> ⊢ IntervalIntegrable (fun s => ∑ k, ∫ (x : Space), dρ s k x * g' k x) volume 0 S ∧ ∑ k, ∫ (x : Space), σ k x * g' k x = ∫ (s : ℝ) in 0..S, ∑ k, ∫ (x : Space), dρ s k x * g' k x
      have e := fun k => (U k).2 _ (d k)
      --> e : ∀ (k : Fin 3), IntervalIntegrable (fun s => ∫ (x : Space), (∑ i ∈ range n, c i * dhk (α i + |s|) (z i) k x) * g' k x) volume 0 S ∧ ∫ (x : Space), (∫ (s : ℝ) in 0..S, ∑ i ∈ range n, c i * dhk (α i + |s|) (z i) k x) * g' k x = ∫ (s : ℝ) in 0..S, ∫ (x : Space), (∑ i ∈ range n, c i * dhk (α i + |s|) (z i) k x) * g' k x
      refine ⟨by simpa only [Fin.sum_univ_three] using ((e 0).1.add (e 1).1).add (e 2).1, ?_⟩
      --> ⊢ ∑ k, ∫ (x : Space), σ k x * g' k x = ∫ (s : ℝ) in 0..S, ∑ k, ∫ (x : Space), dρ s k x * g' k x
      rw [intervalIntegral.integral_finsetSum fun k _ => (e k).1]
      --> ⊢ ∑ k, ∫ (x : Space), σ k x * g' k x = ∑ i, ∫ (x : ℝ) in 0..S, ∫ (x_1 : Space), (∑ i_1 ∈ range n, c i_1 * dhk (α i_1 + |x|) (z i_1) i x_1) * g' i x_1
      exact sum_congr rfl fun k _ => (e k).2
    have key : ∀ g g', Nice g g' → ∑ k, ∫ x, σ k x * g' k x = 4 * ((∫ x, ρ 0 x * g x) - ∫ x, ρ S x * g x) := by
      intro g g' hg
      --> g : Space → ℝ;  g' : Fin 3 → Space → ℝ;  hg : Nice g g'
      have e : ∀ s, ∑ k, ∫ x, dρ s k x * g' k x = -4 * ∫ x, lρ s x * g x := fun s => by
        --> s : ℝ  ⊢ ∑ k, ∫ (x : Space), dρ s k x * g' k x = -4 * ∫ (x : Space), lρ s x * g x
        have a := HI.rsum (n := n) fun i _ => (HI.sum (t := univ) fun k _ =>
          (((nice_hk (p i s) (z i)).mul hg).coord k (z i k)).ibp k).cmul (c i * 2 * (α i + |s|)⁻¹)
        --> a : HI volume (fun x => ∑ i ∈ range n, c i * 2 * (α i + |s|)⁻¹ * ∑ i_1, ((x.ofLp i_1 - (z i).ofLp i_1) * (hk (α i + |s|) (z i) x * g' i_1 x + g x * dhk (α i + |s|) (z i) i_1 x) + hk (α i + |s|) (z i) x * g x * if i_1 = i_1 then 1 else 0)) (∑ i ∈ range n, c i * 2 * (α i + |s|)⁻¹ * ∑ i, 0)
        have b := HI.sum (t := univ) fun k _ => (((nρ s).d' k).mul (hg.d' k)).hi
        --> b : HI volume (fun x => ∑ i, dρ s i x * g' i x) (∑ i, ∫ (x : Space), dρ s i x * g' i x)
        rw [(((a.add b).cmul (-1 / 4)).cv (g := fun x => lρ s x * g x) (fun x => ?_) rfl).2]
        --> ⊢ … = -4 * (-1 / 4 * (∑ i ∈ range n, c i * 2 * (α i + |s|)⁻¹ * ∑ i, 0 + ∑ i, ∫ (x : Space), dρ s i x * g' i x))
        · simp; /-> ⊢ ∑ k, ∫ (x : Space), dρ s k x * g' k x = -(4 * (-1 / 4 * ∑ k, ∫ (x : Space), dρ s k x * g' k x)) -/ ring
        --> x : Space
        --> ⊢ -1 / 4 * (∑ i ∈ range n, c i * 2 * (α i + |s|)⁻¹ * ∑ i_1, ((x.ofLp i_1 - (z i).ofLp i_1) * (hk (α i + |s|) (z i) x * g' i_1 x + g x * dhk (α i + |s|) (z i) i_1 x) + hk (α i + |s|) (z i) x * g x * if i_1 = i_1 then 1 else 0) + ∑ i, dρ s i x * g' i x) = lρ s x * g x
        simp only [Fin.sum_univ_three, dρ, lρ, sum_mul, ← sum_add_distrib, mul_sum]
        refine rsum fun i _ => ?_
        --> i : ℕ;  x✝ : i < n  ⊢ (long)
        simp only [if_true, lhk, dhk, dga, hk, r2]; ring
      have t : ∀ x, ∫ s in (0)..S, lρ s x = ρ S x - ρ 0 x := fun x => by
        --> x : Space  ⊢ ∫ (s : ℝ) in 0..S, lρ s x = ρ S x - ρ 0 x
        simp only [ρ, abs_of_nonneg hS, abs_zero]
        --> ⊢ ∫ (s : ℝ) in 0..S, lρ s x = ∑ x_1 ∈ range n, c x_1 * hk (α x_1 + S) (z x_1) x - ∑ x_1 ∈ range n, c x_1 * hk (α x_1 + 0) (z x_1) x
        refine intervalIntegral.integral_eq_sub_of_hasDerivAt (f := fun s => ∑ i ∈ range n, c i * hk (α i + s) (z i) x) (fun s hs => ?_)
          ((L.1.comp (Continuous.prodMk_left x)).intervalIntegrable _ _)
        --> s : ℝ;  hs : s ∈ Set.uIcc 0 S
        --> ⊢ HasDerivAt (fun s => ∑ i ∈ range n, c i * hk (α i + s) (z i) x) (lρ s x) s
        rw [Set.uIcc_of_le hS] at hs
        --> hs : s ∈ Set.Icc 0 S
        simp only [lρ, abs_of_nonneg hs.1]
        --> ⊢ HasDerivAt … (∑ x_1 ∈ range n, c x_1 * lhk (α x_1 + s) (z x_1) x) s
        exact HasDerivAt.fun_sum fun i _ => ((hk_deriv (by linarith [h i, hs.1]) _ _).comp_const_add (α i) s).const_mul _
      rw [(sw g' hg.d').2]
      --> ⊢ ∫ (s : ℝ) in 0..S, ∑ k, ∫ (x : Space), dρ s k x * g' k x = …
      simp only [e]
      --> ⊢ ∫ (s : ℝ) in 0..S, -4 * ∫ (x : Space), lρ s x * g x = …
      rw [intervalIntegral.integral_const_mul, ← ((L.swap hS).2 g hg.d).2]
      --> ⊢ -4 * ∫ (x : Space), (∫ (s : ℝ) in 0..S, ∑ i ∈ range n, c i * lhk (α i + |s|) (z i) x) * g x = …
      simp only [lρ] at t
      --> t : ∀ (x : Space), ∫ (s : ℝ) in 0..S, ∑ i ∈ range n, c i * lhk (α i + |s|) (z i) x = ρ S x - ρ 0 x
      simp only [t, sub_mul]
      --> ⊢ -4 * ∫ (x : Space), ρ S x * g x - ρ 0 x * g x = …
      rw [integral_sub ((nρ S).d.mul hg.d).int ((nρ 0).d.mul hg.d).int]; /-> ⊢ -4 * ((∫ (a : Space), ρ S a * g a) - ∫ (a : Space), ρ 0 a * g a) = … -/ ring
    have ss : ∑ k, ∫ x, σ k x * σ k x ≤ 4 * ∫ s in (0)..S, O s := by
      have e := sw σ fun k => (U k).1
      --> e : IntervalIntegrable (fun s => ∑ k, ∫ (x : Space), dρ s k x * σ k x) volume 0 S ∧ ∑ k, ∫ (x : Space), σ k x * σ k x = ∫ (s : ℝ) in 0..S, ∑ k, ∫ (x : Space), dρ s k x * σ k x
      rw [e.2, ← intervalIntegral.integral_const_mul]
      --> ⊢ ∫ (s : ℝ) in 0..S, ∑ k, ∫ (x : Space), dρ s k x * σ k x ≤ ∫ (x : ℝ) in 0..S, 4 * O x
      refine intervalIntegral.integral_mono_on hS e.1 ((cO.intervalIntegrable _ _).const_mul 4) fun s hs => ?_
      --> s : ℝ;  hs : s ∈ Set.Icc 0 S  ⊢ ∑ k, ∫ (x : Space), dρ s k x * σ k x ≤ 4 * O s
      simp only [mul_comm (dρ s _ _)]
      --> ⊢ ∑ x, ∫ (x_1 : Space), σ x x_1 * dρ s x x_1 ≤ 4 * O s
      rw [key _ _ (nρ s), (oo _ _).2, (oo _ _).2, abs_zero, zero_add, abs_of_nonneg hs.1]
      --> ⊢ 4 * (O s - O (|S| + s)) ≤ 4 * O s
      have := (integral_nonneg fun x => mul_self_nonneg (ρ ((|S| + s) / 2) x)).trans_eq (oo _ _).2
      --> this : 0 ≤ O (|(|S| + s) / 2| + |(|S| + s) / 2|)
      rw [abs_of_nonneg (by have := hs.1; positivity), add_halves] at this
      --> this : 0 ≤ O (|S| + s)
      linarith
    have := (HI.sum (t := univ) fun k _ => (((U k).1.mul (hf.d' k)).hi.cmul (1 / 2)).sub (((U k).1.mul (U k).1).hi.cmul (1 / 8))).le
      (hf.kd hf).hi fun x => by
        --> x : Space
        --> ⊢ ∑ i, (1 / 2 * ((∫ (s : ℝ) in 0..S, ∑ i_1 ∈ range n, c i_1 * dhk (α i_1 + |s|) (z i_1) i x) * f' i x) - 1 / 8 * ((∫ (s : ℝ) in 0..S, ∑ i_1 ∈ range n, c i_1 * dhk (α i_1 + |s|) (z i_1) i x) * ∫ (s : ℝ) in 0..S, ∑ i_1 ∈ range n, c i_1 * dhk (α i_1 + |s|) (z i_1) i x)) ≤ kd f' f' x
        rw [kd, mul_sum]
        --> ⊢ … ≤ ∑ i, 1 / 2 * (f' i x * f' i x)
        exact sum_le_sum fun k _ => by nlinarith [sq_nonneg (σ k x - 2 * f' k x)]
    --> this : ∑ i, ((1 / 2 * ∫ (x : Space), (∫ (s : ℝ) in 0..S, ∑ i_1 ∈ range n, c i_1 * dhk (α i_1 + |s|) (z i_1) i x) * f' i x) - 1 / 8 * ∫ (x : Space), (∫ (s : ℝ) in 0..S, ∑ i_1 ∈ range n, c i_1 * dhk (α i_1 + |s|) (z i_1) i x) * ∫ (s : ℝ) in 0..S, ∑ i_1 ∈ range n, c i_1 * dhk (α i_1 + |s|) (z i_1) i x) ≤ ∫ (x : Space), kd f' f' x
    rw [sum_sub_distrib, ← mul_sum, ← mul_sum] at this
    --> this : (1 / 2 * ∑ i, …) - 1 / 8 * ∑ i, … ≤ ∫ (x : Space), kd f' f' x
    linarith [key f f' hf]
  have t1 : Tendsto (fun S => ∫ x, ρ S x * f x) atTop (𝓝 (lf n c fun _ => 0)) := by
    simp only [(rf _).2]
    --> ⊢ Tendsto (fun S => lf n c fun i => ∫ (x : Space), hk (α i + |S|) (z i) x * f x) atTop (𝓝 (lf n c fun x => 0))
    refine tendsto_finsetSum _ fun i _ => Tendsto.const_mul _ ?_
    --> i : ℕ;  x✝ : i ∈ range n
    --> ⊢ Tendsto (fun S => (fun i => ∫ (x : Space), hk (α i + |S|) (z i) x * f x) i) atTop (𝓝 ((fun x => 0) i))
    have t : Tendsto (fun S : ℝ => Real.pi * (α i + |S|)) atTop atTop :=
      (tendsto_atTop_add_const_left _ _ tendsto_abs_atTop_atTop).const_mul_atTop Real.pi_pos
    have t := (t.atTop_mul_atTop₀ (Real.tendsto_sqrt_atTop.comp t)).inv_tendsto_atTop.mul_const (∫ x, |f x|)
    --> t : Tendsto (fun x => (fun x => Real.pi * (α i + |x|) * ((fun x => √x) ∘ fun S => Real.pi * (α i + |S|)) x)⁻¹ x * ∫ (x : Space), |f x|) atTop (𝓝 (0 * ∫ (x : Space), |f x|))
    rw [zero_mul] at t
    --> t : Tendsto … atTop (𝓝 0)
    refine squeeze_zero_norm (fun S => ?_) t
    --> S : ℝ
    --> ⊢ ‖…‖ ≤ (fun x => Real.pi * (α i + |x|) * ((fun x => √x) ∘ fun S => Real.pi * (α i + |S|)) x)⁻¹ S * ∫ (x : Space), |f x|
    rw [← integral_const_mul]
    --> ⊢ … ≤ ∫ (a : Space), … * |f a|
    refine norm_integral_le_of_norm_le (hf.d.abs.cmul _).int (ae_of_all _ fun x => ?_)
    --> x : Space  ⊢ ‖hk (α i + |S|) (z i) x * f x‖ ≤ … * |f x|
    have q := inv_pos.2 (ms_pos (inv_pos.2 (p i S)))
    --> q : 0 < (ms (α i + |S|)⁻¹)⁻¹
    rw [Real.norm_eq_abs, abs_mul, hk, abs_of_pos (mul_pos q (ga_pos _ _ _))]
    --> ⊢ (ms (α i + |S|)⁻¹)⁻¹ * ga (α i + |S|)⁻¹ (z i) x * |f x| ≤ …
    refine mul_le_mul_of_nonneg_right ((mul_le_of_le_one_right q.le (ga_le (inv_pos.2 (p i S)).le _ _)).trans_eq ?_) (abs_nonneg _)
    --> ⊢ (ms (α i + |S|)⁻¹)⁻¹ = …
    simp only [ms, div_inv_eq_mul]; /-> ⊢ (Real.pi * (α i + |S|) * √(Real.pi * (α i + |S|)))⁻¹ = … -/ rfl
  --> t1 : Tendsto (fun S => ∫ (x : Space), ρ S x * f x) atTop (𝓝 (lf n c fun x => 0))
  have t2 := tendsto_finsetSum (range n) fun i _ => tendsto_finsetSum (range n) fun j _ => ((ck i j).2.const_mul (c i)).mul_const (c j)
  --> t2 : Tendsto (fun b => ∑ c_1 ∈ range n, ∑ c_2 ∈ range n, (c c_1 * ∫ (s : ℝ) in 0..b, hk (α c_1 + α c_2 + |s|) (z c_1) (z c_2)) * c c_2) atTop (𝓝 (∑ c_1 ∈ range n, ∑ c_2 ∈ range n, c c_1 * (2 * (√((α c_1 + α c_2)⁻¹ / Real.pi) / Real.pi * Er ((α c_1 + α c_2)⁻¹ * r2 (z c_1) (z c_2)) 1)) * c c_2))
  refine le_trans (le_of_eq ?_) (le_of_tendsto (((t1.const_sub (∫ x, ρ 0 x * f x)).const_mul 2).sub (t2.const_mul (1 / 2))) ?_)
  --> ⊢ … = 2 * ((∫ (x : Space), ρ 0 x * f x) - lf n c fun x => 0) - 1 / 2 * ∑ c_1 ∈ range n, ∑ c_2 ∈ range n, c c_1 * (2 * (√((α c_1 + α c_2)⁻¹ / Real.pi) / Real.pi * Er ((α c_1 + α c_2)⁻¹ * r2 (z c_1) (z c_2)) 1)) * c c_2
  · rw [← bf, bf_cmul, (rf 0).2]; /-> ⊢ … = 2 * ((lf n c fun i => ∫ (x : Space), hk (α i + |0|) (z i) x * f x) - lf n c fun x => 0) - 1 / 2 * (2 * bf n n c c fun c c_1 => √((α c + α c_1)⁻¹ / Real.pi) / Real.pi * Er ((α c + α c_1)⁻¹ * r2 (z c) (z c_1)) 1) -/ simp [lf]
  --> ⊢ ∀ᶠ (c_1 : ℝ) in atTop, 2 * ((∫ (x : Space), ρ 0 x * f x) - ∫ (x : Space), ρ c_1 x * f x) - 1 / 2 * ∑ c_2 ∈ range n, ∑ c_3 ∈ range n, (c c_2 * ∫ (s : ℝ) in 0..c_1, hk (α c_2 + α c_3 + |s|) (z c_2) (z c_3)) * c c_3 ≤ ∫ (x : Space), kd f' f' x
  · filter_upwards [eventually_ge_atTop 0] with S hS
    --> S : ℝ;  hS : 0 ≤ S
    --> ⊢ 2 * ((∫ (x : Space), ρ 0 x * f x) - ∫ (x : Space), ρ S x * f x) - 1 / 2 * ∑ c_1 ∈ range n, ∑ c_2 ∈ range n, (c c_1 * ∫ (s : ℝ) in 0..S, hk (α c_1 + α c_2 + |s|) (z c_1) (z c_2)) * c c_2 ≤ ∫ (x : Space), kd f' f' x
    refine le_trans (le_of_eq ?_) (main S hS)
    --> ⊢ … = 2 * ((∫ (x : Space), ρ 0 x * f x) - ∫ (x : Space), ρ S x * f x) - 1 / 2 * ∫ (s : ℝ) in 0..S, O s
    congr 2
    --> ⊢ … = ∫ (s : ℝ) in 0..S, O s
    simp only [intervalIntegral.integral_of_le hS]
    --> ⊢ ∑ x ∈ range n, ∑ x_1 ∈ range n, (c x * ∫ (s : ℝ) in Set.Ioc 0 S, hk (α x + α x_1 + |s|) (z x) (z x_1) ∂volume) * c x_1 = ∫ (s : ℝ) in Set.Ioc 0 S, O s ∂volume
    exact (HI.rsum fun i _ => HI.rsum fun j _ => (HI.cmul ⟨(ck i j).1.integrableOn_Ioc, rfl⟩ (c i)).mulc (c j)).2.symm

theorem green1 {f f'} (hf : Nice f f') (n : ℕ) (c a : ℕ → ℝ) (z : ℕ → Space) (h : ∀ i, 0 < a i) :
    2 * lf n c (fun i => ∫ x, ga (a i) (z i) x * f x) - bf n n c c (fun i j => ms (a i) * ms (a j) *
      √(a i * a j / (a i + a j) / Real.pi) / Real.pi * Er (a i * a j / (a i + a j) * r2 (z i) (z j)) 1) ≤ ∫ x, kd f' f' x := by
  refine le_trans (le_of_eq ?_) (green0 hf n (fun i => c i * ms (a i)) (fun i => (a i)⁻¹) z fun i => inv_pos.2 (h i))
  --> ⊢ … = (2 * lf n (fun i => c i * ms (a i)) fun i => ∫ (x : Space), hk (a i)⁻¹ (z i) x * f x) - bf n n (fun i => c i * ms (a i)) (fun i => c i * ms (a i)) fun i j => √(((a i)⁻¹ + (a j)⁻¹)⁻¹ / Real.pi) / Real.pi * Er (((a i)⁻¹ + (a j)⁻¹)⁻¹ * r2 (z i) (z j)) 1
  congr 1
  --> ⊢ (2 * lf n c fun i => ∫ (x : Space), ga (a i) (z i) x * f x) = 2 * lf n (fun i => c i * ms (a i)) fun i => ∫ (x : Space), hk (a i)⁻¹ (z i) x * f x
  · congr 1
    --> ⊢ (lf n c fun i => ∫ (x : Space), ga (a i) (z i) x * f x) = lf n (fun i => c i * ms (a i)) fun i => ∫ (x : Space), hk (a i)⁻¹ (z i) x * f x
    refine rsum fun i _ => ?_
    --> i : ℕ;  x✝ : i < n  ⊢ c i * (fun i => …) i = (fun i => c i * ms (a i)) i * (fun i => …) i
    have := ms_pos (h i)
    --> this : 0 < ms (a i)
    simp only [hk, inv_inv, mul_assoc, integral_const_mul]; /-> ⊢ c i * … = c i * (ms (a i) * ((ms (a i))⁻¹ * ∫ (a_1 : Space), ga (a i) (z i) a_1 * f a_1)) -/ field_simp
  --> ⊢ (bf n n c c …) = …
  · refine rsum fun i _ => rsum fun j _ => ?_
    --> i : ℕ;  x✝¹ : i < n;  j : ℕ;  x✝ : j < n
    --> ⊢ c i * (fun i j => …) i j * c j = (fun i => c i * ms (a i)) i * (fun i j => …) i j * (fun i => c i * ms (a i)) j
    have := h i; have := h j
    --> this✝ : 0 < a i;  this : 0 < a j
    simp only [show ((a i)⁻¹ + (a j)⁻¹)⁻¹ = a i * a j / (a i + a j) by field_simp; ring]; /-> ⊢ c i * (… * …) * c j = c i * ms (a i) * (√(a i * a j / (a i + a j) / Real.pi) / Real.pi * Er (a i * a j / (a i + a j) * r2 (z i) (z j)) 1) * (c j * ms (a j)) -/ ring

end QC
end
end

section
open MeasureTheory Finset Filter Topology
open scoped BoundedContinuousFunction
noncomputable section
namespace QC

section dens
variable {X : Type*} [MeasurableSpace X] (ν : Measure X) {w : X → ℝ}
def wm (w : X → ℝ) : Measure X := ν.withDensity fun x => ENNReal.ofReal (w x)
lemma wm_int (m : Measurable w) (p : ∀ x, 0 ≤ w x) (f : X → ℝ) : ∫ x, f x ∂wm ν w = ∫ x, w x * f x ∂ν := by
  rw [wm, integral_withDensity_eq_integral_toReal_smul m.ennreal_ofReal (by simp)]
  --> ⊢ ∫ (x : X), (ENNReal.ofReal (w x)).toReal • f x ∂ν = ∫ (x : X), w x * f x ∂ν
  simp [p]
lemma wm_hi (m : Measurable w) (p : ∀ x, 0 ≤ w x) (f : X → ℝ) (r) : HI (wm ν w) f r ↔ HI ν (fun x => w x * f x) r := by
  rw [HI, HI, wm_int ν m p, wm, integrable_withDensity_iff_integrable_smul' m.ennreal_ofReal (by simp)]
  --> ⊢ Integrable (fun x => (ENNReal.ofReal (w x)).toReal • f x) ν ∧ ∫ (x : X), w x * f x ∂ν = r ↔ Integrable (fun x => w x * f x) ν ∧ ∫ (x : X), w x * f x ∂ν = r
  simp [p]
lemma wm_prob (p : ∀ x, 0 ≤ w x) (h : HI ν w 1) : IsProbabilityMeasure (wm ν w) :=
  ⟨by rw [wm, withDensity_apply _ .univ, Measure.restrict_univ, ← ofReal_integral_eq_lintegral_ofReal h.1 (ae_of_all _ p), h.2]; /-> ⊢ ENNReal.ofReal 1 = 1 -/ simp⟩
lemma wm_pi [SigmaFinite ν] (p : ∀ x, 0 ≤ w x) (h : HI ν w 1) (N : ℕ) :
    Measure.pi (fun _ : Fin N => wm ν w) = wm (Measure.pi fun _ => ν) fun x => ∏ j, w (x j) := by
  have := wm_prob ν p h
  --> this : IsProbabilityMeasure (wm ν w)
  refine Measure.pi_eq fun s hs => ?_
  --> s : Fin N → Set X;  hs : ∀ (i : Fin N), MeasurableSet (s i)
  --> ⊢ (wm (Measure.pi fun x => ν) fun x => ∏ j, w (x j)) (Set.univ.pi s) = ∏ i, (wm ν w) (s i)
  simp only [wm]
  --> ⊢ ((Measure.pi fun x => ν).withDensity fun x => ENNReal.ofReal (∏ j, w (x j))) (Set.univ.pi s) = ∏ i, (ν.withDensity fun x => ENNReal.ofReal (w x)) (s i)
  rw [withDensity_apply _ (.univ_pi hs), Measure.restrict_pi_pi, ← ofReal_integral_eq_lintegral_ofReal
    (Integrable.fintype_prod fun i => h.1.restrict) (ae_of_all _ fun x => prod_nonneg fun _ _ => p _),
    integral_fintype_prod_eq_prod (fun _ => w), ENNReal.ofReal_prod_of_nonneg fun _ _ => integral_nonneg p]
  --> ⊢ ∏ i, ENNReal.ofReal (∫ (x : X) in s i, w x ∂ν) = ∏ i, (ν.withDensity fun x => ENNReal.ofReal (w x)) (s i)
  exact prod_congr rfl fun i _ => by
    --> i : Fin N;  x✝ : i ∈ univ
    --> ⊢ ENNReal.ofReal (∫ (x : X) in s i, w x ∂ν) = (ν.withDensity fun x => ENNReal.ofReal (w x)) (s i)
    rw [withDensity_apply _ (hs i), ofReal_integral_eq_lintegral_ofReal h.1.restrict (ae_of_all _ p)]
end dens

lemma poinc_half {a : ℝ} {g g' : ℝ → ℝ} (d : ∀ t, HasDerivAt g (g' t) t) (c : Continuous g') (z : g 0 = 0) {R : ℝ} (hR : 0 ≤ R) :
    0 ≤ ∫ t in (-R)..R, Real.exp (-a * t ^ 2) * (g' t * g' t - 2 * a * (g t * g t)) := by
  have cg : Continuous g := continuous_iff_continuousAt.2 fun t => (d t).continuousAt
  have cF : Continuous fun t => Real.exp (-a * t ^ 2) * (g' t * g' t - 2 * a * (g t * g t)) := by fun_prop
  let B := fun t => Real.exp (-a * t ^ 2) * (g t * g t / t)
  have dB : ∀ t, t ≠ 0 → HasDerivAt B _ t := fun t h =>
    ((hasDerivAt_pow 2 t).const_mul (-a)).exp.fun_mul (((d t).fun_mul (d t)).fun_div (hasDerivAt_id' t) h)
  --> dB : ∀ (t : ℝ), t ≠ 0 → HasDerivAt B (Real.exp (-a * t ^ 2) * (-a * (↑2 * t ^ (2 - 1))) * (g t * g t / t) + Real.exp (-a * t ^ 2) * (((g' t * g t + g t * g' t) * t - g t * g t * 1) / t ^ 2)) t
  have cB : Continuous B := continuous_iff_continuousAt.2 fun t => by
    --> t : ℝ  ⊢ ContinuousAt B t
    by_cases h : t = 0
    --> h : t = 0
    · have : B = fun t => Real.exp (-a * t ^ 2) * (g t * dslope g 0 t) := by
        ext t; by_cases h : t = 0
        --> h✝ : t✝ = 0  ⊢ B t = Real.exp (-a * t ^ 2) * (g t * dslope g 0 t)
        · simp [B, h, z]
        --> h✝ : t✝ = 0;  h : ¬t = 0  ⊢ B t = Real.exp (-a * t ^ 2) * (g t * dslope g 0 t)
        · simp only [B, dslope_of_ne _ h, slope_def_field, z]; /-> ⊢ Real.exp (-a * t ^ 2) * (g t * g t / t) = Real.exp (-a * t ^ 2) * (g t * ((g t - 0) / (t - 0))) -/ ring
      rw [this, h]
      --> ⊢ ContinuousAt (fun t => Real.exp (-a * t ^ 2) * (g t * dslope g 0 t)) 0
      exact ContinuousAt.mul (by fun_prop) (cg.continuousAt.mul (continuousAt_dslope_same.2 (d 0).differentiableAt))
    --> h : ¬t = 0
    · exact (dB t h).continuousAt
  have k : ∀ x y, x ≤ y → (∀ t ∈ Set.Ioo x y, t ≠ 0) → B y - B x ≤ ∫ t in x..y, Real.exp (-a * t ^ 2) * (g' t * g' t - 2 * a * (g t * g t)) :=
    fun x y h n => intervalIntegral.sub_le_integral_of_hasDeriv_right_of_le h cB.continuousOn
      (fun t ht => (dB t (n t ht)).hasDerivWithinAt) cF.integrableOn_Icc fun t ht => by
        --> x y : ℝ;  h : x ≤ y;  n : ∀ t ∈ Set.Ioo x y, t ≠ 0;  t : ℝ;  ht : t ∈ Set.Ioo x y
        --> ⊢ Real.exp (-a * t ^ 2) * (-a * (↑2 * t ^ (2 - 1))) * (g t * g t / t) + Real.exp (-a * t ^ 2) * (((g' t * g t + g t * g' t) * t - g t * g t * 1) / t ^ 2) ≤ …
        have := n t ht
        --> this : t ≠ 0
        rw [← sub_nonneg]
        --> ⊢ 0 ≤ … - (Real.exp (-a * t ^ 2) * (-a * (↑2 * t ^ (2 - 1))) * (g t * g t / t) + Real.exp (-a * t ^ 2) * (((g' t * g t + g t * g' t) * t - g t * g t * 1) / t ^ 2))
        refine le_of_le_of_eq (mul_nonneg (Real.exp_pos (-a * t ^ 2)).le (sq_nonneg (g' t - g t / t))) ?_
        --> ⊢ Real.exp (-a * t ^ 2) * (g' t - g t / t) ^ 2 = …
        push_cast; field_simp; /-> ⊢ (t * g' t - g t) ^ 2 = t ^ 2 * (g' t ^ 2 - a * g t ^ 2 * 2) - g t * (-(a * t ^ 2 * g t * 2) + (t * g' t * (1 + 1) - g t)) -/ ring
  rw [← intervalIntegral.integral_add_adjacent_intervals (cF.intervalIntegrable _ 0) (cF.intervalIntegrable _ _)]
  --> ⊢ 0 ≤ (∫ (x : ℝ) in -R..0, Real.exp (-a * x ^ 2) * (g' x * g' x - 2 * a * (g x * g x))) + ∫ (x : ℝ) in 0..R, Real.exp (-a * x ^ 2) * (g' x * g' x - 2 * a * (g x * g x))
  have b1 : 0 ≤ B R := mul_nonneg (Real.exp_pos _).le (div_nonneg (mul_self_nonneg _) hR)
  have b2 : B (-R) ≤ 0 := mul_nonpos_of_nonneg_of_nonpos (Real.exp_pos _).le (div_nonpos_of_nonneg_of_nonpos (mul_self_nonneg _) (by linarith))
  linarith [k 0 R hR fun t h => h.1.ne', k (-R) 0 (by linarith) fun t h => h.2.ne]

def Dec.bcf {f} (h : Dec f) : Space →ᵇ ℝ := .ofNormedAddCommGroup f h.1 _ h.bdd.choose_spec
@[simp] lemma Dec.bcf_apply {f} (h : Dec f) (x) : h.bcf x = f x := rfl

theorem poincare {f f'} (hf : Nice f f') {a : ℝ} (ha : 0 < a) (z : Space) :
    ∫ x, ga a z x * (f x * f x) ≤ (∫ x, ga a z x * f x) ^ 2 / ms a + (∫ x, ga a z x * kd f' f' x) / a := by
  have sp : 0 < √(Real.pi / a) := by positivity
  let w := fun t : ℝ => (√(Real.pi / a))⁻¹ * Real.exp (-a * t ^ 2)
  have wp : ∀ t, 0 ≤ w t := fun t => by positivity
  have wi : HI volume w 1 := (HI.cmul ⟨integrable_exp_neg_mul_sq ha, integral_gaussian a⟩ _).cv (fun _ => rfl) (inv_mul_cancel₀ sp.ne')
  let μ := wm volume w
  have : IsProbabilityMeasure μ := wm_prob _ wp wi
  have one : ∀ g g' : ℝ →ᵇ ℝ, (∀ t, HasDerivAt g (g' t) t) → 2 * a * (av μ (g * g) - av μ g * av μ g) ≤ av μ (g' * g') := by
    intro g g' d
    --> g g' : ℝ →ᵇ ℝ;  d : ∀ (t : ℝ), HasDerivAt (⇑g) (g' t) t
    let H := g' * g' - (2 * a) • ((g - g 0 • 1) * (g - g 0 • 1))
    have i := (wm_hi volume (w := w) (by fun_prop) wp H _).1 ⟨H.integrable μ, rfl⟩
    --> i : HI volume (fun x => w x * H x) (∫ (x : ℝ), H x ∂wm volume w)
    have p : 0 ≤ av μ H := by
      refine le_of_le_of_eq (ge_of_tendsto (intervalIntegral_tendsto_integral i.1 tendsto_neg_atTop_atBot tendsto_id) ?_) i.2
      --> ⊢ ∀ᶠ (c : ℝ) in atTop, 0 ≤ ∫ (x : ℝ) in -c..id c, w x * H x
      filter_upwards [eventually_ge_atTop 0] with R hR
      --> R : ℝ;  hR : 0 ≤ R  ⊢ 0 ≤ ∫ (x : ℝ) in -R..id R, w x * H x
      simp only [w, mul_assoc (√_)⁻¹, intervalIntegral.integral_const_mul]
      --> ⊢ 0 ≤ (√(Real.pi / a))⁻¹ * ∫ (x : ℝ) in -R..id R, Real.exp (-a * x ^ 2) * H x
      refine mul_nonneg (inv_pos.2 sp).le ?_
      --> ⊢ 0 ≤ ∫ (x : ℝ) in -R..id R, Real.exp (-a * x ^ 2) * H x
      simpa [H] using poinc_half (a := a) (fun t => (d t).sub_const (g 0)) g'.continuous (sub_self _) hR
    simp only [H, sub_mul, mul_sub, smul_mul_assoc, mul_smul_comm, one_mul, mul_one, map_sub, map_smul, av_one, smul_eq_mul] at p
    --> p : 0 ≤ (av μ) (g' * g') - (2 * a * (av μ) (g * g) - 2 * a * (g 0 * (av μ) g) - (2 * a * (g 0 * (av μ) g) - 2 * a * (g 0 * g 0)))
    nlinarith [mul_nonneg ha.le (sq_nonneg (av μ g - g 0))]
  let T : C(Fin 3 → ℝ, Space) := ⟨fun y => WithLp.toLp 2 y + z, by fun_prop⟩
  have tr : ∀ {g} (d : Dec g), ∫ x, ga a z x * g x = ms a * av (nu μ 3) (d.bcf.compContinuous T) := fun {g} d => by
    --> g : Space → ℝ;  d : Dec g
    --> ⊢ ∫ (x : Space), ga a z x * g x = ms a * (av (nu μ 3)) (d.bcf.compContinuous T)
    rw [av_apply]
    --> ⊢ ∫ (x : Space), ga a z x * g x = ms a * ∫ (x : Fin 3 → ℝ), (d.bcf.compContinuous T) x ∂nu μ 3
    simp only [nu, μ, wm_pi volume wp wi]
    --> ⊢ ∫ (x : Space), ga a z x * g x = ms a * ∫ (x : Fin 3 → ℝ), (d.bcf.compContinuous T) x ∂wm (Measure.pi fun x => volume) fun x => ∏ j, w (x j)
    rw [wm_int _ (by fun_prop) fun x => prod_nonneg fun _ _ => wp _, ← integral_add_right_eq_self _ z,
      ← (PiLp.volume_preserving_toLp (Fin 3)).integral_comp (MeasurableEquiv.toLp 2 _).measurableEmbedding, ← integral_const_mul]
    --> ⊢ ∫ (x : Fin 3 → ℝ), ga a z (WithLp.toLp 2 x + z) * g (WithLp.toLp 2 x + z) ∂volume = ∫ (a_1 : Fin 3 → ℝ), ms a * ((∏ i, w (a_1 i)) * (d.bcf.compContinuous T) a_1) ∂Measure.pi fun x => volume
    congr 1; ext y
    --> y : Fin 3 → ℝ
    --> ⊢ ga a z (WithLp.toLp 2 y + z) * g (WithLp.toLp 2 y + z) = ms a * ((∏ i, w (y i)) * (d.bcf.compContinuous T) y)
    rw [ms, ← Real.mul_self_sqrt (show 0 ≤ Real.pi / a by positivity), Real.sqrt_mul_self sp.le]
    --> ⊢ … = √(Real.pi / a) * √(Real.pi / a) * √(Real.pi / a) * …
    simp only [Fin.prod_univ_three, w]
    --> ⊢ … = … * ((√(Real.pi / a))⁻¹ * Real.exp (-a * y 0 ^ 2) * ((√(Real.pi / a))⁻¹ * Real.exp (-a * y 1 ^ 2)) * ((√(Real.pi / a))⁻¹ * Real.exp (-a * y 2 ^ 2)) * (d.bcf.compContinuous T) y)
    generalize √(Real.pi / a) = q at *
    --> q : ℝ;  sp : 0 < q
    --> ⊢ … = q * q * q * (q⁻¹ * Real.exp (-a * y 0 ^ 2) * (q⁻¹ * Real.exp (-a * y 1 ^ 2)) * (q⁻¹ * Real.exp (-a * y 2 ^ 2)) * (d.bcf.compContinuous T) y)
    simp [T, ga, r2, mul_add, Real.exp_add]
    --> ⊢ Real.exp (-(a * y 0 ^ 2)) * Real.exp (-(a * y 1 ^ 2)) * Real.exp (-(a * y 2 ^ 2)) * g (WithLp.toLp 2 y + z) = q * q * q * (q⁻¹ * Real.exp (-(a * y 0 ^ 2)) * (q⁻¹ * Real.exp (-(a * y 1 ^ 2))) * (q⁻¹ * Real.exp (-(a * y 2 ^ 2))) * g (WithLp.toLp 2 y + z))
    field_simp
  let F := hf.d.bcf.compContinuous T
  let G := fun k => (hf.d' k).bcf.compContinuous T
  have st : ∀ k, 2 * a * (av (nu μ 3) (F * F) - av (nu μ 3) (Ex μ k F * Ex μ k F)) ≤ av (nu μ 3) (G k * G k) := fun k => by
    --> k : Fin 3
    --> ⊢ 2 * a * ((av (nu μ 3)) (F * F) - (av (nu μ 3)) ((Ex μ k) F * (Ex μ k) F)) ≤ (av (nu μ 3)) (G k * G k)
    rw [← av_Ex μ k (F * F), ← av_Ex μ k (G k * G k), ← map_sub, ← smul_eq_mul, ← map_smul]
    --> ⊢ (av (nu μ 3)) ((2 * a) • ((Ex μ k) (F * F) - (Ex μ k) F * (Ex μ k) F)) ≤ (av (nu μ 3)) ((Ex μ k) (G k * G k))
    refine integral_mono (BoundedContinuousFunction.integrable _ _) (BoundedContinuousFunction.integrable _ _) fun y =>
      one (slice k F y) (slice k (G k) y) fun t => ?_
    --> y : Fin 3 → ℝ;  t : ℝ  ⊢ HasDerivAt (⇑(slice k F y)) ((slice k (G k) y) t) t
    have := (((EuclideanSpace.equiv (Fin 3) ℝ).symm.hasFDerivAt.comp_hasDerivAt t (hasDerivAt_update y k t)).add_const z)
    --> this : HasDerivAt (fun x => (⇑(EuclideanSpace.equiv (Fin 3) ℝ).symm ∘ Function.update y k) x + z) (↑(EuclideanSpace.equiv (Fin 3) ℝ).symm (Pi.single k 1)) t
    exact ((hf.hd.1 _).hasFDerivAt.comp_hasDerivAt t this).congr_deriv (hf.hd.2 k _)
  have cst : Ex μ 2 (Ex μ 1 (Ex μ 0 F)) = Ex μ 2 (Ex μ 1 (Ex μ 0 F)) 0 • 1 := by
    have : ∀ (y : Fin 3 → ℝ) a b c, Function.update (Function.update (Function.update y 2 a) 1 b) 0 c = ![c, b, a] :=
      fun y a b c => by ext i; /-> ha : 0 < a✝;  sp : 0 < √(Real.pi / a✝);  one : ∀ (g g' : ℝ →ᵇ ℝ), … → 2 * a✝ * … ≤ (av μ) (g' * g');  tr : ∀ {g : Space → ℝ} (d : Dec g), ∫ (x : Space), ga a✝ z x * g x = ms a✝ * (av (nu μ 3)) (d.bcf.compContinuous T);  st : ∀ (k : Fin 3), 2 * a✝ * … ≤ (av (nu μ 3)) (G k * G k);  y : Fin 3 → ℝ;  b c : ℝ;  i : Fin 3  ⊢ Function.update (Function.update (Function.update y 2 a) 1 b) 0 c i = ![c, b, a] i -/ fin_cases i <;> rfl
    ext y; /-> y : Fin 3 → ℝ  ⊢ ((Ex μ 2) ((Ex μ 1) ((Ex μ 0) F))) y = (((Ex μ 2) ((Ex μ 1) ((Ex μ 0) F))) 0 • 1) y -/ simp [Ex_apply, this]
  have e := congrArg (av (nu μ 3)) cst
  --> e : (av (nu μ 3)) ((Ex μ 2) ((Ex μ 1) ((Ex μ 0) F))) = (av (nu μ 3)) (((Ex μ 2) ((Ex μ 1) ((Ex μ 0) F))) 0 • 1)
  simp only [av_Ex, map_smul, av_one, smul_eq_mul, mul_one] at e
  --> e : (av (nu μ 3)) F = ((Ex μ 2) ((Ex μ 1) ((Ex μ 0) F))) 0
  rw [← e] at cst
  --> cst : (Ex μ 2) ((Ex μ 1) ((Ex μ 0) F)) = (av (nu μ 3)) F • 1
  have v := var_mono μ 2 1 (Ex μ 0 F)
  --> v : (av (nu μ 3)) ((Ex μ 1) ((Ex μ 0) F) * (Ex μ 1) ((Ex μ 0) F)) - (av (nu μ 3)) ((Ex μ 2) ((Ex μ 1) ((Ex μ 0) F)) * (Ex μ 2) ((Ex μ 1) ((Ex μ 0) F))) ≤ (av (nu μ 3)) ((Ex μ 0) F * (Ex μ 0) F) - (av (nu μ 3)) ((Ex μ 2) ((Ex μ 0) F) * (Ex μ 2) ((Ex μ 0) F))
  simp only [cst, smul_mul_assoc, one_mul, map_smul, av_one, smul_eq_mul] at v
  --> v : … - (av (nu μ 3)) F * ((av (nu μ 3)) F * 1) ≤ …
  have v := mul_le_mul_of_nonneg_left (add_le_add (v.trans (var_mono μ 2 0 F)) (var_mono μ 1 0 F)) ha.le
  --> v : a * (… + (… - (av (nu μ 3)) ((Ex μ 1) ((Ex μ 0) F) * (Ex μ 1) ((Ex μ 0) F)))) ≤ a * ((av (nu μ 3)) (F * F) - (av (nu μ 3)) ((Ex μ 2) F * (Ex μ 2) F) + ((av (nu μ 3)) (F * F) - (av (nu μ 3)) ((Ex μ 1) F * (Ex μ 1) F)))
  have k : (hf.kd hf).bcf.compContinuous T = (1 / 2 : ℝ) • (G 0 * G 0 + G 1 * G 1 + G 2 * G 2) := by
    ext y; simp [G, kd, Fin.sum_univ_three]; /-> y : Fin 3 → ℝ  ⊢ 2⁻¹ * (f' 0 (T y) * f' 0 (T y) + f' 1 (T y) * f' 1 (T y) + f' 2 (T y) * f' 2 (T y)) = 2⁻¹ * (f' 0 (T y) * f' 0 (T y)) + 2⁻¹ * (f' 1 (T y) * f' 1 (T y)) + 2⁻¹ * (f' 2 (T y) * f' 2 (T y)) -/ ring
  rw [tr (hf.d.mul hf.d), tr hf.d, tr (hf.kd hf), k, map_smul, map_add, map_add, smul_eq_mul]
  --> ⊢ ms a * (av (nu μ 3)) (⋯.bcf.compContinuous T) ≤ (ms a * (av (nu μ 3)) (⋯.bcf.compContinuous T)) ^ 2 / ms a + ms a * (1 / 2 * ((av (nu μ 3)) (G 0 * G 0) + (av (nu μ 3)) (G 1 * G 1) + (av (nu μ 3)) (G 2 * G 2))) / a
  change ms a * av _ (F * F) ≤ (ms a * av _ F) ^ 2 / _ + _
  --> ⊢ ms a * (av (nu μ 3)) (F * F) ≤ (ms a * (av (nu μ 3)) F) ^ 2 / ms a + …
  have := ms_pos ha
  --> this : 0 < ms a
  have s0 := st 0; have s1 := st 1; have s2 := st 2
  --> s0 : 2 * a * ((av (nu μ 3)) (F * F) - (av (nu μ 3)) ((Ex μ 0) F * (Ex μ 0) F)) ≤ (av (nu μ 3)) (G 0 * G 0)
  --> s1 : 2 * a * ((av (nu μ 3)) (F * F) - (av (nu μ 3)) ((Ex μ 1) F * (Ex μ 1) F)) ≤ (av (nu μ 3)) (G 1 * G 1)
  --> s2 : 2 * a * ((av (nu μ 3)) (F * F) - (av (nu μ 3)) ((Ex μ 2) F * (Ex μ 2) F)) ≤ (av (nu μ 3)) (G 2 * G 2)
  generalize av (nu μ 3) (F * F) = x at *
  --> x : ℝ
  --> st : ∀ (k : Fin 3), 2 * a * (x - (av (nu μ 3)) ((Ex μ k) F * (Ex μ k) F)) ≤ (av (nu μ 3)) (G k * G k)
  --> v : … ≤ a * (x - … + (x - …))
  --> s0 : 2 * a * (x - (av (nu μ 3)) ((Ex μ 0) F * (Ex μ 0) F)) ≤ (av (nu μ 3)) (G 0 * G 0)
  --> s1 : 2 * a * (x - (av (nu μ 3)) ((Ex μ 1) F * (Ex μ 1) F)) ≤ (av (nu μ 3)) (G 1 * G 1)
  --> s2 : 2 * a * (x - (av (nu μ 3)) ((Ex μ 2) F * (Ex μ 2) F)) ≤ (av (nu μ 3)) (G 2 * G 2)
  --> ⊢ ms a * x ≤ …
  generalize av (nu μ 3) (G 0 * G 0) = x0 at *
  --> x0 : ℝ;  s0 : 2 * a * (x - (av (nu μ 3)) ((Ex μ 0) F * (Ex μ 0) F)) ≤ x0
  --> ⊢ ms a * x ≤ (ms a * (av (nu μ 3)) F) ^ 2 / ms a + ms a * (1 / 2 * (x0 + (av (nu μ 3)) (G 1 * G 1) + (av (nu μ 3)) (G 2 * G 2))) / a
  generalize av (nu μ 3) (G 1 * G 1) = x1 at *
  --> x1 : ℝ;  s1 : 2 * a * (x - (av (nu μ 3)) ((Ex μ 1) F * (Ex μ 1) F)) ≤ x1
  --> ⊢ ms a * x ≤ (ms a * (av (nu μ 3)) F) ^ 2 / ms a + ms a * (1 / 2 * (x0 + x1 + (av (nu μ 3)) (G 2 * G 2))) / a
  generalize av (nu μ 3) (G 2 * G 2) = x2 at *
  --> x2 : ℝ;  s2 : 2 * a * (x - (av (nu μ 3)) ((Ex μ 2) F * (Ex μ 2) F)) ≤ x2
  --> ⊢ ms a * x ≤ (ms a * (av (nu μ 3)) F) ^ 2 / ms a + ms a * (1 / 2 * (x0 + x1 + x2)) / a
  field_simp
  --> ⊢ x * 2 * a ≤ (av (nu μ 3)) F ^ 2 * 2 * a + (x0 + x1 + x2)
  linarith

lemma coul_gen {X : Type*} [MeasurableSpace X] {ν : Measure X} [SigmaFinite ν] {f ρ : X → ℝ} (mf : Measurable f) (mρ : Measurable ρ)
    (p : ∀ x, 0 ≤ f x) {m C R : ℝ} (hm : 0 < m)
    (h : ∀ t : ℝ, HI ν (fun x => f x * Real.exp (-ρ x * t ^ 2)) (C * (ms (m + t ^ 2) * Real.exp (-(m * t ^ 2 / (m + t ^ 2)) * R)))) :
    HI ν (fun x => f x / √(ρ x)) (C * (2 * Real.pi / m * Er (m * R) 1)) := by
  have d : ∀ t : ℝ, HasDerivAt (fun t => Real.pi * √Real.pi / m * Er (m * R) (t * (√(m + t ^ 2))⁻¹))
      (ms (m + t ^ 2) * Real.exp (-(m * t ^ 2 / (m + t ^ 2)) * R)) t := fun t => by
    --> t : ℝ
    --> ⊢ HasDerivAt (fun t => Real.pi * √Real.pi / m * Er (m * R) (t * (√(m + t ^ 2))⁻¹)) (ms (m + t ^ 2) * Real.exp (-(m * t ^ 2 / (m + t ^ 2)) * R)) t
    have q : 0 < m + t ^ 2 := by positivity
    have e := Real.sq_sqrt q.le
    --> e : √(m + t ^ 2) ^ 2 = m + t ^ 2
    have s := Real.sqrt_pos.2 q
    --> s : 0 < √(m + t ^ 2)
    refine (((Er_deriv _ _).comp t ((hasDerivAt_id' t).fun_mul ((isq_deriv q).comp t ((hasDerivAt_pow 2 t).const_add m)))).const_mul _).congr_deriv ?_
    --> ⊢ Real.pi * √Real.pi / m * (Real.exp (-(m * R) * (t * ((fun s => (√s)⁻¹) ∘ fun x => m + x ^ 2) t) ^ 2) * (1 * ((fun s => (√s)⁻¹) ∘ fun x => m + x ^ 2) t + t * (-(√(m + t ^ 2))⁻¹ ^ 3 / 2 * (↑2 * t ^ (2 - 1))))) = ms (m + t ^ 2) * …
    simp only [Function.comp]
    --> ⊢ Real.pi * √Real.pi / m * (Real.exp (-(m * R) * (t * (√(m + t ^ 2))⁻¹) ^ 2) * (1 * (√(m + t ^ 2))⁻¹ + …)) = …
    rw [ms_eq q.le, mul_pow, pow_succ _ 2, inv_pow, e, show -(m * R) * (t ^ 2 * (m + t ^ 2)⁻¹) = -(m * t ^ 2 / (m + t ^ 2)) * R by ring]
    --> ⊢ Real.pi * √Real.pi / m * (… * (1 * (√(m + t ^ 2))⁻¹ + t * (-((m + t ^ 2)⁻¹ * (√(m + t ^ 2))⁻¹) / 2 * (↑2 * t ^ (2 - 1))))) = Real.pi * √Real.pi / ((m + t ^ 2) * √(m + t ^ 2)) * Real.exp (-(m * t ^ 2 / (m + t ^ 2)) * R)
    push_cast; field_simp; /-> ⊢ m + t ^ 2 + -t ^ 2 = m -/ ring
  have l : Tendsto (fun t : ℝ => t * (√(m + t ^ 2))⁻¹) atTop (𝓝 1) := by
    have := (((tendsto_const_nhds (x := m)).div_atTop (tendsto_pow_atTop (α := ℝ) two_ne_zero)).add_const 1).sqrt.inv₀ (by simp)
    --> this : Tendsto (fun x => (√(m / x ^ 2 + 1))⁻¹) atTop (𝓝 (√(0 + 1))⁻¹)
    simp only [zero_add, Real.sqrt_one, inv_one] at this
    --> this : Tendsto (fun x => (√(m / x ^ 2 + 1))⁻¹) atTop (𝓝 1)
    refine this.congr' ?_
    --> ⊢ (fun x => (√(m / x ^ 2 + 1))⁻¹) =ᶠ[atTop] fun t => t * (√(m + t ^ 2))⁻¹
    filter_upwards [eventually_gt_atTop 0] with t ht
    --> t : ℝ;  ht : 0 < t  ⊢ (√(m / t ^ 2 + 1))⁻¹ = t * (√(m + t ^ 2))⁻¹
    rw [div_add_one (by positivity), Real.sqrt_div' _ (sq_nonneg t), Real.sqrt_sq ht.le, inv_div]; /-> ⊢ t / √(m + t ^ 2) = t * (√(m + t ^ 2))⁻¹ -/ rfl
  have l := ((Er_deriv (m * R) 1).continuousAt.tendsto.comp l).const_mul (Real.pi * √Real.pi / m)
  --> l : Tendsto (fun x => Real.pi * √Real.pi / m * (Er (m * R) ∘ fun t => t * (√(m + t ^ 2))⁻¹) x) atTop (𝓝 (Real.pi * √Real.pi / m * Er (m * R) 1))
  have n : ∀ t ∈ Set.Ioi (0 : ℝ), 0 ≤ ms (m + t ^ 2) * Real.exp (-(m * t ^ 2 / (m + t ^ 2)) * R) :=
    fun t _ => (mul_pos (ms_pos (by positivity)) (Real.exp_pos _)).le
  have i : Integrable (fun q : X × ℝ => f q.1 * Real.exp (-ρ q.1 * q.2 ^ 2)) (ν.prod (volume.restrict (Set.Ioi 0))) := by
    rw [integrable_prod_iff' (Measurable.aestronglyMeasurable (by fun_prop))]
    --> ⊢ (∀ᵐ (y : ℝ) ∂volume.restrict (Set.Ioi 0), Integrable (fun x => f (x, y).1 * Real.exp (-ρ (x, y).1 * (x, y).2 ^ 2)) ν) ∧ Integrable (fun y => ∫ (x : X), ‖f (x, y).1 * Real.exp (-ρ (x, y).1 * (x, y).2 ^ 2)‖ ∂ν) (volume.restrict (Set.Ioi 0))
    refine ⟨ae_of_all _ fun t => (h t).1, ((integrableOn_Ioi_deriv_of_nonneg' (fun t _ => d t) n l).const_mul C).congr (ae_of_all _ fun t => ?_)⟩
    --> t : ℝ  ⊢ (fun x => C * (ms (m + x ^ 2) * Real.exp (-(m * x ^ 2 / (m + x ^ 2)) * R))) t = … t
    simp only [← (h t).2, Real.norm_of_nonneg (mul_nonneg (p _) (Real.exp_pos _).le)]
  have sp := Real.sqrt_pos.2 Real.pi_pos
  --> sp : 0 < √Real.pi
  refine (HI.cmul ⟨i.integral_prod_left, integral_integral_swap i⟩ (2 / √Real.pi)).cv (fun x => ?_) ?_
  --> x : X
  --> ⊢ 2 / √Real.pi * ∫ (y : ℝ) in Set.Ioi 0, f (x, y).1 * Real.exp (-ρ (x, y).1 * (x, y).2 ^ 2) = f x / √(ρ x)
  · simp only [integral_const_mul, integral_gaussian_Ioi, Real.sqrt_div Real.pi_pos.le]; /-> ⊢ 2 / √Real.pi * (f x * (√Real.pi / √(ρ x) / 2)) = f x / √(ρ x) -/ field_simp
  --> ⊢ 2 / √Real.pi * ∫ (y : ℝ) in Set.Ioi 0, ∫ (x : X), f (x, y).1 * Real.exp (-ρ (x, y).1 * (x, y).2 ^ 2) ∂ν = C * (2 * Real.pi / m * Er (m * R) 1)
  · simp only [fun t => (h t).2]
    --> ⊢ 2 / √Real.pi * ∫ (y : ℝ) in Set.Ioi 0, C * (ms (m + y ^ 2) * Real.exp (-(m * y ^ 2 / (m + y ^ 2)) * R)) = …
    rw [integral_const_mul, integral_Ioi_of_hasDerivAt_of_nonneg' (fun t _ => d t) n l, zero_mul, Er_scale _ 0]
    --> ⊢ 2 / √Real.pi * (C * (Real.pi * √Real.pi / m * Er (m * R) 1 - Real.pi * √Real.pi / m * (0 * Er (m * R * 0 ^ 2) 1))) = …
    field_simp; /-> ⊢ C * (Er (m * R) 1 - 0 * Er (m * R * 0 ^ 2) 1) = C * Er (m * R) 1 -/ ring

lemma sqrt_r2 (x z : Space) : √(r2 x z) = ‖x - z‖ := by rw [r2_eq, Real.sqrt_sq (norm_nonneg _)]
lemma hi_nuc {p : ℝ} (hp : 0 < p) (P z : Space) :
    HI volume (fun x => ga p P x / ‖x - z‖) (2 * Real.pi / p * Er (p * r2 z P) 1) := by
  refine (coul_gen (f := ga p P) (ρ := fun x => r2 x z) (C := 1) (R := r2 z P) (by fun_prop) (by unfold r2; fun_prop) (fun x => (ga_pos _ _ _).le) hp
    fun t => ?_).cv (fun x => by rw [sqrt_r2]) (one_mul _)
  --> t : ℝ
  --> ⊢ HI volume (fun x => ga p P x * Real.exp (-r2 x z * t ^ 2)) (1 * (ms (p + t ^ 2) * Real.exp (-(p * t ^ 2 / (p + t ^ 2)) * r2 z P)))
  exact (hi_ga2 (show 0 < p + t ^ 2 by positivity) P z).cv (fun x => by unfold ga; ring_nf) (one_mul _).symm
lemma hi_eri {p q : ℝ} (hp : 0 < p) (hq : 0 < q) (P Q : Space) :
    HI (volume.prod volume) (fun x : Space × Space => ga p P x.1 * ga q Q x.2 / ‖x.1 - x.2‖)
      (ms (p + q) * (2 * Real.pi / (p * q / (p + q)) * Er (p * q / (p + q) * r2 Q P) 1)) := by
  refine (coul_gen (f := fun x : Space × Space => ga p P x.1 * ga q Q x.2) (ρ := fun x => r2 x.1 x.2) (by fun_prop) (by unfold r2; /-> ⊢ Measurable fun x => (x.1.ofLp 0 - x.2.ofLp 0) ^ 2 + (x.1.ofLp 1 - x.2.ofLp 1) ^ 2 + (x.1.ofLp 2 - x.2.ofLp 2) ^ 2 -/ fun_prop)
    (fun x => (mul_pos (ga_pos _ _ _) (ga_pos _ _ _)).le) (by positivity) fun t => ?_).cv (fun x => by rw [sqrt_r2]) rfl
  --> t : ℝ
  --> ⊢ HI (volume.prod volume) (fun x => ga p P x.1 * ga q Q x.2 * Real.exp (-r2 x.1 x.2 * t ^ 2)) (ms (p + q) * (ms (p * q / (p + q) + t ^ 2) * Real.exp (-(p * q / (p + q) * t ^ 2 / (p * q / (p + q) + t ^ 2)) * r2 Q P)))
  have e : ∀ x y : Space, Real.exp (-r2 x y * t ^ 2) = ga (t ^ 2) x y := fun x y => by rw [ga, r2_comm]; /-> x y : Space  ⊢ Real.exp (-r2 y x * t ^ 2) = Real.exp (-t ^ 2 * r2 y x) -/ ring_nf
  simp only [e]
  --> ⊢ HI (volume.prod volume) (fun x => ga p P x.1 * ga q Q x.2 * ga (t ^ 2) x.1 x.2) …
  have i : Integrable (fun x : Space × Space => ga p P x.1 * ga q Q x.2 * ga (t ^ 2) x.1 x.2) (volume.prod volume) :=
    ((ga_int hp P).mul_prod (ga_int hq Q)).mul_bdd (c := 1) (Continuous.aestronglyMeasurable (by unfold ga r2; /-> ⊢ Continuous fun x => Real.exp (-t ^ 2 * ((x.2.ofLp 0 - x.1.ofLp 0) ^ 2 + (x.2.ofLp 1 - x.1.ofLp 1) ^ 2 + (x.2.ofLp 2 - x.1.ofLp 2) ^ 2)) -/ fun_prop))
      (ae_of_all _ fun x => by rw [Real.norm_of_nonneg (ga_pos _ _ _).le]; /-> x : Space × Space  ⊢ ga (t ^ 2) x.1 x.2 ≤ 1 -/ exact ga_le (sq_nonneg t) _ _)
  refine ⟨i, ?_⟩
  --> ⊢ ∫ (x : Space × Space), … x ∂volume.prod volume = ms (p + q) * …
  rw [integral_prod _ i]
  --> ⊢ ∫ (x : Space) (y : Space), ga p P (x, y).1 * ga q Q (x, y).2 * ga (t ^ 2) (x, y).1 (x, y).2 = …
  simp only [mul_assoc, integral_const_mul, fun x => (hi_ga2 (show 0 < q + t ^ 2 by positivity) Q x).2, mul_left_comm (ga p P _) (ms _),
    (hi_ga2 (show 0 < p + q * t ^ 2 / (q + t ^ 2) by positivity) P Q).2]
  --> ⊢ ms (q + t ^ 2) * (ms (p + q * t ^ 2 / (q + t ^ 2)) * ga (p * (q * t ^ 2 / (q + t ^ 2)) / (p + q * t ^ 2 / (q + t ^ 2))) P Q) = …
  rw [← mul_assoc, ← mul_assoc, ga]
  --> ⊢ ms (q + t ^ 2) * ms (p + q * t ^ 2 / (q + t ^ 2)) * Real.exp (-… * r2 Q P) = ms (p + q) * ms (p * q / (p + q) + t ^ 2) * …
  congr 1
  --> ⊢ ms (q + t ^ 2) * ms (p + q * t ^ 2 / (q + t ^ 2)) = ms (p + q) * ms (p * q / (p + q) + t ^ 2)
  · exact ms_mul (by positivity) (by positivity) (by positivity) (by positivity) (by field_simp; /-> ⊢ (q + t ^ 2) * p + q * t ^ 2 = q * p + t ^ 2 * (p + q) -/ ring)
  --> ⊢ Real.exp (-(p * (q * t ^ 2 / (q + t ^ 2)) / (p + q * t ^ 2 / (q + t ^ 2))) * r2 Q P) = Real.exp (-(p * q / (p + q) * t ^ 2 / (p * q / (p + q) + t ^ 2)) * r2 Q P)
  · congr 3; field_simp; /-> ⊢ t ^ 2 * (p * q + t ^ 2 * (p + q)) = t ^ 2 * (p * (q + t ^ 2) + q * t ^ 2) -/ ring

end QC
end
end

section
open MeasureTheory Finset
open scoped BoundedContinuousFunction
noncomputable section
namespace QC

def em : ℝ := 1 / 10 ^ 31
lemma em_pos : 0 < em := by unfold em; /-> ⊢ 0 < 1 / 10 ^ 31 -/ positivity
def mm (x : Space) : ℝ := (√(ms (em + em)))⁻¹ * ga em 0 x
lemma msem : 0 < √(ms (em + em)) := Real.sqrt_pos.2 (ms_pos (add_pos em_pos em_pos))
lemma mm_pos (x) : 0 < mm x := mul_pos (inv_pos.2 msem) (ga_pos _ _ _)
@[fun_prop] lemma mm_cont : Continuous mm := by unfold mm; /-> ⊢ Continuous fun x => (√(ms (em + em)))⁻¹ * ga em 0 x -/ fun_prop
lemma mm_hi : HI volume (fun x => mm x * mm x) 1 := by
  have p := ms_pos (add_pos em_pos em_pos)
  --> p : 0 < ms (em + em)
  refine ((hi_ga (add_pos em_pos em_pos) 0).cmul (ms (em + em))⁻¹).cv (fun x => ?_) (inv_mul_cancel₀ p.ne')
  --> x : Space  ⊢ (ms (em + em))⁻¹ * ga (em + em) 0 x = mm x * mm x
  rw [mm, mul_mul_mul_comm, ← mul_inv, Real.mul_self_sqrt p.le, ga, ga, ← Real.exp_add]; /-> ⊢ (ms (em + em))⁻¹ * Real.exp (-(em + em) * r2 x 0) = (ms (em + em))⁻¹ * Real.exp (-em * r2 x 0 + -em * r2 x 0) -/ ring_nf
def mu : Measure Space := wm volume fun x => mm x * mm x
instance : IsProbabilityMeasure mu := wm_prob _ (fun _ => mul_self_nonneg _) mm_hi
abbrev V := Space →ᵇ ℝ
lemma mu_hi (f r) : HI mu f r ↔ HI volume (fun x => mm x * mm x * f x) r :=
  wm_hi volume (by fun_prop) (fun _ => mul_self_nonneg _) f r
lemma mu2_hi (f r) : HI (mu.prod mu) f r ↔ HI (volume.prod volume) (fun x : Space × Space => mm x.1 * mm x.1 * (mm x.2 * mm x.2) * f x) r := by
  rw [← wm_hi _ (w := fun x : Space × Space => mm x.1 * mm x.1 * (mm x.2 * mm x.2)) (by fun_prop) fun _ => mul_nonneg (mul_self_nonneg _) (mul_self_nonneg _)]
  --> ⊢ HI (mu.prod mu) f r ↔ HI (wm (volume.prod volume) fun x => mm x.1 * mm x.1 * (mm x.2 * mm x.2)) f r
  simp only [mu, wm]
  --> ⊢ HI ((volume.withDensity fun x => ENNReal.ofReal (mm x * mm x)).prod (volume.withDensity fun x => ENNReal.ofReal (mm x * mm x))) f r ↔ HI ((volume.prod volume).withDensity fun x => ENNReal.ofReal (mm x.1 * mm x.1 * (mm x.2 * mm x.2))) f r
  rw [prod_withDensity (by fun_prop) (by fun_prop)]
  --> ⊢ HI ((volume.prod volume).withDensity fun z => ENNReal.ofReal (mm z.1 * mm z.1) * ENNReal.ofReal (mm z.2 * mm z.2)) f r ↔ …
  simp only [ENNReal.ofReal_mul (mul_self_nonneg _)]
lemma hi_av (a : V) : HI volume (fun x => mm x * mm x * a x) (av mu a) := (mu_hi _ _).1 ⟨a.integrable _, rfl⟩
lemma hi_ip (a b : V) : HI volume (fun x => (a x * mm x) * (b x * mm x)) (ip mu a b) :=
  (hi_av (a * b)).cv (fun x => by simp; ring) rfl
lemma av_mono {X : Type} [MetricSpace X] [SecondCountableTopology X] [MeasurableSpace X] [BorelSpace X]
    (μ : Measure X) [IsProbabilityMeasure μ] {a b : X →ᵇ ℝ} (h : ∀ x, a x ≤ b x) : av μ a ≤ av μ b :=
  integral_mono (a.integrable _) (b.integrable _) h

open Classical in
def bG (g : ℕ → ℝ) : V := if h : 0 < g 0 then (dec_gn h).bcf else 0
lemma bG_apply {g : ℕ → ℝ} (h : 0 < g 0) (x) : bG g x = gn g x := by simp [bG, h]
def gV (g : ℕ → ℝ) : V := √(ms (em + em)) • bG (g - np em 0)
lemma gV_apply {g : ℕ → ℝ} (h : em < g 0) (x) : gV g x = gn g x / mm x := by
  simp [gV, bG_apply (show 0 < (g - np em 0) 0 by simpa), gn_sub, gn_np, mm]; /-> ⊢ √(ms (em + em)) * (gn g x / ga em 0 x) = gn g x / ((√(ms (em + em)))⁻¹ * ga em 0 x) -/ field_simp
lemma gV_mm {g : ℕ → ℝ} (h : em < g 0) (x) : gV g x * mm x = gn g x := by
  rw [gV_apply h, div_mul_cancel₀ _ (mm_pos x).ne']
lemma ip_gV {g h : ℕ → ℝ} (a : em < g 0) (b : em < h 0) : ip mu (gV g) (gV h) = Iv (g + h) :=
  (hi_ip _ _).eq (hi_gn (add_pos (em_pos.trans a) (em_pos.trans b))) fun x => by rw [gV_mm a, gV_mm b, gn_add]
lemma bG_gV {g h : ℕ → ℝ} (a : 0 < g 0) (b : em < h 0) : bG g * gV h = gV (h + g) := by
  ext x
  --> x : Space  ⊢ (bG g * gV h) x = (gV (h + g)) x
  rw [BoundedContinuousFunction.mul_apply, bG_apply a, gV_apply b, gV_apply (show em < (h + g) 0 from lt_add_of_lt_of_pos b a), gn_add]; /-> ⊢ gn g x * (gn h x / mm x) = gn h x * gn g x / mm x -/ ring
lemma ip_mul (a b c : V) : ip mu (a * b) c = ip mu b (a * c) := by simp only [ip_def]; congr 1; /-> ⊢ a * b * c = b * (a * c) -/ ring
lemma gn_smul {g γ c} (h : gn g = ga γ c) (s : ℝ) : gn (fun k => s * g k) = ga (s * γ) c := by
  ext x
  --> x : Space  ⊢ gn (fun k => s * g k) x = ga (s * γ) c x
  have := Real.exp_injective (congrFun h x)
  --> this : -g 0 * (x.ofLp 0 ^ 2 + x.ofLp 1 ^ 2 + x.ofLp 2 ^ 2) + 2 * (g 1 * x.ofLp 0 + g 2 * x.ofLp 1 + g 3 * x.ofLp 2) - g 4 = -γ * r2 x c
  simp only [gn, ga]; congr 1; /-> ⊢ -(s * g 0) * (x.ofLp 0 ^ 2 + x.ofLp 1 ^ 2 + x.ofLp 2 ^ 2) + 2 * (s * g 1 * x.ofLp 0 + s * g 2 * x.ofLp 1 + s * g 3 * x.ofLp 2) - s * g 4 = -(s * γ) * r2 x c -/ linear_combination s * this

lemma bmul_smul {X : Type} [TopologicalSpace X] (c : ℝ) (a b : X →ᵇ ℝ) : a * (c • b) = c • (a * b) := by ext x; simp; /-> x : X  ⊢ a x * (c * b x) = c * (a x * b x) -/ ring
lemma bsmul_mul {X : Type} [TopologicalSpace X] (c : ℝ) (a b : X →ᵇ ℝ) : (c • a) * b = c • (a * b) := by ext x; simp; /-> x : X  ⊢ c * a x * b x = c * (a x * b x) -/ ring
def cv (n : ℕ) (x : ℕ → ℝ) (v : ℕ → V) : V := ∑ i ∈ range n, x i • v i
lemma cv_apply (n x v y) : cv n x v y = lf n x fun i => v i y := by simp [cv, lf]
lemma ip_cv (n x v w) : ip mu (cv n x v) w = lf n x fun i => ip mu (v i) w := by simp [cv, lf]
lemma ip_cv' (n x v w) : ip mu w (cv n x v) = lf n x fun i => ip mu w (v i) := by simp [cv, lf]
lemma ip_cv2 (n m x y v w) : ip mu (cv n x v) (cv m y w) = bf n m x y fun i j => ip mu (v i) (w j) := bf_bil _ _ _ _ _ _ _
lemma mul_cv (w : V) (n x v) : w * cv n x v = cv n x fun i => w * v i := by simp only [cv, mul_sum, bmul_smul]
lemma cv_sub (n) (x y : ℕ → ℝ) (v) : cv n (fun i => x i - y i) v = cv n x v - cv n y v := by
  ext t; /-> t : Space  ⊢ (cv n (fun i => x i - y i) v) t = (cv n x v - cv n y v) t -/ simp only [BoundedContinuousFunction.sub_apply, cv_apply, lf, sub_mul, sum_sub_distrib]
lemma cv_add (n) (x y : ℕ → ℝ) (v) : cv n (fun i => x i + y i) v = cv n x v + cv n y v := by simp only [cv, add_smul, sum_add_distrib]
lemma cv_cmul (n c) (x : ℕ → ℝ) (v) : cv n (fun i => c * x i) v = c • cv n x v := by simp only [cv, mul_smul, smul_sum]
lemma cv_sum (n m) (x : ℕ → ℕ → ℝ) (v) : cv n (fun i => ∑ j ∈ range m, x i j) v = ∑ j ∈ range m, cv n (fun i => x i j) v := by
  simp only [cv, sum_smul]; /-> ⊢ ∑ x_1 ∈ range n, ∑ i ∈ range m, x x_1 i • v x_1 = ∑ j ∈ range m, ∑ x_1 ∈ range n, x x_1 j • v x_1 -/ exact sum_comm
lemma cv_congr {n x v w} (h : ∀ i < n, v i = w i) : cv n x v = cv n x w := rsum fun i hi => by rw [h i hi]
lemma lf_congr {n x} {f g : ℕ → ℝ} (h : ∀ i < n, f i = g i) : lf n x f = lf n x g := rsum fun i hi => by rw [h i hi]
lemma bf_congr {n m x y} {A B : ℕ → ℕ → ℝ} (h : ∀ i < n, ∀ j < m, A i j = B i j) : bf n m x y A = bf n m x y B :=
  rsum fun i hi => rsum fun j hj => by rw [h i hi j hj]
lemma lf_swap (n m x y) (A : ℕ → ℕ → ℝ) : lf n x (fun i => lf m y (A i)) = lf m y fun j => lf n x fun i => A i j := by
  rw [← bf_lf, bf_tr, bf_lf]

lemma gram_schmidt (v : ℕ → V) (G T : ℕ → ℕ → ℝ) (hG : ∀ z y, G z y = ip mu (v z) (v y))
    (hT : ∀ z k, T z k = (if z = k then 1 else 0) - ∑ y ∈ range z, (∑ l ∈ range 23, G z l * T y l) / bf 23 23 (T y) (T y) G * T y k)
    (p : ∀ y < 23, 0 < bf 23 23 (T y) (T y) G) : ∀ z < 23, ∀ y < 23,
    ip mu ((√(bf 23 23 (T z) (T z) G))⁻¹ • cv 23 (T z) v) ((√(bf 23 23 (T y) (T y) G))⁻¹ • cv 23 (T y) v) = if z = y then 1 else 0 := by
  obtain rfl := funext₂ hG
  --> hG : ∀ (z y : ℕ), (fun a b => ((ip mu) (v a)) (v b)) z y = ((ip mu) (v z)) (v y)
  --> hT : ∀ (z k : ℕ), T z k = (if z = k then 1 else 0) - ∑ y ∈ range z, ((∑ l ∈ range 23, (fun a b => ((ip mu) (v a)) (v b)) z l * T y l) / bf 23 23 (T y) (T y) fun a b => ((ip mu) (v a)) (v b)) * T y k
  --> p : ∀ y < 23, 0 < bf 23 23 (T y) (T y) fun a b => ((ip mu) (v a)) (v b)
  --> ⊢ ∀ z < 23, ∀ y < 23, ((ip mu) ((√(bf 23 23 (T z) (T z) fun a b => ((ip mu) (v a)) (v b)))⁻¹ • cv 23 (T z) v)) ((√(bf 23 23 (T y) (T y) fun a b => ((ip mu) (v a)) (v b)))⁻¹ • cv 23 (T y) v) = if z = y then 1 else 0
  simp only [← ip_cv2] at *
  --> hG : ∀ (z y : ℕ), True
  --> hT : ∀ (z k : ℕ), T z k = (if z = k then 1 else 0) - ∑ x ∈ range z, (∑ x_1 ∈ range 23, ((ip mu) (v z)) (v x_1) * T x x_1) / ((ip mu) (cv 23 (T x) v)) (cv 23 (T x) v) * T x k
  --> p : ∀ y < 23, 0 < ((ip mu) (cv 23 (T y) v)) (cv 23 (T y) v)
  --> ⊢ ∀ z < 23, ∀ y < 23, ((ip mu) ((√(((ip mu) (cv 23 (T z) v)) (cv 23 (T z) v)))⁻¹ • cv 23 (T z) v)) ((√(((ip mu) (cv 23 (T y) v)) (cv 23 (T y) v)))⁻¹ • cv 23 (T y) v) = if z = y then 1 else 0
  have o : ∀ z < 23, ∀ y < z, ip mu (cv 23 (T z) v) (cv 23 (T y) v) = 0 := by
    intro z
    --> z : ℕ  ⊢ z < 23 → ∀ y < z, ((ip mu) (cv 23 (T z) v)) (cv 23 (T y) v) = 0
    induction z using Nat.strong_induction_on with | _ z ih => ?_
    --> ih : ∀ m < z, m < 23 → ∀ y < m, ((ip mu) (cv 23 (T m) v)) (cv 23 (T y) v) = 0
    intro hz y hy
    --> hz : z < 23;  y : ℕ;  hy : y < z
    rw [funext (hT z), cv_sub, cv_sum, map_sub, LinearMap.sub_apply, LinearMap.map_sum₂, sum_eq_single_of_mem y (mem_range.2 hy)]
    --> ⊢ ((ip mu) (cv 23 (fun x => if z = x then 1 else 0) v)) (cv 23 (T y) v) - ((ip mu) (cv 23 (fun i => (∑ x ∈ range 23, ((ip mu) (v z)) (v x) * T y x) / ((ip mu) (cv 23 (T y) v)) (cv 23 (T y) v) * T y i) v)) (cv 23 (T y) v) = 0
    · rw [cv_cmul, map_smul, LinearMap.smul_apply, smul_eq_mul, div_mul_cancel₀ _ (p y (by omega)).ne', ip_cv]
      --> ⊢ (lf 23 (fun x => if z = x then 1 else 0) fun i => ((ip mu) (v i)) (cv 23 (T y) v)) - ∑ x ∈ range 23, ((ip mu) (v z)) (v x) * T y x = 0
      simp [lf, hz, ip_cv', mul_comm]
    --> ⊢ ∀ b ∈ range z, b ≠ y → ((ip mu) (cv 23 (fun i => (∑ x ∈ range 23, ((ip mu) (v z)) (v x) * T b x) / ((ip mu) (cv 23 (T b) v)) (cv 23 (T b) v) * T b i) v)) (cv 23 (T y) v) = 0
    · intro k hk ne
      --> k : ℕ;  hk : k ∈ range z;  ne : k ≠ y
      --> ⊢ ((ip mu) (cv 23 (fun i => (∑ x ∈ range 23, ((ip mu) (v z)) (v x) * T k x) / ((ip mu) (cv 23 (T k) v)) (cv 23 (T k) v) * T k i) v)) (cv 23 (T y) v) = 0
      have hk := mem_range.1 hk
      --> hk : k < z
      rw [cv_cmul, map_smul, LinearMap.smul_apply]
      --> ⊢ (… / …) • ((ip mu) (cv 23 (T k) v)) (cv 23 (T y) v) = 0
      rcases ne.lt_or_gt with h | h
      --> h : k < y
      · rw [ip_comm mu (cv 23 (T k) v) (cv 23 (T y) v), ih y hy (by omega) k h, smul_zero]
      --> h : y < k
      · rw [ih k hk (by omega) y h, smul_zero]
  intro z hz y hy
  --> z : ℕ;  hz : z < 23;  y : ℕ;  hy : y < 23
  simp only [map_smul, LinearMap.smul_apply, smul_eq_mul]
  --> ⊢ … * ((√(((ip mu) (cv 23 (T z) v)) (cv 23 (T z) v)))⁻¹ * ((ip mu) (cv 23 (T z) v)) (cv 23 (T y) v)) = if z = y then 1 else 0
  rcases lt_trichotomy z y with h | rfl | h
  --> h : z < y
  · rw [ip_comm mu (cv 23 (T z) v) (cv 23 (T y) v), o y hy z h]; /-> ⊢ … * (… * 0) = if z = y then 1 else 0 -/ simp [h.ne]
  --> hy : z < 23
  --> ⊢ … * ((√(((ip mu) (cv 23 (T z) v)) (cv 23 (T z) v)))⁻¹ * ((ip mu) (cv 23 (T z) v)) (cv 23 (T z) v)) = if z = z then 1 else 0
  · rw [← mul_assoc, ← mul_inv, Real.mul_self_sqrt (p z hz).le, inv_mul_cancel₀ (p z hz).ne', if_pos rfl]
  --> h : y < z
  · rw [o z hz y h]; simp [h.ne']

def mid (x y : Space) : Space := (1 / 2 : ℝ) • (x + y)
@[simp] lemma mid_self (x) : mid x x = x := by unfold mid; /-> ⊢ (1 / 2) • (x + x) = x -/ module
def pt3 (f : ℕ → ℝ) : Space := !₂[f 0, f 1, f 2]
lemma pt3_apply (f) (d : Fin 3) : pt3 f d = f d := by fin_cases d <;> rfl

lemma grid_cover (f : ℕ → ℝ) (n : ℕ) {r : ℝ} (a : f 0 ≤ r) (b : r ≤ f (n + 1)) : ∃ j < n + 1, f j ≤ r ∧ r ≤ f (j + 1) := by
  induction n with
  | zero => exact ⟨0, by omega, a, b⟩
  | succ n ih =>
    rcases le_total r (f (n + 1)) with h | h
    · obtain ⟨j, hj, e⟩ := ih h; exact ⟨j, by omega, e⟩
    · exact ⟨n + 1, by omega, h, b⟩
lemma exists_t {a b x : ℝ} (h : a ≤ x) (k : x ≤ b) : ∃ t, 0 ≤ t ∧ t ≤ 1 ∧ x = (1 - t) * a + t * b := by
  obtain ⟨s, t, hs, ht, e, f⟩ := Icc_subset_segment (𝕜 := ℝ) ⟨h, k⟩
  exact ⟨t, ht, by linarith, by rw [← f, ← e]; simp⟩
lemma exp_cvx {t : ℝ} (h : 0 ≤ t) (k : t ≤ 1) (a b : ℝ) : Real.exp ((1 - t) * a + t * b) ≤ (1 - t) * Real.exp a + t * Real.exp b :=
  convexOn_exp.2 (Set.mem_univ a) (Set.mem_univ b) (sub_nonneg.2 k) h (by ring)

end QC
end
end

section
open MeasureTheory Finset Numerics
open scoped BoundedContinuousFunction
noncomputable section
namespace QC

lemma tiny_eq : tiny = 10 * em := by unfold tiny em; /-> ⊢ 1e-30 = 10 * (1 / 10 ^ 31) -/ norm_num
lemma pp_em (x) : em < pp x := by rw [pp, tiny_eq]; /-> ⊢ em < |x| + 10 * em -/ linarith [abs_nonneg x, em_pos]
lemma pp_pos (x) : 0 < pp x := em_pos.trans (pp_em x)
lemma al_pos (c) : 0 < al c := pp_pos _
def pt (i : ℕ) : Space := pt3 (posn i)
def Gm (i : ℕ) : Space → ℝ := ga (al (cl i)) (pt i)
lemma GN0 (i) : GN i 0 = al (cl i) := rfl
lemma GN_em (i) : em < GN i 0 := pp_em _
lemma GN_pos (i) : 0 < GN i 0 := pp_pos _
lemma gn_GN (i) : gn (GN i) = Gm i := by rw [Gm, ← gn_np]; /-> ⊢ gn (GN i) = gn (np (al (cl i)) (pt i)) -/ rfl
lemma bGN (i x) : bG (GN i) x = Gm i x := by rw [bG_apply (GN_pos i), gn_GN]
lemma ovl_eq (i j) : ovl i j = ms (al (cl i) + al (cl j)) * ga (red i j) (pt i) (pt j) :=
  (hi_gn (g := GN i + GN j) (add_pos (GN_pos i) (GN_pos j))).eq (hi_ga2 (add_pos (al_pos _) (al_pos _)) _ _) fun x => by
    --> ⊢ gn (GN i + GN j) x = ga (al (cl i)) (pt i) x * ga (al (cl j)) (pt j) x
    rw [gn_add, gn_GN, gn_GN]; /-> ⊢ Gm i x * Gm j x = ga (al (cl i)) (pt i) x * ga (al (cl j)) (pt j) x -/ rfl
lemma mass_eq (i) : mass i = ms (al (cl i)) := (hi_gn (GN_pos i)).eq (hi_ga (al_pos _) (pt i)) fun x => by rw [gn_GN]; /-> ⊢ Gm i x = ga (al (cl i)) (pt i) x -/ rfl
lemma bo_eq (x) : bo x = Er x 1 := by
  simp only [bo]
  --> ⊢ (if x < 13e-9 then boys 0 x else HSP * erf √x / √x) = Er x 1
  split_ifs with h
  --> h : x < 13e-9  ⊢ boys 0 x = Er x 1
  · simp [boys, Er]
  --> h : ¬x < 13e-9  ⊢ HSP * erf √x / √x = Er x 1
  · have p : 0 < x := by norm_num at h; /-> h : 13 / 1000000000 ≤ x -/ linarith
    have := Er_scale 1 √x
    --> this : Er 1 √x = √x * Er (1 * √x ^ 2) 1
    rw [Real.sq_sqrt p.le, one_mul, Er] at this
    --> this : ∫ (t : ℝ) in 0..√x, Real.exp (-1 * t ^ 2) = √x * Er x 1
    simp only [neg_one_mul] at this
    --> this : ∫ (t : ℝ) in 0..√x, Real.exp (-t ^ 2) = √x * Er x 1
    have sp := Real.sqrt_pos.2 Real.pi_pos
    --> sp : 0 < √Real.pi
    rw [Numerics.erf, HSP, this]; /-> ⊢ √Real.pi / 2 * (2 / √Real.pi * (√x * Er x 1)) / √x = Er x 1 -/ field_simp
def chi (p : ℕ) : V := gV (PG p)
lemma PG_em (p) : em < PG p 0 := pp_em _
lemma chi_mm (p x) : chi p x * mm x = Gm (gi p) x := by rw [chi, gV_mm (PG_em p), ← gn_GN]; /-> ⊢ gn (PG p) x = gn (GN (gi p)) x -/ rfl
lemma ip_chi (p a) : ip mu (chi p) (chi a) = SS p a := ip_gV (PG_em p) (PG_em a)
lemma SS_comm (a b) : SS a b = SS b a := by rw [← ip_chi, ip_comm, ip_chi]
def pot (f : V) (i : ℕ) : ℝ := av mu (bG (GN i) * (f * f))
lemma pot_ip (f i) : pot f i = ip mu (bG (GN i) * f) f := by rw [ip_def, mul_assoc]; /-> ⊢ pot f i = (av mu) (bG (GN i) * (f * f)) -/ rfl

lemma rad_pos (j) : 0 < rad j := Real.exp_pos _
lemma en_bound (F : FL) {i} (hi : i < 16) {r : ℝ} (hr : 0 < r) :
    1 / r ≤ ∑ k ∈ range (enN i), enW i k * Real.exp (-al (cl (enI i k)) * r ^ 2) + enE i / r ^ 2 + enC i := by
  obtain ⟨a, b, -⟩ := F.en1 i hi
  --> a : rad 0 ≤ enE i;  b : 1 / rad 18000 ≤ enC i
  have pE : 0 < enE i := pp_pos _
  have pS : 0 ≤ ∑ k ∈ range (enN i), enW i k * Real.exp (-al (cl (enI i k)) * r ^ 2) :=
    sum_nonneg fun _ _ => (mul_pos (pp_pos _) (Real.exp_pos _)).le
  rcases le_total r (rad 0) with h | h
  --> h : r ≤ rad 0
  · have : 1 / r ≤ enE i / r ^ 2 := by rw [div_le_div_iff₀ hr (by positivity)]; /-> ⊢ 1 * r ^ 2 ≤ enE i * r -/ nlinarith
    linarith [one_div_pos.2 (rad_pos 18000)]
  --> h : rad 0 ≤ r
  rcases le_total (rad 18000) r with k | k
  --> k : rad 18000 ≤ r
  · linarith [one_div_le_one_div_of_le (rad_pos _) k, show 0 < enE i / r ^ 2 by positivity]
  --> k : r ≤ rad 18000
  obtain ⟨j, hj, l, u⟩ := grid_cover rad 17999 h k
  --> j : ℕ;  hj : j < 17999 + 1;  l : rad j ≤ r;  u : r ≤ rad (j + 1)
  obtain ⟨c, d⟩ := F.en2 i hi j hj
  --> c : 1 / rad j ≤ enF i (rad j) (rad j);  d : 1 / rad (j + 1) ≤ enF i (rad j) (rad (j + 1))
  have p := rad_pos j
  --> p : 0 < rad j
  have q := rad_pos (j + 1)
  --> q : 0 < rad (j + 1)
  generalize rad j = x at *
  --> x : ℝ;  l : x ≤ r;  c : 1 / x ≤ enF i x x;  d : 1 / rad (j + 1) ≤ enF i x (rad (j + 1));  p : 0 < x
  generalize rad (j + 1) = y at *
  --> y : ℝ;  u : r ≤ y;  q : 0 < y;  d : 1 / y ≤ enF i x y
  trans enF i x r
  --> ⊢ 1 / r ≤ enF i x r
  · obtain ⟨t, t0, t1, e⟩ := exists_t l u
    --> t : ℝ;  t0 : 0 ≤ t;  t1 : t ≤ 1;  e : r = (1 - t) * x + t * y
    let B := ∑ k ∈ range (enN i), enW i k * Real.exp (-al (cl (enI i k)) * x ^ 2) * al (cl (enI i k)) + enE i / x ^ 4
    have pB : 0 ≤ B := add_nonneg (sum_nonneg fun _ _ => (mul_pos (mul_pos (pp_pos _) (Real.exp_pos _)) (al_pos _)).le) (by positivity)
    have f : ∀ s, enF i x s = enF i x x - B * (s ^ 2 - x ^ 2) := fun s => by
      --> s : ℝ  ⊢ enF i x s = enF i x x - B * (s ^ 2 - x ^ 2)
      simp only [enF, B, mul_sub _ (1 : ℝ), sum_sub_distrib, ← mul_assoc, ← sum_mul]; ring
    have t2 := sub_nonneg.2 t1
    --> t2 : 0 ≤ 1 - t
    have g : 1 / r ≤ (1 - t) * (1 / x) + t * (1 / y) := by
      simpa [e] using (convexOn_zpow (𝕜 := ℝ) (-1)).2 (x := x) (y := y) p q t2 t0 (by ring)
    rw [f] at d
    --> d : 1 / y ≤ enF i x x - B * (y ^ 2 - x ^ 2)
    rw [f]
    --> ⊢ 1 / r ≤ enF i x x - B * (r ^ 2 - x ^ 2)
    refine g.trans ((add_le_add (mul_le_mul_of_nonneg_left c t2) (mul_le_mul_of_nonneg_left d t0)).trans ?_)
    --> ⊢ (1 - t) * enF i x x + t * (enF i x x - B * (y ^ 2 - x ^ 2)) ≤ enF i x x - B * (r ^ 2 - x ^ 2)
    rw [e]; /-> ⊢ … ≤ enF i x x - B * (((1 - t) * x + t * y) ^ 2 - x ^ 2) -/ linarith [show 0 ≤ B * t * (1 - t) * (x - y) ^ 2 by positivity]
  --> ⊢ enF i x r ≤ ∑ k ∈ range (enN i), enW i k * Real.exp (-al (cl (enI i k)) * r ^ 2) + enE i / r ^ 2 + enC i
  · unfold enF
    --> ⊢ ∑ k ∈ range (enN i), enW i k * Real.exp (-al (cl (enI i k)) * x ^ 2) * (1 - al (cl (enI i k)) * (r ^ 2 - x ^ 2)) + enE i * (2 * x ^ 2 - r ^ 2) / x ^ 4 + enC i ≤ …
    refine add_le_add (add_le_add (rle fun k _ => ?_) ?_) le_rfl
    --> k : ℕ;  x✝ : k < enN i
    --> ⊢ enW i k * Real.exp (-al (cl (enI i k)) * x ^ 2) * (1 - al (cl (enI i k)) * (r ^ 2 - x ^ 2)) ≤ enW i k * Real.exp (-al (cl (enI i k)) * r ^ 2)
    · rw [mul_assoc]
      --> ⊢ enW i k * (… * …) ≤ …
      refine mul_le_mul_of_nonneg_left ((mul_le_mul_of_nonneg_left (Real.one_sub_le_exp_neg _) (Real.exp_pos _).le).trans_eq ?_) (pp_pos _).le
      --> ⊢ … * Real.exp (-(al (cl (enI i k)) * (r ^ 2 - x ^ 2))) = …
      rw [← Real.exp_add]; congr 1; /-> ⊢ -al (cl (enI i k)) * x ^ 2 + -(al (cl (enI i k)) * (r ^ 2 - x ^ 2)) = -al (cl (enI i k)) * r ^ 2 -/ ring
    --> ⊢ enE i * (2 * x ^ 2 - r ^ 2) / x ^ 4 ≤ enE i / r ^ 2
    · rw [div_le_div_iff₀ (by positivity) (by positivity)]
      --> ⊢ enE i * (2 * x ^ 2 - r ^ 2) * r ^ 2 ≤ enE i * x ^ 4
      linarith [show 0 ≤ enE i * (x ^ 2 - r ^ 2) ^ 2 by positivity]

lemma ee_bound (F : FL) {r : ℝ} (hr : 0 < r) : ∑ k ∈ range nLv, eeW k * Real.exp (-eeA k * r ^ 2) ≤ 1 / r := by
  have pA : ∀ k, 0 < eeA k := fun _ => pp_pos _
  have pW : ∀ k, 0 < eeW k := fun _ => pp_pos _
  rcases le_total r (rad 0) with h | h
  --> h : r ≤ rad 0
  · exact (rle fun k _ => mul_le_of_le_one_right (pW k).le (Real.exp_le_one_iff.2 (by nlinarith [pA k, sq_nonneg r]))).trans
      (F.ee1.1.trans (one_div_le_one_div_of_le hr h))
  --> h : rad 0 ≤ r
  rcases le_total (rad 18000) r with k | k
  --> k : rad 18000 ≤ r
  · trans (∑ k ∈ range nLv, eeW k / eeA k) / r ^ 2
    --> ⊢ ∑ k ∈ range nLv, eeW k * Real.exp (-eeA k * r ^ 2) ≤ (∑ k ∈ range nLv, eeW k / eeA k) / r ^ 2
    · rw [sum_div]
      --> ⊢ ∑ k ∈ range nLv, eeW k * Real.exp (-eeA k * r ^ 2) ≤ ∑ i ∈ range nLv, eeW i / eeA i / r ^ 2
      refine rle fun k _ => ?_
      --> k : ℕ;  x✝ : k < nLv  ⊢ eeW k * Real.exp (-eeA k * r ^ 2) ≤ eeW k / eeA k / r ^ 2
      rw [div_div, neg_mul, Real.exp_neg, ← div_eq_mul_inv]
      --> ⊢ eeW k / Real.exp (eeA k * r ^ 2) ≤ eeW k / (eeA k * r ^ 2)
      exact div_le_div_of_nonneg_left (pW k).le (by have := pA k; positivity) (by linarith [Real.add_one_le_exp (eeA k * r ^ 2)])
    --> ⊢ (∑ k ∈ range nLv, eeW k / eeA k) / r ^ 2 ≤ 1 / r
    · rw [div_le_div_iff₀ (by positivity) hr]; /-> ⊢ (∑ k ∈ range nLv, eeW k / eeA k) * r ≤ 1 * r ^ 2 -/ nlinarith [F.ee1.2]
  --> k : r ≤ rad 18000
  obtain ⟨j, hj, l, u⟩ := grid_cover rad 17999 h k
  --> j : ℕ;  hj : j < 17999 + 1;  l : rad j ≤ r;  u : r ≤ rad (j + 1)
  obtain ⟨c, d⟩ := F.ee2 j hj
  --> c : eeF j ≤ 1 / rad j;  d : eeF (j + 1) ≤ (3 * rad j ^ 2 - rad (j + 1) ^ 2) / (2 * rad j ^ 3)
  unfold eeF at c d
  --> c : ∑ k ∈ range nLv, eeW k * Real.exp (-eeA k * rad j ^ 2) ≤ 1 / rad j
  --> d : ∑ k ∈ range nLv, eeW k * Real.exp (-eeA k * rad (j + 1) ^ 2) ≤ …
  have p := rad_pos j
  --> p : 0 < rad j
  generalize rad j = x at *
  --> x : ℝ;  l : x ≤ r;  c : ∑ k ∈ range nLv, eeW k * Real.exp (-eeA k * x ^ 2) ≤ 1 / x
  --> d : ∑ k ∈ range nLv, eeW k * Real.exp (-eeA k * rad (j + 1) ^ 2) ≤ (3 * x ^ 2 - rad (j + 1) ^ 2) / (2 * x ^ 3)
  --> p : 0 < x
  generalize rad (j + 1) = y at *
  --> y : ℝ;  u : r ≤ y
  --> d : ∑ k ∈ range nLv, eeW k * Real.exp (-eeA k * y ^ 2) ≤ (3 * x ^ 2 - y ^ 2) / (2 * x ^ 3)
  obtain ⟨t, t0, t1, e⟩ := exists_t (pow_le_pow_left₀ p.le l 2) (pow_le_pow_left₀ hr.le u 2)
  --> t : ℝ;  t0 : 0 ≤ t;  t1 : t ≤ 1;  e : r ^ 2 = (1 - t) * x ^ 2 + t * y ^ 2
  refine le_trans ?_ ((add_le_add (mul_le_mul_of_nonneg_left c (sub_nonneg.2 t1)) (mul_le_mul_of_nonneg_left d t0)).trans ?_)
  --> ⊢ … ≤ (1 - t) * ∑ k ∈ range nLv, eeW k * Real.exp (-eeA k * x ^ 2) + t * ∑ k ∈ range nLv, eeW k * Real.exp (-eeA k * y ^ 2)
  · rw [mul_sum, mul_sum, ← sum_add_distrib]
    --> ⊢ … ≤ ∑ x_1 ∈ range nLv, ((1 - t) * (eeW x_1 * Real.exp (-eeA x_1 * x ^ 2)) + t * (eeW x_1 * Real.exp (-eeA x_1 * y ^ 2)))
    refine rle fun k _ => ?_
    --> k : ℕ;  x✝ : k < nLv
    --> ⊢ eeW k * Real.exp (-eeA k * r ^ 2) ≤ (1 - t) * (eeW k * Real.exp (-eeA k * x ^ 2)) + t * (eeW k * Real.exp (-eeA k * y ^ 2))
    rw [show -eeA k * r ^ 2 = (1 - t) * (-eeA k * x ^ 2) + t * (-eeA k * y ^ 2) by rw [e]; /-> ⊢ -eeA k * ((1 - t) * x ^ 2 + t * y ^ 2) = (1 - t) * (-eeA k * x ^ 2) + t * (-eeA k * y ^ 2) -/ ring]
    --> ⊢ eeW k * Real.exp ((1 - t) * (-eeA k * x ^ 2) + t * (-eeA k * y ^ 2)) ≤ …
    exact (mul_le_mul_of_nonneg_left (exp_cvx t0 t1 _ _) (pW k).le).trans_eq (by ring)
  --> ⊢ (1 - t) * (1 / x) + t * ((3 * x ^ 2 - y ^ 2) / (2 * x ^ 3)) ≤ 1 / r
  · trans (3 * x ^ 2 - r ^ 2) / (2 * x ^ 3)
    --> ⊢ (1 - t) * (1 / x) + t * ((3 * x ^ 2 - y ^ 2) / (2 * x ^ 3)) ≤ (3 * x ^ 2 - r ^ 2) / (2 * x ^ 3)
    · rw [e]; apply le_of_eq; field_simp; /-> ⊢ (1 - t) * x ^ 2 * 2 + t * (x ^ 2 * 3 - y ^ 2) = x ^ 2 * 3 - ((1 - t) * x ^ 2 + t * y ^ 2) -/ ring
    --> ⊢ (3 * x ^ 2 - r ^ 2) / (2 * x ^ 3) ≤ 1 / r
    · rw [div_le_div_iff₀ (by positivity) hr]; /-> ⊢ (3 * x ^ 2 - r ^ 2) * r ≤ 1 * (2 * x ^ 3) -/ linarith [show 0 ≤ (r - x) ^ 2 * (r + 2 * x) by positivity]

lemma upn_ge {a t : ℝ} (ha : 0 < a) (t0 : 0 ≤ t) (t1 : t ≤ 1) (h x : ℝ) :
    Real.exp (-a * (x + t * h) ^ 2) ≤ (1 - t) * upn a h x + t * upn a h (x + h) :=
  le_trans (Real.exp_le_exp.2 (by linarith [show 0 ≤ a * (h * (t - 1 / 2)) ^ 2 by positivity])) (exp_cvx t0 t1 _ _)
lemma lon_nn (a h x) : 0 ≤ lon a h x := by
  simp only [lon]; split_ifs
  --> h✝ : a * h * (2 * |x| + h) < 1
  --> ⊢ 0 ≤ Real.exp (-a * (x * x)) / (1 + a * h * (2 * |x| + h) * (a * h * (2 * |x| + h)) / 4)
  · exact div_nonneg (Real.exp_pos _).le (add_nonneg zero_le_one (div_nonneg (mul_self_nonneg _) (by norm_num)))
  --> h✝ : ¬a * h * (2 * |x| + h) < 1  ⊢ 0 ≤ 0
  · rfl
lemma lon_le {a t h : ℝ} (ha : 0 < a) (hh : 0 < h) (t0 : 0 ≤ t) (t1 : t ≤ 1) (x : ℝ) :
    (1 - t) * lon a h x + t * lon a h (x + h) ≤ Real.exp (-a * (x + t * h) ^ 2) := by
  have t2 := sub_nonneg.2 t1
  --> t2 : 0 ≤ 1 - t
  obtain ⟨D, hD⟩ : ∃ D, D = a * h * (2 * x + h) := ⟨_, rfl⟩
  have b : ∀ y, (y = x ∨ y = x + h) → |D| ≤ a * h * (2 * |y| + h) := fun y hy => by
    --> y : ℝ;  hy : y = x ∨ y = x + h  ⊢ |D| ≤ a * h * (2 * |y| + h)
    rw [hD, abs_mul, abs_of_pos (mul_pos ha hh)]
    --> ⊢ a * h * |2 * x + h| ≤ a * h * (2 * |y| + h)
    gcongr
    --> ⊢ |2 * x + h| ≤ 2 * |y| + h
    rw [abs_le]; /-> ⊢ -(2 * |y| + h) ≤ 2 * x + h ∧ 2 * x + h ≤ 2 * |y| + h -/ constructor <;> rcases hy with e | e <;> linarith [le_abs_self y, neg_abs_le y]
  rcases le_total 1 |D| with d | d
  --> d : 1 ≤ |D|
  · simp only [lon, if_neg (d.trans (b x (.inl rfl))).not_gt, if_neg (d.trans (b _ (.inr rfl))).not_gt]
    --> ⊢ (1 - t) * 0 + t * 0 ≤ Real.exp (-a * (x + t * h) ^ 2)
    simp [(Real.exp_pos _).le]
  --> d : |D| ≤ 1
  have l : ∀ y s, (y = x ∨ y = x + h) → |s| ≤ 1 → -a * (y * y) ≤ -a * (x + t * h) ^ 2 + s * D →
      lon a h y ≤ Real.exp (-a * (x + t * h) ^ 2) * (1 + s * D + (s * D) ^ 2) / (1 + D * D / 4) := fun y s hy hs e => by
    --> y s : ℝ;  hy : y = x ∨ y = x + h;  hs : |s| ≤ 1;  e : -a * (y * y) ≤ -a * (x + t * h) ^ 2 + s * D
    --> ⊢ lon a h y ≤ Real.exp (-a * (x + t * h) ^ 2) * (1 + s * D + (s * D) ^ 2) / (1 + D * D / 4)
    have q : 0 < 1 + D * D / 4 := by linarith [mul_self_nonneg D]
    have m : Real.exp (-a * (y * y)) ≤ Real.exp (-a * (x + t * h) ^ 2) * (1 + s * D + (s * D) ^ 2) := by
      refine (Real.exp_le_exp.2 e).trans ?_
      --> ⊢ Real.exp (-a * (x + t * h) ^ 2 + s * D) ≤ Real.exp (-a * (x + t * h) ^ 2) * (1 + s * D + (s * D) ^ 2)
      rw [Real.exp_add]; gcongr
      --> ⊢ Real.exp (s * D) ≤ 1 + s * D + (s * D) ^ 2
      linarith [(abs_le.1 (Real.abs_exp_sub_one_sub_id_le (x := s * D) (by rw [abs_mul]; exact mul_le_one₀ hs (abs_nonneg _) d))).2]
    refine le_trans ?_ (div_le_div_of_nonneg_right m q.le)
    --> ⊢ lon a h y ≤ Real.exp (-a * (y * y)) / (1 + D * D / 4)
    simp only [lon]; split_ifs
    --> h✝ : a * h * (2 * |y| + h) < 1
    --> ⊢ Real.exp (-a * (y * y)) / (1 + a * h * (2 * |y| + h) * (a * h * (2 * |y| + h)) / 4) ≤ …
    · exact div_le_div_of_nonneg_left (Real.exp_pos _).le q (by linarith [mul_self_le_mul_self (abs_nonneg D) (b y hy), abs_mul_abs_self D])
    --> h✝ : ¬a * h * (2 * |y| + h) < 1  ⊢ 0 ≤ Real.exp (-a * (y * y)) / (1 + D * D / 4)
    · positivity
  have n : 0 ≤ a * t * (1 - t) * h ^ 2 := by positivity
  refine (add_le_add (mul_le_mul_of_nonneg_left (l x t (.inl rfl) (by rwa [abs_of_nonneg t0]) (by rw [hD]; linarith)) t2)
    (mul_le_mul_of_nonneg_left (l _ (t - 1) (.inr rfl) (abs_le.2 ⟨by linarith, by linarith⟩) (by rw [hD]; linarith)) t0)).trans ?_
  --> ⊢ (1 - t) * (Real.exp (-a * (x + t * h) ^ 2) * (1 + t * D + (t * D) ^ 2) / (1 + D * D / 4)) + t * (Real.exp (-a * (x + t * h) ^ 2) * (1 + (t - 1) * D + ((t - 1) * D) ^ 2) / (1 + D * D / 4)) ≤ Real.exp (-a * (x + t * h) ^ 2)
  rw [← mul_div_assoc, ← mul_div_assoc, ← add_div, div_le_iff₀ (by linarith [mul_self_nonneg D])]
  --> ⊢ (1 - t) * (Real.exp (-a * (x + t * h) ^ 2) * (1 + t * D + (t * D) ^ 2)) + t * (Real.exp (-a * (x + t * h) ^ 2) * …) ≤ Real.exp (-a * (x + t * h) ^ 2) * (1 + D * D / 4)
  linarith [show 0 ≤ Real.exp (-a * (x + t * h) ^ 2) * (D * (t - 1 / 2)) ^ 2 by positivity]

def InB (n : ℕ) (x : Space) : Prop := ∀ d : Fin 3, bLo n d ≤ x d ∧ x d ≤ bHi n d
lemma QS_eq {q i} (h : i < QN q) : QS q i = if 0 < QCf q i then 1 else 0 := by simp [QS, h]
lemma far_ge {n x} (b : InB n x) {i} (h : i < QN (bQ n)) : QCf (bQ n) i * Gm i x ≤ far n i := by
  rw [far, QS_eq h]
  --> ⊢ QCf (bQ n) i * Gm i x ≤ if (if 0 < QCf (bQ n) i then 1 else 0) = 0 then 0 else QCf (bQ n) i * Real.exp (-GN i 0 * (gapd n i 0 + gapd n i 1 + gapd n i 2))
  by_cases p : 0 < QCf (bQ n) i
  --> p : 0 < QCf (bQ n) i
  · simp only [p, if_true, one_ne_zero, if_false]
    --> ⊢ QCf (bQ n) i * Gm i x ≤ QCf (bQ n) i * Real.exp (-GN i 0 * (gapd n i 0 + gapd n i 1 + gapd n i 2))
    have g : ∀ d : Fin 3, gapd n i d ≤ (x d - pt i d) ^ 2 := fun d => by
      --> d : Fin 3  ⊢ gapd n i ↑d ≤ (x.ofLp d - (pt i).ofLp d) ^ 2
      rw [gapd, ← sq_abs (x d - _), pt, pt3_apply]
      --> ⊢ max (max (bLo n ↑d - posn i ↑d) (posn i ↑d - bHi n ↑d)) 0 ^ 2 ≤ |x.ofLp d - posn i ↑d| ^ 2
      refine pow_le_pow_left₀ (le_max_right _ _) (max_le (max_le ?_ ?_) (abs_nonneg _)) 2 <;>
        linarith [le_abs_self (x d - posn i d), neg_abs_le (x d - posn i d), (b d).1, (b d).2]
    exact mul_le_mul_of_nonneg_left (Real.exp_le_exp.2 (mul_le_mul_of_nonpos_left (add_le_add (add_le_add (g 0) (g 1)) (g 2))
      (neg_nonpos.2 (al_pos _).le))) p.le
  --> p : ¬0 < QCf (bQ n) i
  · simp only [p, if_false, if_true]; /-> ⊢ QCf (bQ n) i * Gm i x ≤ 0 -/ exact mul_nonpos_of_nonpos_of_nonneg (not_lt.1 p) (ga_pos _ _ _).le

lemma leaf_ok {n x} (b : InB n x) (lt : ∀ d < 3, bLo n d < bHi n d)
    (ix : ∀ t < bN n, bI (bO n + t) < QN (bQ n) ∧ ∀ s < t, bI (bO n + s) < bI (bO n + t)) (z : leaf n = 0) :
    ∑ i ∈ range (QN (bQ n)), QCf (bQ n) i * Gm i x ≤ QL (bQ n) := by
  simp only [leaf, sum_eq_zero_iff, mem_range, ite_eq_left_iff, one_ne_zero, imp_false, not_not] at z
  --> z : ∀ i < 8, ∀ i_1 < 8, ∀ i_2 < 8, ∑ x ∈ range (bN n), QCf (bQ n) (bI (bO n + x)) * node n (bI (bO n + x)) 0 i * node n (bI (bO n + x)) 1 i_1 * node n (bI (bO n + x)) 2 i_2 ≤ QL (bQ n) - (∑ i ∈ range (QN (bQ n)), far n i - ∑ t ∈ range (bN n), far n (bI (bO n + t)))
  set r := QL (bQ n) - _ with hr
  have o : ∀ d : Fin 3, ∃ L : ℕ → ℝ, (∀ A : ℕ → ℝ, (∀ k < 8, ∑ t ∈ range (bN n), A t * node n (bI (bO n + t)) d k ≤ r) →
      ∑ t ∈ range (bN n), A t * L (bI (bO n + t)) ≤ r) ∧ ∀ i, (QS (bQ n) i = 1 → Real.exp (-GN i 0 * (x d - pt i d) ^ 2) ≤ L i) ∧
      (QS (bQ n) i ≠ 1 → 0 ≤ L i ∧ L i ≤ Real.exp (-GN i 0 * (x d - pt i d) ^ 2)) := fun d => by
    --> d : Fin 3
    --> ⊢ ∃ L, (∀ (A : ℕ → ℝ), (∀ k < 8, ∑ t ∈ range (bN n), A t * node n (bI (bO n + t)) (↑d) k ≤ r) → ∑ t ∈ range (bN n), A t * L (bI (bO n + t)) ≤ r) ∧ ∀ (i : ℕ), (QS (bQ n) i = 1 → Real.exp (-GN i 0 * (x.ofLp d - (pt i).ofLp d) ^ 2) ≤ L i) ∧ (QS (bQ n) i ≠ 1 → 0 ≤ L i ∧ L i ≤ Real.exp (-GN i 0 * (x.ofLp d - (pt i).ofLp d) ^ 2))
    obtain ⟨k, hk, l, u⟩ := grid_cover (fun k => bLo n d + k * ((bHi n d - bLo n d) / 7)) 6 (r := x d) (by simpa using (b d).1)
      (by push_cast; /-> ⊢ x.ofLp d ≤ bLo n ↑d + 7 * ((bHi n ↑d - bLo n ↑d) / 7) -/ linarith [(b d).2])
    --> k : ℕ;  hk : k < 6 + 1;  l : bLo n ↑d + ↑k * ((bHi n ↑d - bLo n ↑d) / 7) ≤ x.ofLp d
    --> u : x.ofLp d ≤ bLo n ↑d + ↑(k + 1) * ((bHi n ↑d - bLo n ↑d) / 7)
    obtain ⟨t, t0, t1, e⟩ := exists_t l u
    --> t : ℝ;  t0 : 0 ≤ t;  t1 : t ≤ 1
    --> e : x.ofLp d = (1 - t) * (bLo n ↑d + ↑k * ((bHi n ↑d - bLo n ↑d) / 7)) + t * (bLo n ↑d + ↑(k + 1) * ((bHi n ↑d - bLo n ↑d) / 7))
    have t2 := sub_nonneg.2 t1
    --> t2 : 0 ≤ 1 - t
    refine ⟨fun i => (1 - t) * node n i d k + t * node n i d (k + 1), fun A h => ?_, fun i => ?_⟩
    --> A : ℕ → ℝ;  h : ∀ k < 8, ∑ t ∈ range (bN n), A t * node n (bI (bO n + t)) (↑d) k ≤ r
    --> ⊢ ∑ t_1 ∈ range (bN n), A t_1 * (fun i => (1 - t) * node n i (↑d) k + t * node n i (↑d) (k + 1)) (bI (bO n + t_1)) ≤ r
    · simp only [mul_add, sum_add_distrib, mul_left_comm (A _), ← mul_sum]
      --> ⊢ (1 - t) * ∑ i ∈ range (bN n), A i * node n (bI (bO n + i)) (↑d) k + t * ∑ i ∈ range (bN n), A i * node n (bI (bO n + i)) (↑d) (k + 1) ≤ r
      nlinarith [h k (by omega), h (k + 1) (by omega)]
    --> i : ℕ
    --> ⊢ (QS (bQ n) i = 1 → … ≤ (fun i => (1 - t) * node n i (↑d) k + t * node n i (↑d) (k + 1)) i) ∧ (QS (bQ n) i ≠ 1 → 0 ≤ (fun i => (1 - t) * node n i (↑d) k + t * node n i (↑d) (k + 1)) i ∧ (fun i => (1 - t) * node n i (↑d) k + t * node n i (↑d) (k + 1)) i ≤ …)
    have hh : 0 < (bHi n d - bLo n d) / 7 := by linarith [lt d d.2]
    simp only [node]
    generalize (bHi n d - bLo n d) / 7 = h at *
    --> h : ℝ;  l : bLo n ↑d + ↑k * h ≤ x.ofLp d;  u : x.ofLp d ≤ bLo n ↑d + ↑(k + 1) * h
    --> e : x.ofLp d = (1 - t) * (bLo n ↑d + ↑k * h) + t * (bLo n ↑d + ↑(k + 1) * h);  hh : 0 < h  ⊢ (long)
    rw [show x d - pt i d = bLo n d + k * h - posn i d + t * h by rw [e, pt, pt3_apply]; push_cast; /-> ⊢ (1 - t) * (bLo n ↑d + ↑k * h) + t * (bLo n ↑d + (↑k + 1) * h) - posn i ↑d = … -/ ring,
      show bLo n d + (k + 1 : ℕ) * h - posn i d = bLo n d + k * h - posn i d + h by push_cast; /-> ⊢ bLo n ↑d + (↑k + 1) * h - posn i ↑d = bLo n ↑d + ↑k * h - posn i ↑d + h -/ ring]
    refine ⟨fun s => ?_, fun s => ?_⟩
    --> s : QS (bQ n) i = 1
    --> ⊢ Real.exp (-GN i 0 * (bLo n ↑d + ↑k * h - posn i ↑d + t * h) ^ 2) ≤ ((1 - t) * if QS (bQ n) i = 1 then upn (GN i 0) h (bLo n ↑d + ↑k * h - posn i ↑d) else lon (GN i 0) h (bLo n ↑d + ↑k * h - posn i ↑d)) + t * if QS (bQ n) i = 1 then upn (GN i 0) h (bLo n ↑d + ↑k * h - posn i ↑d + h) else lon (GN i 0) h (bLo n ↑d + ↑k * h - posn i ↑d + h)
    · simp only [if_pos s]; /-> ⊢ … ≤ (1 - t) * … + t * … -/ exact upn_ge (GN_pos i) t0 t1 _ _
    --> s : QS (bQ n) i ≠ 1  ⊢ (long)
    · simp only [if_neg s]
      --> ⊢ 0 ≤ (1 - t) * lon (GN i 0) h (bLo n ↑d + ↑k * h - posn i ↑d) + t * lon (GN i 0) h (bLo n ↑d + ↑k * h - posn i ↑d + h) ∧ (1 - t) * lon (GN i 0) h (bLo n ↑d + ↑k * h - posn i ↑d) + t * lon (GN i 0) h (bLo n ↑d + ↑k * h - posn i ↑d + h) ≤ Real.exp (-GN i 0 * (bLo n ↑d + ↑k * h - posn i ↑d + t * h) ^ 2)
      exact ⟨add_nonneg (mul_nonneg t2 (lon_nn _ _ _)) (mul_nonneg t0 (lon_nn _ _ _)), lon_le (GN_pos i) hh t0 t1 _⟩
  choose L c s using o
  --> L : Fin 3 → ℕ → ℝ
  --> c : ∀ (d : Fin 3) (A : ℕ → ℝ), (∀ k < 8, ∑ t ∈ range (bN n), A t * node n (bI (bO n + t)) (↑d) k ≤ r) → ∑ t ∈ range (bN n), A t * L d (bI (bO n + t)) ≤ r
  --> s : ∀ (d : Fin 3) (i : ℕ), (QS (bQ n) i = 1 → Real.exp (-GN i 0 * (x.ofLp d - (pt i).ofLp d) ^ 2) ≤ L d i) ∧ (QS (bQ n) i ≠ 1 → 0 ≤ L d i ∧ L d i ≤ Real.exp (-GN i 0 * (x.ofLp d - (pt i).ofLp d) ^ 2))
  have v : ∑ t ∈ range (bN n), QCf (bQ n) (bI (bO n + t)) * L 0 (bI (bO n + t)) * L 1 (bI (bO n + t)) * L 2 (bI (bO n + t)) ≤ r := by
    refine c 2 _ fun k hk => ?_
    --> k : ℕ;  hk : k < 8  ⊢ ∑ t ∈ range (bN n), … * node n (bI (bO n + t)) (↑2) k ≤ r
    simp only [mul_right_comm _ (L 1 _)]
    --> ⊢ ∑ x ∈ range (bN n), QCf (bQ n) (bI (bO n + x)) * L 0 (bI (bO n + x)) * node n (bI (bO n + x)) (↑2) k * L 1 (bI (bO n + x)) ≤ r
    refine c 1 _ fun j hj => ?_
    --> j : ℕ;  hj : j < 8
    --> ⊢ ∑ t ∈ range (bN n), QCf (bQ n) (bI (bO n + t)) * L 0 (bI (bO n + t)) * node n (bI (bO n + t)) (↑2) k * node n (bI (bO n + t)) (↑1) j ≤ r
    simp only [mul_right_comm _ (L 0 _)]
    --> ⊢ ∑ x ∈ range (bN n), QCf (bQ n) (bI (bO n + x)) * node n (bI (bO n + x)) (↑2) k * node n (bI (bO n + x)) (↑1) j * L 0 (bI (bO n + x)) ≤ r
    exact c 0 _ fun i hi => le_of_eq_of_le (rsum fun t _ => by simp only [Fin.val_zero, Fin.val_one, Fin.val_two]; ring) (z i hi j hj k hk)
  have w : ∑ t ∈ range (bN n), QCf (bQ n) (bI (bO n + t)) * Gm (bI (bO n + t)) x ≤ r := le_trans (rle fun t ht => by
    --> t : ℕ;  ht : t < bN n
    --> ⊢ QCf (bQ n) (bI (bO n + t)) * Gm (bI (bO n + t)) x ≤ QCf (bQ n) (bI (bO n + t)) * L 0 (bI (bO n + t)) * L 1 (bI (bO n + t)) * L 2 (bI (bO n + t))
    have q := QS_eq (ix t ht).1
    --> q : QS (bQ n) (bI (bO n + t)) = if 0 < QCf (bQ n) (bI (bO n + t)) then 1 else 0
    generalize bI (bO n + t) = i at *
    --> i : ℕ;  q : QS (bQ n) i = if 0 < QCf (bQ n) i then 1 else 0
    --> ⊢ QCf (bQ n) i * Gm i x ≤ QCf (bQ n) i * L 0 i * L 1 i * L 2 i
    rw [Gm, ga, r2, mul_add, mul_add, Real.exp_add, Real.exp_add, ← GN0, mul_assoc (QCf _ _), mul_assoc (QCf _ _)]
    --> ⊢ QCf (bQ n) i * (Real.exp (-GN i 0 * (x.ofLp 0 - (pt i).ofLp 0) ^ 2) * Real.exp (-GN i 0 * (x.ofLp 1 - (pt i).ofLp 1) ^ 2) * Real.exp (-GN i 0 * (x.ofLp 2 - (pt i).ofLp 2) ^ 2)) ≤ QCf (bQ n) i * (L 0 i * L 1 i * L 2 i)
    split_ifs at q with p
    --> p : 0 < QCf (bQ n) i;  q : QS (bQ n) i = 1
    · have f := fun d => (s d i).1 q
      --> f : ∀ (d : Fin 3), Real.exp (-GN i 0 * (x.ofLp d - (pt i).ofLp d) ^ 2) ≤ L d i
      have g := fun d => (Real.exp_pos _).le.trans (f d)
      --> g : ∀ (d : Fin 3), 0 ≤ L d i
      exact mul_le_mul_of_nonneg_left (mul_le_mul (mul_le_mul (f 0) (f 1) (Real.exp_pos _).le (g 0)) (f 2) (Real.exp_pos _).le (mul_nonneg (g 0) (g 1))) p.le
    --> p : ¬0 < QCf (bQ n) i;  q : QS (bQ n) i = 0
    · have f := fun d => (s d i).2 (by omega)
      --> f : ∀ (d : Fin 3), 0 ≤ L d i ∧ L d i ≤ Real.exp (-GN i 0 * (x.ofLp d - (pt i).ofLp d) ^ 2)
      exact mul_le_mul_of_nonpos_left (mul_le_mul (mul_le_mul (f 0).2 (f 1).2 (f 1).1 (by positivity)) (f 2).2 (f 2).1 (by positivity)) (not_lt.1 p)) v
  have m : ∑ t ∈ range (bN n), (far n (bI (bO n + t)) - QCf (bQ n) (bI (bO n + t)) * Gm (bI (bO n + t)) x)
      ≤ ∑ i ∈ range (QN (bQ n)), (far n i - QCf (bQ n) i * Gm i x) := by
    rw [← sum_image (f := fun i => far n i - QCf (bQ n) i * Gm i x) (g := fun t => bI (bO n + t))
      (StrictMonoOn.injOn fun s _ t ht h => (ix t (mem_range.1 ht)).2 s h)]
    --> ⊢ ∑ x_1 ∈ image (fun t => bI (bO n + t)) (range (bN n)), (far n x_1 - QCf (bQ n) x_1 * Gm x_1 x) ≤ …
    exact sum_le_sum_of_subset_of_nonneg (image_subset_iff.2 fun t ht => mem_range.2 (ix t (mem_range.1 ht)).1)
      fun i hi _ => sub_nonneg.2 (far_ge b (mem_range.1 hi))
  simp only [sum_sub_distrib] at m
  --> m : ∑ x ∈ range (bN n), far n (bI (bO n + x)) - ∑ x_1 ∈ range (bN n), QCf (bQ n) (bI (bO n + x_1)) * Gm (bI (bO n + x_1)) x ≤ ∑ x ∈ range (QN (bQ n)), far n x - ∑ x_1 ∈ range (QN (bQ n)), QCf (bQ n) x_1 * Gm x_1 x
  linarith

theorem pointwise (F : FL) {q} (hq : q < nLv + 2) (x) : ∑ i ∈ range (QN q), QCf q i * Gm i x ≤ QL q := by
  obtain ⟨a, b, c, e⟩ := F.p2 q hq
  --> a : q < nN;  b : bQ q = q;  c : ∀ d < 3, bLo q d ≤ -200 ∧ 200 ≤ bHi q d
  --> e : ∑ i ∈ range (QN q), max (QCf q i) 0 * Real.exp (-GN i 0 * ↑(180 ^ 2)) ≤ QL q
  by_cases h : ∀ d, |x d| ≤ 200
  --> h : ∀ (d : Fin 3), |x.ofLp d| ≤ 200
  · have T : ∀ m n, nN - n = m → n < nN → InB n x → ∑ i ∈ range (QN (bQ n)), QCf (bQ n) i * Gm i x ≤ QL (bQ n) := by
      intro m
      --> m : ℕ
      --> ⊢ ∀ (n : ℕ), nN - n = m → n < nN → InB n x → ∑ i ∈ range (QN (bQ n)), QCf (bQ n) i * Gm i x ≤ QL (bQ n)
      induction m using Nat.strong_induction_on with | _ m ih => ?_
      --> ih : ∀ m_1 < m, ∀ (n : ℕ), nN - n = m_1 → n < nN → InB n x → ∑ i ∈ range (QN (bQ n)), QCf (bQ n) i * Gm i x ≤ QL (bQ n)
      intro n hm hn I
      --> n : ℕ;  hm : nN - n = m;  hn : n < nN;  I : InB n x
      have f := F.p3 n hn
      --> f : if bCh n = 0 then (∀ d < 3, bLo n d < bHi n d) ∧ (∀ t < bN n, bI (bO n + t) < QN (bQ n) ∧ ∀ s < t, bI (bO n + s) < bI (bO n + t)) ∧ leaf n = 0 else n < bCh n ∧ bCh n + 1 < nN ∧ bAx n < 3 ∧ bLo (bCh n + 1) (bAx n) ≤ bHi (bCh n) (bAx n) ∧ ∀ s < 2, ∀ d < 3, bQ (bCh n + s) = bQ n ∧ (s = 1 ∧ d = bAx n ∨ bLo (bCh n + s) d ≤ bLo n d) ∧ (s = 0 ∧ d = bAx n ∨ bHi n d ≤ bHi (bCh n + s) d)
      split_ifs at f
      --> h✝ : bCh n = 0
      --> f : (∀ d < 3, bLo n d < bHi n d) ∧ (∀ t < bN n, bI (bO n + t) < QN (bQ n) ∧ ∀ s < t, bI (bO n + s) < bI (bO n + t)) ∧ leaf n = 0
      · exact leaf_ok I f.1 f.2.1 f.2.2
      --> h✝ : ¬bCh n = 0
      --> f : n < bCh n ∧ bCh n + 1 < nN ∧ bAx n < 3 ∧ bLo (bCh n + 1) (bAx n) ≤ bHi (bCh n) (bAx n) ∧ ∀ s < 2, ∀ d < 3, bQ (bCh n + s) = bQ n ∧ (s = 1 ∧ d = bAx n ∨ bLo (bCh n + s) d ≤ bLo n d) ∧ (s = 0 ∧ d = bAx n ∨ bHi n d ≤ bHi (bCh n + s) d)
      obtain ⟨f1, f2, f3, f4, f5⟩ := f
      --> f1 : n < bCh n;  f2 : bCh n + 1 < nN;  f3 : bAx n < 3
      --> f4 : bLo (bCh n + 1) (bAx n) ≤ bHi (bCh n) (bAx n)
      --> f5 : ∀ s < 2, ∀ d < 3, bQ (bCh n + s) = bQ n ∧ (s = 1 ∧ d = bAx n ∨ bLo (bCh n + s) d ≤ bLo n d) ∧ (s = 0 ∧ d = bAx n ∨ bHi n d ≤ bHi (bCh n + s) d)
      have g : ∀ s < 2, (s = 1 → bLo (bCh n + s) (bAx n) ≤ x ⟨_, f3⟩) → (s = 0 → x ⟨_, f3⟩ ≤ bHi (bCh n + s) (bAx n)) →
          ∑ i ∈ range (QN (bQ n)), QCf (bQ n) i * Gm i x ≤ QL (bQ n) := fun s hs l u => by
        --> s : ℕ;  hs : s < 2;  l : s = 1 → bLo (bCh n + s) (bAx n) ≤ x.ofLp ⟨bAx n, f3⟩
        --> u : s = 0 → x.ofLp ⟨bAx n, f3⟩ ≤ bHi (bCh n + s) (bAx n)
        rw [← (f5 s hs 0 (by omega)).1]
        --> ⊢ ∑ i ∈ range (QN (bQ (bCh n + s))), QCf (bQ (bCh n + s)) i * Gm i x ≤ QL (bQ (bCh n + s))
        refine ih _ (by omega) _ rfl (by omega) fun ⟨d, hd⟩ => ?_
        --> x✝ : Fin 3;  d : ℕ;  hd : d < 3
        --> ⊢ bLo (bCh n + s) ↑⟨d, hd⟩ ≤ x.ofLp ⟨d, hd⟩ ∧ x.ofLp ⟨d, hd⟩ ≤ bHi (bCh n + s) ↑⟨d, hd⟩
        obtain ⟨-, l', u'⟩ := f5 s hs d hd
        --> l' : s = 1 ∧ d = bAx n ∨ bLo (bCh n + s) d ≤ bLo n d
        --> u' : s = 0 ∧ d = bAx n ∨ bHi n d ≤ bHi (bCh n + s) d
        constructor
        --> ⊢ bLo (bCh n + s) ↑⟨d, hd⟩ ≤ x.ofLp ⟨d, hd⟩
        · rcases l' with ⟨e, rfl⟩ | e; /-> e : s = 1;  hd : bAx n < 3;  u' : s = 0 ∧ bAx n = bAx n ∨ bHi n (bAx n) ≤ bHi (bCh n + s) (bAx n)  ⊢ bLo (bCh n + s) ↑⟨bAx n, hd⟩ ≤ x.ofLp ⟨bAx n, hd⟩ -/ exacts [l e, e.trans (I ⟨d, hd⟩).1]
        --> ⊢ x.ofLp ⟨d, hd⟩ ≤ bHi (bCh n + s) ↑⟨d, hd⟩
        · rcases u' with ⟨e, rfl⟩ | e; /-> e : s = 0;  hd : bAx n < 3;  l' : s = 1 ∧ bAx n = bAx n ∨ bLo (bCh n + s) (bAx n) ≤ bLo n (bAx n)  ⊢ x.ofLp ⟨bAx n, hd⟩ ≤ bHi (bCh n + s) ↑⟨bAx n, hd⟩ -/ exacts [u e, (I ⟨d, hd⟩).2.trans e]
      --> g : ∀ s < 2, (s = 1 → bLo (bCh n + s) (bAx n) ≤ x.ofLp ⟨bAx n, f3⟩) → (s = 0 → x.ofLp ⟨bAx n, f3⟩ ≤ bHi (bCh n + s) (bAx n)) → ∑ i ∈ range (QN (bQ n)), QCf (bQ n) i * Gm i x ≤ QL (bQ n)
      rcases le_total (x ⟨_, f3⟩) (bHi (bCh n) (bAx n)) with k | k
      --> k : x.ofLp ⟨bAx n, f3⟩ ≤ bHi (bCh n) (bAx n)
      · exact g 0 (by omega) (by omega) fun _ => k
      --> k : bHi (bCh n) (bAx n) ≤ x.ofLp ⟨bAx n, f3⟩
      · exact g 1 (by omega) (fun _ => f4.trans k) (by omega)
    rw [← b]
    --> ⊢ ∑ i ∈ range (QN (bQ q)), QCf (bQ q) i * Gm i x ≤ QL (bQ q)
    exact T _ q rfl a fun d => by have := abs_le.1 (h d); have := c d d.2; /-> d : Fin 3;  this✝ : -200 ≤ x.ofLp d ∧ x.ofLp d ≤ 200;  this : bLo q ↑d ≤ -200 ∧ 200 ≤ bHi q ↑d  ⊢ bLo q ↑d ≤ x.ofLp d ∧ x.ofLp d ≤ bHi q ↑d -/ constructor <;> linarith
  --> h : ¬∀ (d : Fin 3), |x.ofLp d| ≤ 200
  · obtain ⟨d, hd⟩ := not_forall.1 h
    --> d : Fin 3;  hd : ¬|x.ofLp d| ≤ 200
    refine (rle fun i hi => mul_le_mul (le_max_left _ _) (Real.exp_le_exp.2 (mul_le_mul_of_nonpos_left ?_ (neg_nonpos.2 (al_pos _).le)))
      (ga_pos _ _ _).le (le_max_right _ _)).trans e
    --> i : ℕ;  hi : i < QN q  ⊢ ↑(180 ^ 2) ≤ r2 x (pt i)
    have p := F.p1 i (by have := F.sz; unfold QN at hi; split_ifs at hi <;> omega) d d.2
    --> p : |posn i ↑d| ≤ 20
    rw [r2_eq, show ((180 ^ 2 : ℕ) : ℝ) = 180 ^ 2 by norm_num]
    --> ⊢ 180 ^ 2 ≤ ‖x - pt i‖ ^ 2
    refine pow_le_pow_left₀ (by norm_num) (le_trans ?_ (PiLp.norm_apply_le _ d)) 2
    --> ⊢ 180 ≤ ‖(x - pt i).ofLp d‖
    rw [PiLp.sub_apply, pt, pt3_apply, Real.norm_eq_abs]
    --> ⊢ 180 ≤ |x.ofLp d - posn i ↑d|
    linarith [abs_sub_abs_le_abs_sub (x d) (posn i d)]

end QC
end
end

section
open MeasureTheory Finset Numerics
open scoped BoundedContinuousFunction
noncomputable section
namespace QC

lemma deconv {A γ : ℝ} (h0 : 0 ≤ γ) (h : γ < A) {g c} (e : gn g = ga γ c) : 0 < dam A γ ∧ 0 < dsc A γ ∧ ∀ x,
    HI volume (fun z => dam A γ * gn (fun k => dsc A γ * g k) z * ga A x z) (ga γ c x) := by
  have p : 0 < A := by linarith
  have q : 0 < A - γ := by linarith
  have d : dam A γ = 1 / ms (dsc A γ * γ + A) := by
    rw [show dsc A γ * γ + A = A * dsc A γ by unfold dsc; field_simp; ring]; /-> ⊢ dam A γ = 1 / ms (A * dsc A γ) -/ simp [dam, gint, ms, PI]
  have s : 0 < dsc A γ := div_pos p q
  have t : 0 < dsc A γ * γ + A := by positivity
  refine ⟨d ▸ one_div_pos.2 (ms_pos t), s, fun x => ((hi_ga2 t c x).cmul (dam A γ)).cv (fun z => by rw [gn_smul e, mul_assoc]) ?_⟩
  --> x : Space
  --> ⊢ dam A γ * (ms (dsc A γ * γ + A) * ga (dsc A γ * γ * A / (dsc A γ * γ + A)) c x) = ga γ c x
  rw [d, ← mul_assoc, one_div_mul_cancel (ms_pos t).ne', one_mul]
  --> ⊢ ga (dsc A γ * γ * A / (dsc A γ * γ + A)) c x = ga γ c x
  congr 1; rw [div_eq_iff t.ne', dsc]; field_simp; /-> ⊢ A * γ = γ * (γ + (A - γ)) -/ ring

def Th (c : ℕ) (m : Space) : ℝ := TC c + ∑ i ∈ range nU, TH c i * Gm i m
def Kc (c : ℕ) (x y : Space) : ℝ := eeW (cK c) * (ga (eeA (cK c)) y x * Th c (mid x y))
lemma NN_off {b d} (h : aC b ≠ aC d) : NN b d = 0 := by simp [NN, h]

lemma rkhs1 (F : FL) {c} (hc : c < nC) {n : ℕ} (x : Fin n → Space) (e : ℝ) (ξ : ℕ → ℝ) :
    2 * ∑ b ∈ range nB with aC b = c, ξ b * ((∑ j, Gm (aI b) (x j)) * e)
    ≤ (∑ j, ∑ k, Kc c (x j) (x k)) * (e * e) + ∑ b ∈ range nB with aC b = c, ∑ d ∈ range nB with aC d = c, ξ b * NN b d * ξ d := by
  obtain ⟨-, f1, f2, f3⟩ := F.c1 c hc
  --> f1 : cF c < nU;  f2 : FG0 c 0 < 4 * eeA (cK c)
  --> f3 : ∀ t < cT c, cW c t < nU ∧ GN (cW c t) 0 < 4 * eeA (cK c)
  have pw : 0 < eeW (cK c) := pp_pos _
  have g0 : 0 ≤ FG0 c 0 := by unfold FG0; split_ifs; /-> h✝ : cG c = 0  ⊢ 0 ≤ 0 -/ exacts [le_rfl, (GN_pos _).le]
  have g1 : gn (FG0 c) = ga (FG0 c 0) (pt (cF c)) := by
    unfold FG0; split_ifs
    --> h✝ : cG c = 0  ⊢ (gn fun k => 0) = ga 0 (pt (cF c))
    · ext x; /-> x : Space  ⊢ gn (fun k => 0) x = ga 0 (pt (cF c)) x -/ simp [gn, ga]
    --> h✝ : ¬cG c = 0  ⊢ (gn fun k => GN (cF c) k) = ga (GN (cF c) 0) (pt (cF c))
    · exact gn_GN _
  obtain ⟨pE, -, dE⟩ := deconv g0 f2 g1
  --> pE : 0 < dam (4 * eeA (cK c)) (FG0 c 0)
  --> dE : ∀ (x : Space), HI volume (fun z => dam (4 * eeA (cK c)) (FG0 c 0) * gn (fun k => dsc (4 * eeA (cK c)) (FG0 c 0) * FG0 c k) z * ga (4 * eeA (cK c)) x z) (ga (FG0 c 0) (pt (cF c)) x)
  replace pE : 0 < WE c := mul_pos (pp_pos _) pE
  have dW := fun t ht => deconv (GN_pos _).le (f3 t ht).2 (gn_GN _)
  --> dW : ∀ t < cT c, 0 < dam (4 * eeA (cK c)) (GN (cW c t) 0) ∧ 0 < dsc (4 * eeA (cK c)) (GN (cW c t) 0) ∧ ∀ (x : Space), HI volume (fun z => dam (4 * eeA (cK c)) (GN (cW c t) 0) * gn (fun k => dsc (4 * eeA (cK c)) (GN (cW c t) 0) * GN (cW c t) k) z * ga (4 * eeA (cK c)) x z) (ga (GN (cW c t) 0) (pt (cW c t)) x)
  let θ (z) := ∑ t ∈ range (cT c), WC c t * gn (WG c t) z
  have pθ : ∀ z, 0 ≤ θ z := fun z => sum_nonneg fun t ht => (mul_pos (mul_pos (pp_pos _) (dW t (mem_range.1 ht)).1) (gn_pos _ _)).le
  have pG : ∀ t < cT c, 0 < WG c t 0 := fun t ht => mul_pos (dW t ht).2.1 (GN_pos _)
  have f4 := F.c4 c hc
  --> f4 : ∀ t < cT c, FG c 0 < 2 * WG c t 0
  have K : ∀ x y, HI volume (fun z => eeW (cK c) * (WE c * gn (FG c) z + θ z) * (ga (2 * eeA (cK c)) x z * ga (2 * eeA (cK c)) y z)) (Kc c x y) := fun x y => by
    --> x y : Space
    --> ⊢ HI volume (fun z => eeW (cK c) * (WE c * gn (FG c) z + θ z) * (ga (2 * eeA (cK c)) x z * ga (2 * eeA (cK c)) y z)) (Kc c x y)
    refine (((((dE (mid x y)).cmul (cE c)).add (HI.rsum fun t ht => ((dW t ht).2.2 (mid x y)).cmul (cTh c t))).cmul (ga (eeA (cK c)) y x)).cmul (eeW (cK c))).cv (fun z => ?_) ?_
    --> z : Space
    --> ⊢ eeW (cK c) * (ga (eeA (cK c)) y x * (cE c * (dam (4 * eeA (cK c)) (FG0 c 0) * gn (fun k => dsc (4 * eeA (cK c)) (FG0 c 0) * FG0 c k) z * ga (4 * eeA (cK c)) (mid x y) z) + ∑ i ∈ range (cT c), cTh c i * (dam (4 * eeA (cK c)) (GN (cW c i) 0) * gn (fun k => dsc (4 * eeA (cK c)) (GN (cW c i) 0) * GN (cW c i) k) z * ga (4 * eeA (cK c)) (mid x y) z))) = …
    · simp only [← mul_assoc (cE _), ← mul_assoc (cTh _ _)]
      --> ⊢ eeW (cK c) * (ga (eeA (cK c)) y x * (cE c * dam (4 * eeA (cK c)) (FG0 c 0) * … * ga (4 * eeA (cK c)) (mid x y) z + ∑ x_1 ∈ range (cT c), cTh c x_1 * dam (4 * eeA (cK c)) (GN (cW c x_1) 0) * gn (fun k => dsc (4 * eeA (cK c)) (GN (cW c x_1) 0) * GN (cW c x_1) k) z * ga (4 * eeA (cK c)) (mid x y) z)) = …
      rw [← sum_mul, show ga (2 * eeA (cK c)) x z * ga (2 * eeA (cK c)) y z = ga (eeA (cK c)) y x * ga (4 * eeA (cK c)) (mid x y) z by
        simp [ga, ← Real.exp_add, r2, mid]; ring]
      --> ⊢ eeW (cK c) * (ga (eeA (cK c)) y x * (… + (∑ i ∈ range (cT c), cTh c i * dam (4 * eeA (cK c)) (GN (cW c i) 0) * gn (fun k => dsc (4 * eeA (cK c)) (GN (cW c i) 0) * GN (cW c i) k) z) * ga (4 * eeA (cK c)) (mid x y) z)) = … * (ga (eeA (cK c)) y x * ga (4 * eeA (cK c)) (mid x y) z)
      change _ * (_ * (WE c * gn (FG c) z * _ + θ z * _)) = _; /-> ⊢ eeW (cK c) * (ga (eeA (cK c)) y x * (WE c * gn (FG c) z * ga (4 * eeA (cK c)) (mid x y) z + θ z * ga (4 * eeA (cK c)) (mid x y) z)) = … -/ ring
    --> ⊢ eeW (cK c) * (ga (eeA (cK c)) y x * (cE c * ga (FG0 c 0) (pt (cF c)) (mid x y) + ∑ i ∈ range (cT c), cTh c i * ga (GN (cW c i) 0) (pt (cW c i)) (mid x y))) = Kc c x y
    · simp only [Kc, Th, TH, add_mul, sum_add_distrib]
      --> ⊢ … = eeW (cK c) * (ga (eeA (cK c)) y x * (TC c + (∑ x_1 ∈ range nU, (if cG c = 0 then 0 else if cF c = x_1 then cE c else 0) * Gm x_1 (mid x y) + ∑ x_1 ∈ range nU, (∑ t ∈ range (cT c), if cW c t = x_1 then cTh c t else 0) * Gm x_1 (mid x y))))
      rw [scat _ _ _ _ fun t ht => (f3 t (mem_range.1 ht)).1, ← add_assoc]
      --> ⊢ … = eeW (cK c) * (ga (eeA (cK c)) y x * (TC c + … + ∑ l ∈ range (cT c), cTh c l * Gm (cW c l) (mid x y)))
      congr 3
      --> ⊢ cE c * ga (FG0 c 0) (pt (cF c)) (mid x y) = TC c + ∑ x_1 ∈ range nU, (if cG c = 0 then 0 else if cF c = x_1 then cE c else 0) * Gm x_1 (mid x y)
      unfold FG0 TC; split_ifs
      --> h✝ : cG c = 0  ⊢ cE c * ga 0 (pt (cF c)) (mid x y) = cE c + ∑ x_1 ∈ range nU, 0 * Gm x_1 (mid x y)
      · simp [ga]
      --> h✝ : ¬cG c = 0
      --> ⊢ cE c * ga (GN (cF c) 0) (pt (cF c)) (mid x y) = 0 + ∑ x_1 ∈ range nU, (if cF c = x_1 then cE c else 0) * Gm x_1 (mid x y)
      · simp [f1]; left; /-> ⊢ ga (GN (cF c) 0) (pt (cF c)) (mid x y) = Gm (cF c) (mid x y) -/ rfl
  let Y (b z) := YA b * gn (YG b) z
  let y (b z) := ∑ j ∈ range (cY c), yC b j * gn (GN (yI c j)) z
  have Q : ∀ i j, HI volume (fun z => gn (GN (yI c i)) z * gn (GN (yI c j)) z * (θ z * (WE c + θ z / gn (FG c) z))) (YQf c i j) := fun i j => by
    --> i j : ℕ
    --> ⊢ HI volume (fun z => gn (GN (yI c i)) z * gn (GN (yI c j)) z * (θ z * (WE c + θ z / gn (FG c) z))) (YQf c i j)
    have pi := GN_pos (yI c i)
    --> pi : 0 < GN (yI c i) 0
    have pj := GN_pos (yI c j)
    --> pj : 0 < GN (yI c j) 0
    have h := fun t (ht : t < cT c) s (hs : s < cT c) => hi_gn (g := GN (yI c i) + GN (yI c j) + WG c t + (WG c s - FG c))
      (by simp only [Pi.add_apply, Pi.sub_apply]; /-> t : ℕ;  ht : t < cT c;  s : ℕ;  hs : s < cT c  ⊢ 0 < GN (yI c i) 0 + GN (yI c j) 0 + WG c t 0 + (WG c s 0 - FG c 0) -/ linarith [f4 t ht, f4 s hs])
    --> h : ∀ t < cT c, ∀ s < cT c, HI volume (gn (GN (yI c i) + GN (yI c j) + WG c t + (WG c s - FG c))) (Iv (GN (yI c i) + GN (yI c j) + WG c t + (WG c s - FG c)))
    refine (HI.rsum fun t ht => ((((hi_gn (g := GN (yI c i) + GN (yI c j) + WG c t) (add_pos (add_pos pi pj) (pG t ht))).cmul (WE c)).add
      ((h t ht t ht).cmul (WC c t))).add ((HI.rsum (n := t) fun s hs => (h t ht s (by omega)).cmul (WC c s)).cmul 2)).cmul (WC c t)).cv (fun z => ?_) rfl
    --> z : Space
    --> ⊢ ∑ i_1 ∈ range (cT c), WC c i_1 * (WE c * gn (GN (yI c i) + GN (yI c j) + WG c i_1) z + WC c i_1 * gn (GN (yI c i) + GN (yI c j) + WG c i_1 + (WG c i_1 - FG c)) z + 2 * ∑ i_2 ∈ range i_1, WC c i_2 * gn (GN (yI c i) + GN (yI c j) + WG c i_1 + (WG c i_2 - FG c)) z) = …
    have := sum_tri (cT c) (fun t s => WC c t * gn (WG c t) z * (WC c s * gn (WG c s) z)) fun _ _ => mul_comm _ _
    --> this : ∑ i ∈ range (cT c), (WC c i * gn (WG c i) z * (WC c i * gn (WG c i) z) + 2 * ∑ j ∈ range i, WC c i * gn (WG c i) z * (WC c j * gn (WG c j) z)) = ∑ i ∈ range (cT c), ∑ j ∈ range (cT c), WC c i * gn (WG c i) z * (WC c j * gn (WG c j) z)
    rw [← sum_mul_sum] at this
    --> this : … = (∑ i ∈ range (cT c), WC c i * gn (WG c i) z) * ∑ j ∈ range (cT c), WC c j * gn (WG c j) z
    rw [mul_add (θ z), ← mul_div_assoc]
    --> ⊢ … = … * (θ z * WE c + θ z * θ z / gn (FG c) z)
    simp only [θ]
    --> ⊢ … = … * ((∑ t ∈ range (cT c), WC c t * gn (WG c t) z) * WE c + ((∑ t ∈ range (cT c), WC c t * gn (WG c t) z) * ∑ t ∈ range (cT c), WC c t * gn (WG c t) z) / gn (FG c) z)
    rw [← this, sum_mul, sum_div, ← sum_add_distrib, mul_sum]
    --> ⊢ … = ∑ i_1 ∈ range (cT c), … * (WC c i_1 * gn (WG c i_1) z * WE c + (WC c i_1 * gn (WG c i_1) z * (WC c i_1 * gn (WG c i_1) z) + 2 * ∑ j ∈ range i_1, WC c i_1 * gn (WG c i_1) z * (WC c j * gn (WG c j) z)) / gn (FG c) z)
    refine rsum fun t _ => ?_
    --> t : ℕ;  x✝ : t < cT c
    --> ⊢ WC c t * (WE c * gn (GN (yI c i) + GN (yI c j) + WG c t) z + WC c t * gn (GN (yI c i) + GN (yI c j) + WG c t + (WG c t - FG c)) z + 2 * ∑ i_1 ∈ range t, WC c i_1 * gn (GN (yI c i) + GN (yI c j) + WG c t + (WG c i_1 - FG c)) z) = … * (WC c t * gn (WG c t) z * WE c + (WC c t * gn (WG c t) z * (WC c t * gn (WG c t) z) + 2 * ∑ j ∈ range t, WC c t * gn (WG c t) z * (WC c j * gn (WG c j) z)) / gn (FG c) z)
    have : ∀ s, WC c s * gn (GN (yI c i) + GN (yI c j) + WG c t + (WG c s - FG c)) z
        = gn (GN (yI c i) + GN (yI c j) + WG c t - FG c) z * (WC c s * gn (WG c s) z) := fun s => by simp only [gn_add, gn_sub]; /-> s : ℕ  ⊢ WC c s * (… * gn (WG c t) z * (gn (WG c s) z / gn (FG c) z)) = gn (GN (yI c i)) z * gn (GN (yI c j)) z * gn (WG c t) z / gn (FG c) z * (WC c s * gn (WG c s) z) -/ ring
    simp only [this, ← mul_sum]
    --> ⊢ WC c t * (… + gn (GN (yI c i) + GN (yI c j) + WG c t - FG c) z * (WC c t * gn (WG c t) z) + 2 * (gn (GN (yI c i) + GN (yI c j) + WG c t - FG c) z * ∑ i ∈ range t, WC c i * gn (WG c i) z)) = … * (WC c t * gn (WG c t) z * WE c + (… + 2 * (WC c t * gn (WG c t) z * ∑ i ∈ range t, WC c i * gn (WG c i) z)) / gn (FG c) z)
    simp only [gn_add, gn_sub]; ring
  have Qs : ∀ i < cY c, ∀ j < cY c, (if j ≤ i then YQ0 i j c else YQ0 j i c) = YQf c i j := fun i hi j hj => by
    --> i : ℕ;  hi : i < cY c;  j : ℕ;  hj : j < cY c  ⊢ (if j ≤ i then YQ0 i j c else YQ0 j i c) = YQf c i j
    unfold YQ0; /-> ⊢ (if j ≤ i then if j ≤ i ∧ i < cY c then YQf c i j else 0 else if i ≤ j ∧ j < cY c then YQf c j i else 0) = YQf c i j -/ split_ifs <;> first | rfl | omega | exact (Q j i).eq (Q i j) fun z => by ring
  have C : ∀ b ∈ (range nB).filter (aC · = c), ∀ d ∈ (range nB).filter (aC · = c), HI volume (fun z =>
      (Y b z * Y d z / gn (FG c) z + (y b z * (θ z * (WE c + θ z / gn (FG c) z)) - 2 * Y b z * θ z / gn (FG c) z) * y d z) * (WE c * eeW (cK c))⁻¹) (NN b d) := by
    intro b hb d hd
    --> b : ℕ;  hb : b ∈ {x ∈ range nB | aC x = c};  d : ℕ;  hd : d ∈ {x ∈ range nB | aC x = c}
    simp only [mem_filter, mem_range] at hb hd
    --> hb : b < nB ∧ aC b = c;  hd : d < nB ∧ aC d = c
    have pb := F.c3 b hb.1
    --> pb : FG (aC b) 0 < 2 * YG b 0
    have pd := F.c3 d hd.1
    --> pd : FG (aC d) 0 < 2 * YG d 0
    rw [hb.2] at pb; rw [hd.2] at pd
    --> pb : FG c 0 < 2 * YG b 0;  pd : FG c 0 < 2 * YG d 0
    refine ((((hi_gn (g := YG b + YG d - FG c) (by simp only [Pi.add_apply, Pi.sub_apply]; linarith)).cmul (YA b * YA d)).add
      (HI.rsum (n := cY c) fun j _ => ((HI.rsum (n := cY c) fun i _ => (Q i j).cmul (yC b i)).sub ((HI.rsum (n := cT c) fun t ht =>
        (hi_gn (g := YG b + GN (yI c j) + (WG c t - FG c)) (by simp only [Pi.add_apply, Pi.sub_apply]; linarith [f4 t ht, GN_pos (yI c j)])).cmul (WC c t)).cmul
        (2 * YA b))).mulc (yC d j))).mulc (WE c * eeW (cK c))⁻¹).cv (fun z => ?_) ?_
    --> z : Space
    --> ⊢ (YA b * YA d * gn (YG b + YG d - FG c) z + ∑ i ∈ range (cY c), (∑ i_1 ∈ range (cY c), yC b i_1 * (gn (GN (yI c i_1)) z * gn (GN (yI c i)) z * (θ z * (WE c + θ z / gn (FG c) z))) - 2 * YA b * ∑ i_1 ∈ range (cT c), WC c i_1 * gn (YG b + GN (yI c i) + (WG c i_1 - FG c)) z) * yC d i) * (WE c * eeW (cK c))⁻¹ = …
    · congr 2
      --> ⊢ YA b * YA d * gn (YG b + YG d - FG c) z = Y b z * Y d z / gn (FG c) z
      · simp only [Y, gn_add, gn_sub]; /-> ⊢ YA b * YA d * (gn (YG b) z * gn (YG d) z / gn (FG c) z) = YA b * gn (YG b) z * (YA d * gn (YG d) z) / gn (FG c) z -/ ring
      --> ⊢ ∑ i ∈ range (cY c), (∑ i_1 ∈ range (cY c), yC b i_1 * (gn (GN (yI c i_1)) z * gn (GN (yI c i)) z * (θ z * (WE c + θ z / gn (FG c) z))) - 2 * YA b * ∑ i_1 ∈ range (cT c), WC c i_1 * gn (YG b + GN (yI c i) + (WG c i_1 - FG c)) z) * yC d i = (y b z * (θ z * (WE c + θ z / gn (FG c) z)) - 2 * Y b z * θ z / gn (FG c) z) * y d z
      rw [mul_sum (range (cY c))]
      --> ⊢ … = ∑ i ∈ range (cY c), … * (yC d i * gn (GN (yI c i)) z)
      refine rsum fun j _ => ?_
      --> j : ℕ;  x✝ : j < cY c
      --> ⊢ (∑ i ∈ range (cY c), yC b i * (gn (GN (yI c i)) z * gn (GN (yI c j)) z * (θ z * (WE c + θ z / gn (FG c) z))) - 2 * YA b * ∑ i ∈ range (cT c), WC c i * gn (YG b + GN (yI c j) + (WG c i - FG c)) z) * yC d j = … * (yC d j * gn (GN (yI c j)) z)
      have : ∀ t, WC c t * gn (YG b + GN (yI c j) + (WG c t - FG c)) z = gn (YG b + GN (yI c j) - FG c) z * (WC c t * gn (WG c t) z) :=
        fun s => by simp only [gn_add, gn_sub]; /-> s : ℕ  ⊢ WC c s * (gn (YG b) z * gn (GN (yI c j)) z * (gn (WG c s) z / gn (FG c) z)) = gn (YG b) z * gn (GN (yI c j)) z / gn (FG c) z * (WC c s * gn (WG c s) z) -/ ring
      simp only [this, ← mul_sum]
      --> ⊢ (… - 2 * YA b * (gn (YG b + GN (yI c j) - FG c) z * ∑ i ∈ range (cT c), WC c i * gn (WG c i) z)) * yC d j = …
      simp only [← mul_assoc, ← sum_mul, gn_add, gn_sub, y, Y, θ]; ring
    --> ⊢ (YA b * YA d * Iv (YG b + YG d - FG c) + ∑ i ∈ range (cY c), (∑ i_1 ∈ range (cY c), yC b i_1 * YQf c i_1 i - 2 * YA b * ∑ i_1 ∈ range (cT c), WC c i_1 * Iv (YG b + GN (yI c i) + (WG c i_1 - FG c))) * yC d i) * (WE c * eeW (cK c))⁻¹ = NN b d
    · rw [NN, hb.2, hd.2, if_pos rfl, div_eq_mul_inv]
      --> ⊢ … = (YA b * YA d * gint (YG b 0 + YG d 0 - FG c 0) (YG b 1 + YG d 1 - FG c 1) (YG b 2 + YG d 2 - FG c 2) (YG b 3 + YG d 3 - FG c 3) (YG b 4 + YG d 4 - FG c 4) + ∑ j ∈ range (cY c), YR b j * yC d j) * (WE c * eeW (cK c))⁻¹
      congr 2
      --> ⊢ … = ∑ j ∈ range (cY c), YR b j * yC d j
      refine rsum fun j hj => ?_
      --> j : ℕ;  hj : j < cY c
      --> ⊢ (∑ i ∈ range (cY c), yC b i * YQf c i j - 2 * YA b * ∑ i ∈ range (cT c), WC c i * Iv (YG b + GN (yI c j) + (WG c i - FG c))) * yC d j = YR b j * yC d j
      rw [YR, hb.2, if_pos hj]
      --> ⊢ … = ((∑ i ∈ range (cY c), yC b i * if j ≤ i then YQ0 i j c else YQ0 j i c) - 2 * YA b * ∑ t ∈ range (cT c), WC c t * gint (YG b 0 + GN (yI c j) 0 + WH c t 0) (YG b 1 + GN (yI c j) 1 + WH c t 1) (YG b 2 + GN (yI c j) 2 + WH c t 2) (YG b 3 + GN (yI c j) 3 + WH c t 3) (YG b 4 + GN (yI c j) 4 + WH c t 4)) * yC d j
      congr 2
      --> ⊢ ∑ i ∈ range (cY c), yC b i * YQf c i j = ∑ i ∈ range (cY c), yC b i * if j ≤ i then YQ0 i j c else YQ0 j i c
      exact rsum fun i hi => by rw [Qs i hi j hj]
  have L : ∀ b ∈ (range nB).filter (aC · = c), ∀ x, HI volume (fun z => Y b z * ga (2 * eeA (cK c)) x z) (Gm (aI b) x) := fun b hb x => by
    --> b : ℕ;  hb : b ∈ {x ∈ range nB | aC x = c};  x : Space
    --> ⊢ HI volume (fun z => Y b z * ga (2 * eeA (cK c)) x z) (Gm (aI b) x)
    simp only [mem_filter, mem_range] at hb
    --> hb : b < nB ∧ aC b = c
    rw [← hb.2]
    --> ⊢ HI volume (fun z => Y b z * ga (2 * eeA (cK (aC b))) x z) (Gm (aI b) x)
    exact (deconv (GN_pos _).le (F.c2 b hb.1).2.2 (gn_GN _)).2.2 x
  generalize (range nB).filter (aC · = c) = S at *
  --> S : Finset ℕ;  C : ∀ b ∈ S, ∀ d ∈ S, …
  --> L : ∀ b ∈ S, ∀ (x : Space), HI volume (fun z => Y b z * ga (2 * eeA (cK c)) x z) (Gm (aI b) x)
  --> ⊢ 2 * ∑ b ∈ S, ξ b * ((∑ j, Gm (aI b) (x j)) * e) ≤ … + ∑ b ∈ S, ∑ d ∈ S, ξ b * NN b d * ξ d
  refine ((HI.sum fun b hb => ((HI.sum fun j _ => L b hb (x j)).mulc e).cmul (ξ b)).cmul 2).le
    (((HI.sum fun j _ => HI.sum fun k _ => K (x j) (x k)).mulc (e * e)).add
      (HI.sum fun b hb => HI.sum fun d hd => ((C b hb d hd).cmul (ξ b)).mulc (ξ d))) fun z => ?_
  --> z : Space
  --> ⊢ 2 * ∑ i ∈ S, ξ i * ((∑ i_1, Y i z * ga (2 * eeA (cK c)) (x i_1) z) * e) ≤ (∑ i, ∑ i_1, eeW (cK c) * (WE c * gn (FG c) z + θ z) * (ga (2 * eeA (cK c)) (x i) z * ga (2 * eeA (cK c)) (x i_1) z)) * (e * e) + ∑ i ∈ S, ∑ i_1 ∈ S, ξ i * ((Y i z * Y i_1 z / gn (FG c) z + (y i z * (θ z * (WE c + θ z / gn (FG c) z)) - 2 * Y i z * θ z / gn (FG c) z) * y i_1 z) * (WE c * eeW (cK c))⁻¹) * ξ i_1
  have : ∀ b d, ξ b * ((Y b z * Y d z / gn (FG c) z + (y b z * (θ z * (WE c + θ z / gn (FG c) z)) - 2 * Y b z * θ z / gn (FG c) z) * y d z) * (WE c * eeW (cK c))⁻¹) * ξ d
      = (WE c * eeW (cK c))⁻¹ * ((gn (FG c) z)⁻¹ * (ξ b * Y b z) * (ξ d * Y d z) + (θ z * (WE c + θ z / gn (FG c) z) * (ξ b * y b z) - 2 * θ z / gn (FG c) z * (ξ b * Y b z)) * (ξ d * y d z)) :=
    fun b d => by ring
  have l : ∀ b t, ξ b * (Y b z * t * e) = t * e * (ξ b * Y b z) := fun _ _ => by ring
  simp only [this, ← mul_sum, l, sum_add_distrib, ← sum_mul, sum_sub_distrib]
  --> ⊢ 2 * ((∑ i, ga (2 * eeA (cK c)) (x i) z) * e * ∑ i ∈ S, ξ i * Y i z) ≤ … * ((∑ i, ga (2 * eeA (cK c)) (x i) z) * ∑ i, ga (2 * eeA (cK c)) (x i) z) * (e * e) + (WE c * eeW (cK c))⁻¹ * (((gn (FG c) z)⁻¹ * ∑ i ∈ S, ξ i * Y i z) * ∑ i ∈ S, ξ i * Y i z + (θ z * (WE c + θ z / gn (FG c) z) * ∑ i ∈ S, ξ i * y i z - 2 * θ z / gn (FG c) z * ∑ i ∈ S, ξ i * Y i z) * ∑ i ∈ S, ξ i * y i z)
  have a := pθ z
  --> a : 0 ≤ θ z
  have b := gn_pos (FG c) z
  --> b : 0 < gn (FG c) z
  generalize ∑ i ∈ S, ξ i * Y i z = A
  --> A : ℝ
  --> ⊢ 2 * (… * A) ≤ … + (WE c * eeW (cK c))⁻¹ * ((gn (FG c) z)⁻¹ * A * A + (… - 2 * θ z / gn (FG c) z * A) * ∑ i ∈ S, ξ i * y i z)
  generalize ∑ i ∈ S, ξ i * y i z = B
  --> B : ℝ
  --> ⊢ … ≤ … + (WE c * eeW (cK c))⁻¹ * ((gn (FG c) z)⁻¹ * A * A + (θ z * (WE c + θ z / gn (FG c) z) * B - 2 * θ z / gn (FG c) z * A) * B)
  generalize ∑ i, ga (2 * eeA (cK c)) (x i) z = G
  --> G : ℝ  ⊢ 2 * (G * e * A) ≤ … * (G * G) * (e * e) + …
  rw [← sub_nonneg]
  --> ⊢ 0 ≤ … - 2 * (G * e * A)
  refine le_of_le_of_eq (b := (θ z * (eeW (cK c) * G * e - B) ^ 2 + (A - θ z * B - WE c * gn (FG c) z * eeW (cK c) * G * e) ^ 2 / (WE c * gn (FG c) z)) / eeW (cK c))
    (by positivity) ?_
  --> ⊢ (θ z * (eeW (cK c) * G * e - B) ^ 2 + (A - θ z * B - WE c * gn (FG c) z * eeW (cK c) * G * e) ^ 2 / (WE c * gn (FG c) z)) / eeW (cK c) = …
  field_simp; /-> ⊢ θ z * (eeW (cK c) * G * e - B) ^ 2 * WE c * gn (FG c) z + (A - θ z * B - eeW (cK c) * G * e * WE c * gn (FG c) z) ^ 2 = eeW (cK c) ^ 2 * G ^ 2 * e ^ 2 * WE c * gn (FG c) z * (WE c * gn (FG c) z + θ z) + (A ^ 2 + θ z * B * (B * (WE c * gn (FG c) z + θ z) - A * 2)) - eeW (cK c) * G * e * A * WE c * gn (FG c) z * 2 -/ ring

theorem rkhs (F : FL) {n : ℕ} (x : Fin n → Space) (e : ℝ) (ξ l : ℕ → ℝ) (hl : ∀ c, 0 < l c) :
    2 * ∑ b ∈ range nB, ξ b * ((∑ j, Gm (aI b) (x j)) * e) - bf nB nB ξ ξ (fun b d => NN b d / l (aC d))
    ≤ (∑ c ∈ range nC, l c * ∑ j, ∑ k, Kc c (x j) (x k)) * (e * e) := by
  have m : ∀ b ∈ range nB, aC b ∈ range nC := fun b hb => mem_range.2 (F.c2 b (mem_range.1 hb)).1
  rw [bf, mul_sum, ← sum_sub_distrib, ← sum_fiberwise_of_maps_to m, sum_mul]
  --> ⊢ ∑ j ∈ range nC, ∑ i ∈ range nB with aC i = j, (2 * (ξ i * ((∑ j, Gm (aI i) (x j)) * e)) - ∑ j ∈ range nB, ξ i * (NN i j / l (aC j)) * ξ j) ≤ ∑ i ∈ range nC, (l i * ∑ j, ∑ k, Kc i (x j) (x k)) * (e * e)
  refine rle fun c hc => ?_
  --> c : ℕ;  hc : c < nC  ⊢ ∑ i ∈ range nB with aC i = c, … ≤ (l c * ∑ j, ∑ k, Kc c (x j) (x k)) * (e * e)
  have p := hl c
  --> p : 0 < l c
  have h := rkhs1 F hc x (l c * e) ξ
  --> h : 2 * ∑ b ∈ range nB with aC b = c, ξ b * ((∑ j, Gm (aI b) (x j)) * (l c * e)) ≤ (∑ j, ∑ k, Kc c (x j) (x k)) * (l c * e * (l c * e)) + ∑ b ∈ range nB with aC b = c, ∑ d ∈ range nB with aC d = c, ξ b * NN b d * ξ d
  have : ∑ b ∈ range nB with aC b = c, ∑ d ∈ range nB, ξ b * (NN b d / l (aC d)) * ξ d
      = (∑ b ∈ range nB with aC b = c, ∑ d ∈ range nB with aC d = c, ξ b * NN b d * ξ d) / l c := by
    rw [sum_div]
    --> ⊢ … = ∑ i ∈ range nB with aC i = c, (∑ d ∈ range nB with aC d = c, ξ i * NN i d * ξ d) / l c
    refine sum_congr rfl fun b hb => ?_
    --> b : ℕ;  hb : b ∈ {b ∈ range nB | aC b = c}
    --> ⊢ ∑ d ∈ range nB, ξ b * (NN b d / l (aC d)) * ξ d = (∑ d ∈ range nB with aC d = c, ξ b * NN b d * ξ d) / l c
    rw [sum_div, sum_filter]
    --> ⊢ … = ∑ a ∈ range nB, if aC a = c then ξ b * NN b a * ξ a / l c else 0
    refine rsum fun d _ => ?_
    --> d : ℕ;  x✝ : d < nB
    --> ⊢ ξ b * (NN b d / l (aC d)) * ξ d = if aC d = c then ξ b * NN b d * ξ d / l c else 0
    split_ifs with k
    --> k : aC d = c  ⊢ ξ b * (NN b d / l (aC d)) * ξ d = ξ b * NN b d * ξ d / l c
    · rw [k]; /-> ⊢ ξ b * (NN b d / l c) * ξ d = ξ b * NN b d * ξ d / l c -/ ring
    --> k : ¬aC d = c  ⊢ ξ b * (NN b d / l (aC d)) * ξ d = 0
    · rw [NN_off (by rw [(mem_filter.1 hb).2]; exact Ne.symm k)]; /-> ⊢ ξ b * (0 / l (aC d)) * ξ d = 0 -/ simp
  rw [sum_sub_distrib, this, ← mul_sum, sub_le_comm, le_div_iff₀ p]
  --> ⊢ (2 * ∑ i ∈ range nB with aC i = c, ξ i * ((∑ j, Gm (aI i) (x j)) * e) - …) * l c ≤ ∑ b ∈ range nB with aC b = c, ∑ d ∈ range nB with aC d = c, ξ b * NN b d * ξ d
  simp only [mul_left_comm (ξ _) (l c), mul_left_comm (∑ j, Gm _ (x j)) (l c), ← mul_sum] at h
  --> h : 2 * (l c * ∑ i ∈ range nB with aC i = c, ξ i * ((∑ j, Gm (aI i) (x j)) * e)) ≤ …
  linarith

def Fv (z r b : ℕ) : ℝ := ∑ l ∈ range (lN z), if lA z l = b then fD z r l else 0
def fm (z r : ℕ) : V := cv (lN z) (fD z r) fun l => bG (GN (aI (lA z l)))
lemma lf_Fv (F : FL) {z} (hz : z < 23) (r f) : lf nB (Fv z r) f = lf (lN z) (fD z r) fun l => f (lA z l) :=
  scat _ _ _ _ fun l hl => (F.la z hz l (mem_range.1 hl)).1

theorem rkhs2 (F : FL) {n : ℕ} (x : Fin n → Space) (e k : ℝ) (p : ℕ → ℕ → ℝ) (l : ℕ → ℝ) (hl : ∀ c, 0 < l c) :
    2 * (k * ((∑ j, lf nB hart fun b => Gm (aI b) (x j)) * e) - ∑ z ∈ range 23, ∑ r ∈ range nR, (∑ j, fm z r (x j)) * e * p z r)
    - (bf nB nB hart hart (fun b d => NN b d / l (aC d)) * (k * k)
      - ∑ z ∈ range 23, ∑ r ∈ range nR, (bf nB nB hart (Fv z r) (fun b d => NN b d / l (aC d)) + bf nB nB (Fv z r) hart (fun b d => NN b d / l (aC d))) * (k * p z r)
      + ∑ z ∈ range 23, ∑ y ∈ range 23, ∑ r ∈ range nR, ∑ s ∈ range nR, (∑ i ∈ range (lN y), NF z r (lA y i) / l (aC (lA y i)) * fD y s i) * (p z r * p y s))
    ≤ (∑ c ∈ range nC, l c * ∑ j, ∑ k, Kc c (x j) (x k)) * (e * e) := by
  refine le_of_eq_of_le ?_ (rkhs F x e (k • hart - ∑ z ∈ range 23, ∑ r ∈ range nR, p z r • Fv z r) l hl)
  --> ⊢ … = 2 * ∑ b ∈ range nB, (k • hart - ∑ z ∈ range 23, ∑ r ∈ range nR, p z r • Fv z r) b * ((∑ j, Gm (aI b) (x j)) * e) - bf nB nB (k • hart - ∑ z ∈ range 23, ∑ r ∈ range nR, p z r • Fv z r) (k • hart - ∑ z ∈ range 23, ∑ r ∈ range nR, p z r • Fv z r) fun b d => NN b d / l (aC d)
  set A := fun b d => NN b d / l (aC d) with hA
  --> ⊢ … - (bf nB nB hart hart A * (k * k) - ∑ z ∈ range 23, ∑ r ∈ range nR, (bf nB nB hart (Fv z r) A + bf nB nB (Fv z r) hart A) * (k * p z r) + …) = … - bf nB nB … … A
  let L : (ℕ → ℝ) →ₗ[ℝ] ℝ := ∑ b ∈ range nB, ((∑ j, Gm (aI b) (x j)) * e) • LinearMap.proj b
  have hL : ∀ ξ : ℕ → ℝ, ∑ b ∈ range nB, ξ b * ((∑ j, Gm (aI b) (x j)) * e) = L ξ := fun ξ => by simp [L, mul_comm]
  have hL' : ∀ ξ : ℕ → ℝ, L ξ = (∑ j, lf nB ξ fun b => Gm (aI b) (x j)) * e := fun ξ => by
    --> ξ : ℕ → ℝ  ⊢ L ξ = (∑ j, lf nB ξ fun b => Gm (aI b) (x j)) * e
    simp only [← hL, lf, sum_mul, mul_sum, mul_assoc]; /-> ⊢ ∑ x_1 ∈ range nB, ∑ i, ξ x_1 * (Gm (aI x_1) (x i) * e) = ∑ x_1, ∑ x_2 ∈ range nB, ξ x_2 * (Gm (aI x_2) (x x_1) * e) -/ exact sum_comm
  let B : (ℕ → ℝ) →ₗ[ℝ] (ℕ → ℝ) →ₗ[ℝ] ℝ := ∑ b ∈ range nB, ∑ d ∈ range nB, A b d • (LinearMap.mul ℝ ℝ).compl₁₂ (LinearMap.proj b) (LinearMap.proj d)
  have hB : ∀ u v, bf nB nB u v A = B u v := fun u v => by
    --> u v : ℕ → ℝ  ⊢ bf nB nB u v A = (B u) v
    simp only [B, LinearMap.sum_apply]; /-> ⊢ bf nB nB u v A = ∑ x ∈ range nB, ∑ d ∈ range nB, ((A x d • (LinearMap.mul ℝ ℝ).compl₁₂ (LinearMap.proj x) (LinearMap.proj d)) u) v -/ exact rsum fun _ _ => rsum fun _ _ => by simp; /-> x✝² : x✝³ < nB;  x✝ : x✝¹ < nB  ⊢ u x✝³ * A x✝³ x✝¹ * v x✝¹ = A x✝³ x✝¹ * (u x✝³ * v x✝¹) -/ ring
  have W : ∀ z < 23, ∀ y < 23, ∀ r s, ∑ i ∈ range (lN y), NF z r (lA y i) / l (aC (lA y i)) * fD y s i = B (Fv z r) (Fv y s) := fun z hz y hy r s => by
    --> z : ℕ;  hz : z < 23;  y : ℕ;  hy : y < 23;  r s : ℕ
    --> ⊢ ∑ i ∈ range (lN y), NF z r (lA y i) / l (aC (lA y i)) * fD y s i = (B (Fv z r)) (Fv y s)
    rw [← hB, bf_tr, bf_lf, lf_Fv F hy]
    --> ⊢ … = lf (lN y) (fD y s) fun l => lf nB (Fv z r) fun j => A j (lA y l)
    exact rsum fun i _ => by simp only [hA, lf_div, lf_Fv F hz]; /-> i : ℕ;  x✝ : i < lN y  ⊢ … = fD y s i * ((lf (lN z) (fD z r) fun i_1 => NN (lA z i_1) (lA y i)) / l (aC (lA y i))) -/ exact mul_comm _ _
  clear_value L B
  simp only [hL, hB]
  --> ⊢ … - ((B hart) hart * (k * k) - ∑ x ∈ range 23, ∑ x_1 ∈ range nR, ((B hart) (Fv x x_1) + (B (Fv x x_1)) hart) * (k * p x x_1) + …) = 2 * L … - (B …) …
  congr 1
  --> ⊢ 2 * (k * ((∑ j, lf nB hart fun b => Gm (aI b) (x j)) * e) - ∑ z ∈ range 23, ∑ r ∈ range nR, (∑ j, (fm z r) (x j)) * e * p z r) = 2 * L (k • hart - ∑ z ∈ range 23, ∑ r ∈ range nR, p z r • Fv z r)
  · simp only [map_sub, map_smul, map_sum]
    --> ⊢ … = 2 * (k • L hart - ∑ x ∈ range 23, ∑ x_1 ∈ range nR, p x x_1 • L (Fv x x_1))
    simp only [hL', smul_eq_mul]
    --> ⊢ … = 2 * (k * ((∑ j, lf nB hart fun b => Gm (aI b) (x j)) * e) - ∑ x_1 ∈ range 23, ∑ x_2 ∈ range nR, p x_1 x_2 * ((∑ j, lf nB (Fv x_1 x_2) fun b => Gm (aI b) (x j)) * e))
    congr 2
    --> ⊢ ∑ z ∈ range 23, ∑ r ∈ range nR, (∑ j, (fm z r) (x j)) * e * p z r = ∑ x_1 ∈ range 23, ∑ x_2 ∈ range nR, p x_1 x_2 * ((∑ j, lf nB (Fv x_1 x_2) fun b => Gm (aI b) (x j)) * e)
    exact rsum fun z hz => rsum fun r _ => by simp only [fm, cv_apply, bGN, lf_Fv F hz]; /-> z : ℕ;  hz : z < 23;  r : ℕ;  x✝ : r < nR  ⊢ (∑ j, lf (lN z) (fD z r) fun i => Gm (aI (lA z i)) (x j)) * e * p z r = p z r * ((∑ j, lf (lN z) (fD z r) fun i => Gm (aI (lA z i)) (x j)) * e) -/ ring
  --> ⊢ (B hart) hart * (k * k) - ∑ x ∈ range 23, ∑ x_1 ∈ range nR, ((B hart) (Fv x x_1) + (B (Fv x x_1)) hart) * (k * p x x_1) + ∑ z ∈ range 23, ∑ y ∈ range 23, ∑ r ∈ range nR, ∑ s ∈ range nR, (∑ i ∈ range (lN y), NF z r (lA y i) / l (aC (lA y i)) * fD y s i) * (p z r * p y s) = (B (k • hart - ∑ z ∈ range 23, ∑ r ∈ range nR, p z r • Fv z r)) (k • hart - ∑ z ∈ range 23, ∑ r ∈ range nR, p z r • Fv z r)
  · rw [LinearMap.map_sub₂, map_sub, map_sub, ← sub_add, sub_sub]
    --> ⊢ … = (B (k • hart)) (k • hart) - ((B (k • hart)) (∑ z ∈ range 23, ∑ r ∈ range nR, p z r • Fv z r) + (B (∑ z ∈ range 23, ∑ r ∈ range nR, p z r • Fv z r)) (k • hart)) + (B (∑ z ∈ range 23, ∑ r ∈ range nR, p z r • Fv z r)) (∑ z ∈ range 23, ∑ r ∈ range nR, p z r • Fv z r)
    congr 1
    --> ⊢ (B hart) hart * (k * k) - ∑ x ∈ range 23, ∑ x_1 ∈ range nR, ((B hart) (Fv x x_1) + (B (Fv x x_1)) hart) * (k * p x x_1) = (B (k • hart)) (k • hart) - ((B (k • hart)) (∑ z ∈ range 23, ∑ r ∈ range nR, p z r • Fv z r) + (B (∑ z ∈ range 23, ∑ r ∈ range nR, p z r • Fv z r)) (k • hart))
    · simp only [map_smul, map_sum, LinearMap.sum_apply, LinearMap.smul_apply, smul_eq_mul, ← sum_add_distrib]
      --> ⊢ … = k * (k * (B hart) hart) - (∑ x ∈ range 23, ∑ x_1 ∈ range nR, p x x_1 * (k * (B hart) (Fv x x_1)) + k * ∑ x ∈ range 23, ∑ x_1 ∈ range nR, p x x_1 * (B (Fv x x_1)) hart)
      congr 1
      --> ⊢ (B hart) hart * (k * k) = k * (k * (B hart) hart)
      · ring
      --> ⊢ ∑ x ∈ range 23, ∑ x_1 ∈ range nR, ((B hart) (Fv x x_1) + (B (Fv x x_1)) hart) * (k * p x x_1) = ∑ x ∈ range 23, ∑ x_1 ∈ range nR, p x x_1 * (k * (B hart) (Fv x x_1)) + k * ∑ x ∈ range 23, ∑ x_1 ∈ range nR, p x x_1 * (B (Fv x x_1)) hart
      simp only [mul_sum, ← sum_add_distrib]
      --> ⊢ … = ∑ x ∈ range 23, ∑ x_1 ∈ range nR, (p x x_1 * (k * (B hart) (Fv x x_1)) + k * (p x x_1 * (B (Fv x x_1)) hart))
      exact rsum fun _ _ => rsum fun _ _ => by ring
    --> ⊢ ∑ z ∈ range 23, ∑ y ∈ range 23, ∑ r ∈ range nR, ∑ s ∈ range nR, (∑ i ∈ range (lN y), NF z r (lA y i) / l (aC (lA y i)) * fD y s i) * (p z r * p y s) = (B (∑ z ∈ range 23, ∑ r ∈ range nR, p z r • Fv z r)) (∑ z ∈ range 23, ∑ r ∈ range nR, p z r • Fv z r)
    · rw [LinearMap.map_sum₂]
      --> ⊢ … = ∑ i ∈ range 23, (B (∑ r ∈ range nR, p i r • Fv i r)) …
      refine rsum fun z hz => ?_
      --> z : ℕ;  hz : z < 23  ⊢ … = (B (∑ r ∈ range nR, p z r • Fv z r)) …
      rw [map_sum]
      --> ⊢ … = ∑ x ∈ range 23, … (∑ r ∈ range nR, p x r • Fv x r)
      refine rsum fun y hy => ?_
      --> y : ℕ;  hy : y < 23  ⊢ … = … (∑ r ∈ range nR, p y r • Fv y r)
      rw [bf_bil]
      --> ⊢ … = bf nR nR (p z) (p y) fun i j => (B (Fv z i)) (Fv y j)
      exact rsum fun r _ => rsum fun s _ => by rw [W z hz y hy]; /-> r : ℕ;  x✝¹ : r < nR;  s : ℕ;  x✝ : s < nR  ⊢ (B (Fv z r)) (Fv y s) * (p z r * p y s) = p z r * (fun i j => (B (Fv z i)) (Fv y j)) r s * p y s -/ ring

def uu (z : ℕ) : V := cv nM (UU z) chi
def vv (z r : ℕ) : V := cv nM (VC z r) chi
lemma ip_chi_cv (a x) : ip mu (chi a) (cv nM x chi) = ∑ b ∈ range nM, x b * SS a b := by simp only [ip_cv', ip_chi, lf]
lemma uu_on (F : FL) : ∀ z < 23, ∀ y < 23, ip mu (uu z) (uu y) = if z = y then 1 else 0 := by
  have e : ∀ z, uu z = (√(UN z))⁻¹ • cv 23 (UT z) fun k => cv nM (UDat k) chi := fun z => by
    --> z : ℕ  ⊢ uu z = (√(UN z))⁻¹ • cv 23 (UT z) fun k => cv nM (UDat k) chi
    unfold uu UU; simp only [div_eq_inv_mul, cv_cmul, cv_sum]; /-> ⊢ (√(UN z))⁻¹ • ∑ x ∈ range 23, UT z x • cv nM (UDat x) chi = … -/ rfl
  simp only [e]
  --> ⊢ ∀ z < 23, ∀ y < 23, ((ip mu) ((√(UN z))⁻¹ • cv 23 (UT z) fun k => cv nM (UDat k) chi)) ((√(UN y))⁻¹ • cv 23 (UT y) fun k => cv nM (UDat k) chi) = if z = y then 1 else 0
  exact gram_schmidt _ UG UT (fun z y => by simp only [ip_cv, ip_chi_cv]; rfl) (fun z k => by rw [UT]; push_cast; rfl) F.un
lemma ip_cv_uu (x z) : ip mu (cv nM x chi) (uu z) = ∑ a ∈ range nM, x a * US z a := by simp only [uu, ip_cv, ip_chi_cv]; /-> ⊢ (lf nM x fun i => ∑ b ∈ range nM, UU z b * SS i b) = ∑ a ∈ range nM, x a * US z a -/ rfl
lemma vv_uu (F : FL) (z r) : ∀ y < 23, ip mu (vv z r) (uu y) = 0 := fun y hy => by
  --> ⊢ ((ip mu) (vv z r)) (uu y) = 0
  unfold vv VC
  --> ⊢ ((ip mu) (cv nM (fun a => vD z r a - ∑ k ∈ range 23, VO z r k * UU k a) chi)) (uu y) = 0
  simp only [cv_sub, cv_sum, cv_cmul, map_sub, LinearMap.sub_apply, LinearMap.map_sum₂, map_smul, LinearMap.smul_apply]
  --> ⊢ ((ip mu) (cv nM (vD z r) chi)) (uu y) - ∑ x ∈ range 23, VO z r x • ((ip mu) (cv nM (UU x) chi)) (uu y) = 0
  simp only [← uu.eq_1]
  --> ⊢ ((ip mu) (cv nM (vD z r) chi)) (uu y) - ∑ x ∈ range 23, VO z r x • ((ip mu) (uu x)) (uu y) = 0
  rw [rsum fun k hk => congrArg (VO z r k • ·) (uu_on F k hk y hy), ip_cv_uu]
  --> ⊢ (∑ a ∈ range nM, vD z r a * US y a - ∑ i ∈ range 23, VO z r i • if i = y then 1 else 0) = 0
  simp [hy, VO]
lemma chi_vv (a z r) : ip mu (chi a) (vv z r) = VS z r a := ip_chi_cv _ _
lemma vv_vv (z r y s) : ip mu (vv z r) (vv y s) = VV z r y s := by
  unfold VV VV0; split_ifs
  --> h✝ : y ≤ z  ⊢ ((ip mu) (vv z r)) (vv y s) = ∑ a ∈ range nM, VC z r a * VS y s a
  · rw [vv, ip_cv]; simp only [chi_vv]; /-> ⊢ (lf nM (VC z r) fun i => VS y s i) = ∑ a ∈ range nM, VC z r a * VS y s a -/ rfl
  --> h✝¹ : ¬y ≤ z;  h✝ : z ≤ y  ⊢ ((ip mu) (vv z r)) (vv y s) = ∑ a ∈ range nM, VC y s a * VS z r a
  · rw [ip_comm, vv, ip_cv]; simp only [chi_vv]; /-> ⊢ (lf nM (VC y s) fun i => VS z r i) = ∑ a ∈ range nM, VC y s a * VS z r a -/ rfl
  --> h✝¹ : ¬y ≤ z;  h✝ : ¬z ≤ y  ⊢ ((ip mu) (vv z r)) (vv y s) = 0
  · omega

/-- the many-body potential `W` is bounded below by a constant plus the one-body form `Φ` -/
def LBd {N : ℕ} (Ψ : (Fin N → Space) →ᵇ ℝ) (W : (Fin N → Space) → ℝ) (Φ : V → ℝ) (C : ℝ) : Prop :=
  ∃ r, ∃ L : (Fin N → Space) →ᵇ ℝ, Rep mu Ψ Φ r ∧ (∀ x, L x ≤ W x * (Ψ x * Ψ x)) ∧ C + r ≤ av (nu mu N) L

def PhiR (f : V) : ℝ := ∑ z ∈ range 23, (∑ r ∈ range nR, (ip mu (fm z r * vv z r) f * ip mu (uu z) f - ip mu (fm z r * uu z) f * ip mu (vv z r) f)
  - 1 / 2 * (∑ y ∈ range 23, HO z y * (ip mu (uu z) f * ip mu (uu y) f) + ∑ r ∈ range nR, ∑ s ∈ range nR, HV z r s * (ip mu (vv z r) f * ip mu (vv z s) f)))

theorem lbd_K (F : FL) {N : ℕ} {Ψ : (Fin N → Space) →ᵇ ℝ} {t} (h : Anti Ψ t) (h' : Anti Ψ tᶜ) (h1 : ip (nu mu N) Ψ Ψ = 1) :
    LBd Ψ (fun x => 1 / 2 * ∑ c ∈ range nC, ∑ j, ∑ k, Kc c (x j) (x k) - ∑ j, lf nB hart fun b => Gm (aI b) (x j)) PhiR (-Ehart / 2) := by
  let p (z r) := Pq mu Ψ univ (-1) (uu z) (vv z r)
  have R := rpa mu h h' uu vv (uu_on F) (vv_uu F) WW rG rA rB rT F.rp1 F.rp2
  simp only [vv_vv] at R
  refine ⟨_, (1 / 2 : ℝ) • (∑ z ∈ range 23, ∑ r ∈ range nR, (bf nB nB hart (Fv z r) NN + bf nB nB (Fv z r) hart NN) • (Ψ * p z r)
    - Ehart • (Ψ * Ψ) - ∑ z ∈ range 23, ∑ y ∈ range 23, ∑ r ∈ range nR, ∑ s ∈ range nR, WW z r y s • (p z r * p y s))
    - ∑ z ∈ range 23, ∑ r ∈ range nR, Fm (fm z r) * Ψ * p z r,
    Rep.sum 23 fun z => (Rep.sum nR fun r => (rep_gam mu Ψ _ _).sub (rep_gam mu Ψ _ _)).sub
      (((Rep.sum 23 fun y => (rep_gam mu Ψ _ _).cmul _).add (Rep.sum nR fun r => Rep.sum nR fun s => (rep_gam mu Ψ _ _).cmul _)).cmul _), fun x => ?_, ?_⟩
  --> x : Fin N → Space
  --> ⊢ ((1 / 2) • (∑ z ∈ range 23, ∑ r ∈ range nR, (bf nB nB hart (Fv z r) NN + bf nB nB (Fv z r) hart NN) • (Ψ * p z r) - Ehart • (Ψ * Ψ) - ∑ z ∈ range 23, ∑ y ∈ range 23, ∑ r ∈ range nR, ∑ s ∈ range nR, WW z r y s • (p z r * p y s)) - ∑ z ∈ range 23, ∑ r ∈ range nR, Fm (fm z r) * Ψ * p z r) x ≤ … x * (Ψ x * Ψ x)
  · have := rkhs2 F x (Ψ x) (Ψ x) (fun z r => p z r x) (fun _ => 1) fun _ => one_pos
    simp only [div_one, one_mul] at this
    simp only [BoundedContinuousFunction.sub_apply, BoundedContinuousFunction.smul_apply, BoundedContinuousFunction.sum_apply,
      BoundedContinuousFunction.mul_apply, smul_eq_mul, Fm_apply, WW, show Ehart = bf nB nB hart hart NN from rfl]
    linarith
  · have a : ∀ z r, ip (nu mu N) Ψ (p z r) = 0 := fun z r => by simp [p, Pq, ← gam_def, gam_comm mu Ψ _ (uu z)]
    have b : ∀ z r, ip (nu mu N) (Fm (fm z r) * Ψ) (p z r) = -(gam mu Ψ univ (fm z r * vv z r) (uu z) - gam mu Ψ univ (fm z r * uu z) (vv z r)) :=
      fun z r => by rw [neg_sub, ← Fm_comm]; /-> z r : ℕ  ⊢ ((ip (nu mu N)) (Fm (fm z r) * Ψ)) (p z r) = ((ip (nu mu N)) (Fm (fm z r) * Ψ)) (((Op mu Ψ univ) (uu z)) (vv z r) - ((Op mu Ψ univ) (vv z r)) (uu z)) -/ simp [p, Pq, sub_eq_add_neg]
    simp only [map_sub, map_smul, map_sum, ← ip_def, a, b, h1, smul_eq_mul, mul_zero, sum_const_zero, sum_neg_distrib]
    rw [sum_sub_distrib, ← mul_sum]
    simp only [HO, HV]
    linarith

end QC
end
end

section
open MeasureTheory Finset Numerics
open scoped BoundedContinuousFunction
noncomputable section
namespace QC

def hwt (w : ℕ) : ℕ → ℝ := fun k => GN w k / 2
def hV (w : ℕ) (g : ℕ → ℝ) : V := gV (g - hwt w)
lemma ok_em {w} {g : ℕ → ℝ} (h : GN w 0 + tiny < 2 * g 0) : em < (g - hwt w) 0 := by
  simp only [Pi.sub_apply, hwt]; /-> ⊢ em < g 0 - GN w 0 / 2 -/ linarith [tiny_eq, em_pos]
lemma hwt_pos (w) : 0 < hwt w 0 := half_pos (GN_pos w)
lemma mul_hV {w} {g : ℕ → ℝ} (h : GN w 0 + tiny < 2 * g 0) : bG (hwt w) * hV w g = gV g := by
  rw [hV, bG_gV (hwt_pos w) (ok_em h), sub_add_cancel]
lemma ip_hV {w} {g g' : ℕ → ℝ} (h : GN w 0 + tiny < 2 * g 0) (h' : GN w 0 + tiny < 2 * g' 0) :
    ip mu (hV w g) (hV w g') = Iv (g + g' - GN w) := by
  rw [hV, hV, ip_gV (ok_em h) (ok_em h')]; congr 1; ext k; simp [hwt]; /-> k : ℕ  ⊢ g k - GN w k / 2 + (g' k - GN w k / 2) = g k + g' k - GN w k -/ ring
lemma pot_half (f w) : pot f w = ip mu (bG (hwt w) * f) (bG (hwt w) * f) := by
  rw [pot, ip_def, mul_mul_mul_comm]; congr 2; ext x
  --> x : Space  ⊢ (bG (GN w)) x = (bG (hwt w) * bG (hwt w)) x
  rw [BoundedContinuousFunction.mul_apply, bG_apply (hwt_pos w), ← gn_add, bG_apply (GN_pos w)]
  --> ⊢ gn (GN w) x = gn (hwt w + hwt w) x
  congr 1; ext k; /-> k : ℕ  ⊢ GN w k = (hwt w + hwt w) k -/ simp [hwt]
lemma job (w) {W : ℝ} (h : 0 < W) (a b η : V) : 2 * ip mu (bG (hwt w) * a) η ≤
    W * pot η w + (ip mu a a - 2 * ip mu b a + ip mu b b) / W + 2 * ip mu (bG (hwt w) * b) η := by
  have := ip_cs mu (bG (hwt w) * η) (b - a) h
  --> this : -(W * ((ip mu) (bG (hwt w) * η)) (bG (hwt w) * η) + ((ip mu) (b - a)) (b - a) / W) ≤ 2 * ((ip mu) (bG (hwt w) * η)) (b - a)
  rw [ip_comm mu (bG (hwt w) * η) (b - a), ← pot_half] at this
  --> this : -(W * pot η w + ((ip mu) (b - a)) (b - a) / W) ≤ 2 * ((ip mu) (b - a)) (bG (hwt w) * η)
  simp only [map_sub, LinearMap.sub_apply, ip_comm mu a b, div_eq_mul_inv] at this ⊢
  --> this : -(W * pot η w + (((ip mu) b) b - ((ip mu) b) a - (((ip mu) b) a - ((ip mu) a) a)) * W⁻¹) ≤ 2 * (((ip mu) b) (bG (hwt w) * η) - ((ip mu) a) (bG (hwt w) * η))
  --> ⊢ 2 * ((ip mu) (bG (hwt w) * a)) η ≤ W * pot η w + … * W⁻¹ + 2 * ((ip mu) (bG (hwt w) * b)) η
  rw [ip_mul, ip_mul]; /-> ⊢ 2 * ((ip mu) a) (bG (hwt w) * η) ≤ … + 2 * ((ip mu) b) (bG (hwt w) * η) -/ linarith

def half (g : ℕ → ℝ) (c : ℝ) (e : ℕ → ℝ) : ℝ :=
  Real.exp ((2 * (g 1 * e 1 + g 2 * e 2 + g 3 * e 3) + (e 1 * e 1 + e 2 * e 2 + e 3 * e 3) / 2) / (g 0 + c + e 0) - e 4 / 2)
lemma tri_id (a b) (e : ℕ → ℝ) : pairI a b (e 0) * (half (PG a) (PG b 0) e * half (PG b) (PG a 0) e) = Iv (PG a + e + PG b) := by
  simp only [pairI, gint, PI, half, Iv, gi5, Pi.add_apply, mul_assoc, ← Real.exp_add]
  rw [add_right_comm (PG a 0) (e 0), add_comm (PG b 0)]
  congr 3; ring
lemma ip_G_chi (i a b) : ip mu (bG (GN i) * chi a) (chi b) = Iv (PG a + GN i + PG b) := by
  rw [chi, bG_gV (GN_pos i) (PG_em a)]; /-> ⊢ ((ip mu) (gV (PG a + GN i))) (chi b) = Iv (PG a + GN i + PG b) -/ exact ip_gV (lt_add_of_lt_of_pos (PG_em a) (GN_pos i)) (PG_em b)
lemma U1_eq (F : FL) (c) : bf nM nM c c U1 = ∑ i ∈ range nU, UM i * pot (cv nM c chi) i := by
  have : U1 = fun a b => ∑ i ∈ range nU, UM i * Iv (PG a + GN i + PG b) := funext₂ <| symtab (f := U1f) (fun a b => rsum fun i hi => by
    --> a b i : ℕ;  hi : i < nU
    --> ⊢ (fun c => pairI a b (al (uCl c))) (uK i) * (H3u (PC b) a i * H3 (PC a) b i) = UM i * Iv (PG a + GN i + PG b)
    rw [← tri_id, GN0, ← F.uk i hi]
    --> ⊢ … = UM i * (pairI a b (al (uCl (uK i))) * (half (PG a) (PG b 0) (GN i) * half (PG b) (PG a 0) (GN i)))
    change pairI a b _ * (UM i * half (PG a) (PG b 0) (GN i) * half (PG b) (PG a 0) (GN i)) = _; /-> ⊢ pairI a b (al (uCl (uK i))) * (UM i * half (PG a) (PG b 0) (GN i) * half (PG b) (PG a 0) (GN i)) = … -/ ring)
    fun a b => rsum fun i _ => by congr 2; /-> a b i : ℕ;  x✝ : i < nU  ⊢ PG a + GN i + PG b = PG b + GN i + PG a -/ abel
  simp only [this, bf_sum, bf_cmul, pot_ip, mul_cv, ip_cv2, ip_G_chi]

lemma U2_eq (F : FL) (c) : bf nM nM c c U2 = ∑ t ∈ range nT, ∑ s ∈ range nT, if tJ t = tJ s then
    UC t * UC s / jC (tJ t) * bf nM nM c c fun a b => Iv (PG a + GN t + (PG b + GN s) - GN (jW (tJ t))) else 0 := by
  have : U2 = fun a b => ∑ k ∈ range nEc, ∑ i ∈ range (eN k), EK (eO k + i) * Iv (PG a + EG (eO k + i) + PG b) :=
    funext₂ <| symtab (f := U2f) (fun a b => rsum fun k hk => (mul_sum _ _ _).trans <| rsum fun i hi => by
      --> a b k : ℕ;  hk : k < nEc;  i : ℕ;  hi : i < eN k
      --> ⊢ pairI a b (EG (eO k) 0) * (EHk (PC b) a (eO k + i) * EH (PC a) b (eO k + i)) = EK (eO k + i) * Iv (PG a + EG (eO k + i) + PG b)
      obtain ⟨-, -, x, y, z⟩ := F.ep1 k hk i hi
      --> x : cl (e1 (eO k + i)) = cl (e1 (eO k));  y : cl (e2 (eO k + i)) = cl (e2 (eO k))
      --> z : cl (jW (tJ (e1 (eO k + i)))) = cl (jW (tJ (e1 (eO k))))
      rw [← tri_id, show EG (eO k) 0 = EG (eO k + i) 0 by simp only [EG, GN0, x, y, z]]
      --> ⊢ pairI a b (EG (eO k + i) 0) * … = EK (eO k + i) * (pairI a b (EG (eO k + i) 0) * (half (PG a) (PG b 0) (EG (eO k + i)) * half (PG b) (PG a 0) (EG (eO k + i))))
      change pairI a b _ * (EK _ * half (PG a) (PG b 0) (EG _) * half (PG b) (PG a 0) (EG _)) = _; /-> ⊢ pairI a b (EG (eO k + i) 0) * (EK (eO k + i) * … * …) = EK (eO k + i) * (pairI a b (EG (eO k + i) 0) * (half (PG a) (PG b 0) (EG (eO k + i)) * half (PG b) (PG a 0) (EG (eO k + i)))) -/ ring)
    fun a b => rsum fun k _ => rsum fun i _ => by congr 2; /-> a b k : ℕ;  x✝¹ : k < nEc;  i : ℕ;  x✝ : i < eN k  ⊢ PG a + EG (eO k + i) + PG b = PG b + EG (eO k + i) + PG a -/ abel
  let f (t s) := UC t * UC s / jC (tJ t) * bf nM nM c c fun a b => Iv (PG a + GN t + (PG b + GN s) - GN (jW (tJ t)))
  have A : bf nM nM c c U2 = ∑ t ∈ range nT, ∑ s ∈ range nT, (eCnt t s : ℝ) * f t s := by
    simp only [this, bf_sum, bf_cmul, eCnt, Nat.cast_sum, sum_mul]
    --> ⊢ (∑ x ∈ range nEc, ∑ x_1 ∈ range (eN x), EK (eO x + x_1) * bf nM nM c c fun i j => Iv (PG i + EG (eO x + x_1) + PG j)) = ∑ x ∈ range nT, ∑ x_1 ∈ range nT, ∑ x_2 ∈ range nEc, ∑ i ∈ range (eN x_2), ↑(if e1 (eO x_2 + i) = x ∧ e2 (eO x_2 + i) = x_1 then eM (eO x_2 + i) else 0) * f x x_1
    rw [← sum_product' (range nT), sum_comm (s := range nT ×ˢ _)]
    --> ⊢ … = ∑ y ∈ range nEc, ∑ x ∈ range nT ×ˢ range nT, ∑ i ∈ range (eN y), ↑(if e1 (eO y + i) = x.1 ∧ e2 (eO y + i) = x.2 then eM (eO y + i) else 0) * f x.1 x.2
    refine rsum fun k hk => ?_
    --> k : ℕ;  hk : k < nEc
    --> ⊢ (∑ x ∈ range (eN k), EK (eO k + x) * bf nM nM c c fun i j => Iv (PG i + EG (eO k + x) + PG j)) = ∑ x ∈ range nT ×ˢ range nT, ∑ i ∈ range (eN k), ↑(if e1 (eO k + i) = x.1 ∧ e2 (eO k + i) = x.2 then eM (eO k + i) else 0) * f x.1 x.2
    rw [sum_comm]
    --> ⊢ … = ∑ y ∈ range (eN k), ∑ x ∈ range nT ×ˢ range nT, ↑(if e1 (eO k + y) = x.1 ∧ e2 (eO k + y) = x.2 then eM (eO k + y) else 0) * f x.1 x.2
    refine rsum fun i hi => ?_
    --> i : ℕ;  hi : i < eN k
    --> ⊢ (EK (eO k + i) * bf nM nM c c fun i_1 j => Iv (PG i_1 + EG (eO k + i) + PG j)) = ∑ x ∈ range nT ×ˢ range nT, ↑(if e1 (eO k + i) = x.1 ∧ e2 (eO k + i) = x.2 then eM (eO k + i) else 0) * f x.1 x.2
    obtain ⟨x, y, -⟩ := F.ep1 k hk i hi
    --> x : e1 (eO k + i) < nT;  y : e2 (eO k + i) < nT
    generalize eO k + i = e at *
    --> e : ℕ;  x : e1 e < nT;  y : e2 e < nT
    --> ⊢ (EK e * bf nM nM c c fun i j => Iv (PG i + EG e + PG j)) = ∑ x ∈ range nT ×ˢ range nT, ↑(if e1 e = x.1 ∧ e2 e = x.2 then eM e else 0) * f x.1 x.2
    rw [sum_eq_single_of_mem (e1 e, e2 e) (by simp [x, y]) (by rintro ⟨t, s⟩ - h; rw [if_neg]; simp; rintro ⟨rfl, rfl⟩; exact h rfl), if_pos ⟨rfl, rfl⟩, EK, mul_assoc]
    --> ⊢ ↑(eM e) * (UC (e1 e) * UC (e2 e) / jC (tJ (e1 e)) * …) = ↑(eM e) * f (e1 e, e2 e).1 (e1 e, e2 e).2
    simp only [f]
    --> ⊢ … = ↑(eM e) * (UC (e1 e) * UC (e2 e) / jC (tJ (e1 e)) * bf nM nM c c fun a b => Iv (PG a + GN (e1 e) + (PG b + GN (e2 e)) - GN (jW (tJ (e1 e)))))
    exact congrArg _ (congrArg _ (bf_congr fun a _ b _ => congrArg Iv (by ext k; simp [EG]; /-> hk : k✝ < nEc;  hi : i < eN k✝;  a : ℕ;  x✝¹ : a < nM;  b : ℕ;  x✝ : b < nM  ⊢ PG a k + (GN (e1 e) k + GN (e2 e) k - GN (jW (tJ (e1 e))) k) + PG b k = PG a k + GN (e1 e) k + (PG b k + GN (e2 e) k) - GN (jW (tJ (e1 e))) k -/ ring)))
  have B : ∀ t < nT, ∀ s < nT, (eCnt t s : ℝ) * f t s + (eCnt s t : ℝ) * f s t = 2 * if tJ t = tJ s then f t s else 0 := fun t ht s hs => by
    --> t : ℕ;  ht : t < nT;  s : ℕ;  hs : s < nT
    --> ⊢ ↑(eCnt t s) * f t s + ↑(eCnt s t) * f s t = 2 * if tJ t = tJ s then f t s else 0
    have h := F.ep2 t ht s hs
    --> h : eCnt t s + eCnt s t = if tJ t = tJ s then 2 else 0
    split_ifs at h ⊢ with e
    --> e : tJ t = tJ s;  h : eCnt t s + eCnt s t = 2
    --> ⊢ ↑(eCnt t s) * f t s + ↑(eCnt s t) * f s t = 2 * f t s
    · rw [show f s t = f t s by simp only [f]; rw [e, mul_comm (UC s), bf_tr]; simp only [add_comm (PG _ + GN s)], ← add_mul, ← Nat.cast_add, h]; /-> ⊢ ↑2 * f t s = 2 * f t s -/ rfl
    --> e : ¬tJ t = tJ s;  h : eCnt t s + eCnt s t = 0  ⊢ ↑(eCnt t s) * f t s + ↑(eCnt s t) * f s t = 2 * 0
    · simp [show eCnt t s = 0 by omega, show eCnt s t = 0 by omega]
  have C := rsum fun t ht => rsum (B t ht)
  --> C : ∑ i ∈ range nT, ∑ i_1 ∈ range nT, (↑(eCnt i i_1) * f i i_1 + ↑(eCnt i_1 i) * f i_1 i) = ∑ i ∈ range nT, ∑ i_1 ∈ range nT, 2 * if tJ i = tJ i_1 then f i i_1 else 0
  simp only [sum_add_distrib, ← mul_sum] at C
  --> C : ∑ x ∈ range nT, ∑ x_1 ∈ range nT, ↑(eCnt x x_1) * f x x_1 + ∑ x ∈ range nT, ∑ x_1 ∈ range nT, ↑(eCnt x_1 x) * f x_1 x = 2 * ∑ i ∈ range nT, ∑ i_1 ∈ range nT, …
  rw [sum_comm (f := fun t s => (eCnt s t : ℝ) * f s t)] at C
  --> C : … + ∑ y ∈ range nT, ∑ x ∈ range nT, ↑(eCnt y x) * f y x = …
  change _ = ∑ t ∈ range nT, ∑ s ∈ range nT, if tJ t = tJ s then f t s else 0
  --> ⊢ bf nM nM c c U2 = ∑ t ∈ range nT, ∑ s ∈ range nT, if tJ t = tJ s then f t s else 0
  linarith

theorem ujobs (F : FL) (c : ℕ → ℝ) (η : V) : 2 * ∑ t ∈ range nT, UC t * ip mu (bG (GN t) * cv nM c chi) η ≤
    ∑ j ∈ range nJ, jC j * pot η (jW j) + bf nM nM c c U2 - bf nM nM c c MF
    + 2 * ∑ p ∈ range (nM + nW), (∑ i ∈ range (pN p), lf nM c (FC (pF p i))) * ip mu (chi p) η := by
  have R : ∀ j < nJ, ∀ f : ℕ → ℝ, ∑ t ∈ range (jTn j), f (jTo j + t) = ∑ t ∈ range nT with tJ t = j, f t := fun j hj f => by
    --> j : ℕ;  hj : j < nJ;  f : ℕ → ℝ
    --> ⊢ ∑ t ∈ range (jTn j), f (jTo j + t) = ∑ t ∈ range nT with tJ t = j, f t
    obtain ⟨a, b⟩ := F.j4 j hj
    --> a : jTo j + jTn j ≤ nT
    --> b : ∀ t < nT, (if tJ t = j then 1 else 0) = if jTo j ≤ t ∧ t < jTo j + jTn j then 1 else 0
    rw [show (range nT).filter (tJ · = j) = Ico (jTo j) (jTo j + jTn j) by
      ext t; have := b t; simp only [mem_filter, mem_range, mem_Ico]; clear b; grind, sum_Ico_eq_sum_range, Nat.add_sub_cancel_left]
  have m : ∀ t ∈ range nT, tJ t ∈ range nJ := fun t ht => mem_range.2 (F.j1 t (mem_range.1 ht)).1
  have P : ∑ p ∈ range (nM + nW), (∑ i ∈ range (pN p), lf nM c (FC (pF p i))) * ip mu (chi p) η
      = ∑ j ∈ range nJ, ∑ k ∈ range (jFn j), lf nM c (FC (jFo j + k)) * ip mu (chi (fP (jFo j + k))) η := by
    rw [tile2 _ _ (fun j k => jFo j + k) (fun f => lf nM c (FC f) * ip mu (chi (fP f)) η)
      (fun j hj k hk => by have := F.pf2 j (mem_range.1 hj); have := mem_range.1 hk; omega) fun f hf => (F.pf3 f hf).2,
      ← tile2 _ _ pF _ (fun p hp i hi => (F.pf1 p (mem_range.1 hp) i (mem_range.1 hi)).1) fun f hf => (F.pf3 f hf).1]
    --> ⊢ … = ∑ l ∈ range (nM + nW), ∑ k ∈ range (pN l), lf nM c (FC (pF l k)) * ((ip mu) (chi (fP (pF l k)))) η
    exact rsum fun p hp => (sum_mul _ _ _).trans <| rsum fun i hi => by rw [(F.pf1 p hp i hi).2]
  have M : MF = MFf := funext₂ <| symtab (f := MFf) (fun _ _ => rfl) fun a b => by simp only [MFf, mul_comm (LB a _)]
  rw [P, U2_eq F, M, ← sum_fiberwise_of_maps_to m, ← sum_fiberwise_of_maps_to m]
  unfold MFf
  simp only [bf_sum, bf_div, bf_mul]
  rw [mul_sum, mul_sum, ← sum_add_distrib, ← sum_sub_distrib, ← sum_add_distrib]
  refine rle fun j hj => ?_
  --> j : ℕ;  hj : j < nJ  ⊢ (long)
  clear P M
  have ok : ∀ t < jTn j, ∀ a < nM, GN (jW j) 0 + tiny < 2 * (PG a + GN (jTo j + t)) 0 := fun t ht a ha => by
    --> t : ℕ;  ht : t < jTn j;  a : ℕ;  ha : a < nM  ⊢ GN (jW j) 0 + tiny < 2 * (PG a + GN (jTo j + t)) 0
    obtain ⟨x, y⟩ := F.j4 j hj
    --> x : jTo j + jTn j ≤ nT
    --> y : ∀ t < nT, (if tJ t = j then 1 else 0) = if jTo j ≤ t ∧ t < jTo j + jTn j then 1 else 0
    have := (F.j1 (jTo j + t) (by omega)).2 a ha
    --> this : GN (jW (tJ (jTo j + t))) 0 + tiny < 2 * (PG a 0 + GN (jTo j + t) 0)
    rwa [show tJ (jTo j + t) = j by simpa [ht] using y (jTo j + t) (by omega)] at this
  have ok' := fun k hk => ((F.j2 j hj).2 k hk).2
  --> ok' : ∀ k < jFn j, GN (jW j) 0 + tiny < 2 * PG (fP (jFo j + k)) 0  ⊢ (long)
  obtain ⟨i1, i2⟩ := F.j3 j hj
  --> i1 : ∀ k < jFn j, fJ (jFo j + k) = j;  i2 : ∀ r < jRn j, rJ (jRo j + r) = j  ⊢ (long)
  let l (r) := lf nM c fun a => LB a (jRo j + r)
  let A := cv (jTn j) (fun t => UC (jTo j + t)) fun t => cv nM c fun a => hV (jW j) (PG a + GN (jTo j + t))
  let b (r) := cv (jFn j) (JL j r) fun k => hV (jW j) (PG (fP (jFo j + k)))
  have bA : ∀ r < jRn j, ip mu (b r) A = l r := fun r hr => by
    --> r : ℕ;  hr : r < jRn j  ⊢ ((ip mu) (b r)) A = l r
    simp only [l, LB, i2 r hr, Nat.add_sub_cancel_left, LBf, lf_sum, lf_cmul, b, ip_cv]
    --> ⊢ (lf (jFn j) (JL j r) fun i => ((ip mu) (hV (jW j) (PG (fP (jFo j + i))))) A) = ∑ x ∈ range (jFn j), JL j r x * lf nM c fun i => FB i (jFo j + x)
    refine lf_congr fun k hk => ?_
    --> k : ℕ;  hk : k < jFn j
    --> ⊢ ((ip mu) (hV (jW j) (PG (fP (jFo j + k))))) A = lf nM c fun i => FB i (jFo j + k)
    simp only [FB, i1 k hk, FBf, lf_sum, lf_cmul, A, ip_cv']
    refine lf_congr fun t ht => lf_congr fun a ha => ?_
    --> t : ℕ;  ht : t < jTn j;  a : ℕ;  ha : a < nM
    --> ⊢ … (hV (jW j) (PG a + GN (jTo j + t))) = gint (PG (fP (jFo j + k)) 0 + PG a 0 - GN (jW j) 0 + GN (jTo j + t) 0) (PG (fP (jFo j + k)) 1 + PG a 1 - GN (jW j) 1 + GN (jTo j + t) 1) (PG (fP (jFo j + k)) 2 + PG a 2 - GN (jW j) 2 + GN (jTo j + t) 2) (PG (fP (jFo j + k)) 3 + PG a 3 - GN (jW j) 3 + GN (jTo j + t) 3) (PG (fP (jFo j + k)) 4 + PG a 4 - GN (jW j) 4 + GN (jTo j + t) 4)
    rw [ip_hV (ok' k hk) (ok t ht a ha)]
    --> ⊢ Iv (PG (fP (jFo j + k)) + (PG a + GN (jTo j + t)) - GN (jW j)) = …
    exact congrArg Iv (by abel : _ = PG (fP (jFo j + k)) + PG a - GN (jW j) + GN (jTo j + t))
  have bb : ∀ r < jRn j, ∀ s < jRn j, ip mu (b r) (b s) = LSL (jRo j + s) r := fun r hr s hs => by
    --> r : ℕ;  hr : r < jRn j;  s : ℕ;  hs : s < jRn j  ⊢ ((ip mu) (b r)) (b s) = LSL (jRo j + s) r
    simp only [LSL, LS, i2 s hs, Nat.add_sub_cancel_left, if_pos hr, b]
    --> ⊢ ((ip mu) (cv (jFn j) (JL j r) fun k => hV (jW j) (PG (fP (jFo j + k))))) (cv (jFn j) (JL j s) fun k => hV (jW j) (PG (fP (jFo j + k)))) = ∑ x ∈ range (jFn j), JL j r x * LSf j s x
    rw [ip_cv]
    --> ⊢ (lf (jFn j) (JL j r) fun i => ((ip mu) (hV (jW j) (PG (fP (jFo j + i))))) …) = …
    refine lf_congr fun k hk => ?_
    --> k : ℕ;  hk : k < jFn j  ⊢ ((ip mu) (hV (jW j) (PG (fP (jFo j + k))))) … = LSf j s k
    rw [LSf, if_pos hk, ip_cv']
    --> ⊢ (lf (jFn j) (JL j s) fun i => … (hV (jW j) (PG (fP (jFo j + i))))) = ∑ l ∈ range (jFn j), FS (jFo j + k) l * JL j s l
    refine rsum fun q hq => ?_
    --> q : ℕ;  hq : q < jFn j  ⊢ JL j s q * (fun i => …) q = FS (jFo j + k) q * JL j s q
    rw [FS, i1 k hk, if_pos hq, mul_comm]
    --> ⊢ … * JL j s q = gint (PG (fP (jFo j + k)) 0 + PG (fP (jFo j + q)) 0 - GN (jW j) 0) (PG (fP (jFo j + k)) 1 + PG (fP (jFo j + q)) 1 - GN (jW j) 1) (PG (fP (jFo j + k)) 2 + PG (fP (jFo j + q)) 2 - GN (jW j) 2) (PG (fP (jFo j + k)) 3 + PG (fP (jFo j + q)) 3 - GN (jW j) 3) (PG (fP (jFo j + k)) 4 + PG (fP (jFo j + q)) 4 - GN (jW j) 4) * JL j s q
    exact congrArg (· * _) (ip_hV (ok' k hk) (ok' q hq))
  have J := job (jW j) (pp_pos (jC0 j)) A (cv (jRn j) l b) η
  --> J : 2 * ((ip mu) (bG (hwt (jW j)) * A)) η ≤ pp (jC0 j) * pot η (jW j) + (((ip mu) A) A - 2 * ((ip mu) (cv (jRn j) l b)) A + ((ip mu) (cv (jRn j) l b)) (cv (jRn j) l b)) / pp (jC0 j) + 2 * ((ip mu) (bG (hwt (jW j)) * cv (jRn j) l b)) η
  --> ⊢ (long)
  have ps : 0 ≤ bf (jRn j) (jRn j) l l _ := F.j5 j hj l
  --> ps : 0 ≤ bf (jRn j) (jRn j) l l fun r s => ↑(if r = s then 1 else 0) - LSL (jRo j + s) r  ⊢ (long)
  push_cast at ps
  --> ps : 0 ≤ bf (jRn j) (jRn j) l l fun r s => (if r = s then 1 else 0) - LSL (jRo j + s) r  ⊢ (long)
  rw [bf_sub, bf_diag, ← bf_congr bb, ← ip_cv2] at ps
  --> ps : 0 ≤ ∑ i ∈ range (jRn j), l i * 1 * l i - ((ip mu) (cv (jRn j) l b)) (cv (jRn j) l b)  ⊢ (long)
  simp only [mul_one] at ps
  --> ps : 0 ≤ ∑ x ∈ range (jRn j), l x * l x - ((ip mu) (cv (jRn j) l b)) (cv (jRn j) l b)  ⊢ (long)
  rw [ip_cv _ l b A, lf_congr bA] at J
  --> J : … ≤ pp (jC0 j) * pot η (jW j) + (((ip mu) A) A - 2 * lf (jRn j) l l + …) / pp (jC0 j) + …
  --> ⊢ (long)
  have e1 : ip mu (bG (hwt (jW j)) * A) η = ∑ t ∈ range nT with tJ t = j, UC t * ip mu (bG (GN t) * cv nM c chi) η := by
    simp only [← R j hj, A, mul_cv, ip_cv]
    --> ⊢ (lf (jTn j) (fun t => UC (jTo j + t)) fun i => lf nM c fun i_1 => ((ip mu) (bG (hwt (jW j)) * hV (jW j) (PG i_1 + GN (jTo j + i)))) η) = ∑ t ∈ range (jTn j), UC (jTo j + t) * lf nM c fun i => ((ip mu) (bG (GN (jTo j + t)) * chi i)) η
    exact lf_congr fun t ht => lf_congr fun a ha => by rw [mul_hV (ok t ht a ha), chi, bG_gV (GN_pos _) (PG_em a)]
  have e2 : ip mu (bG (hwt (jW j)) * cv (jRn j) l b) η = ∑ k ∈ range (jFn j), lf nM c (FC (jFo j + k)) * ip mu (chi (fP (jFo j + k))) η := by
    simp only [b, mul_cv, ip_cv]
    --> ⊢ (lf (jRn j) l fun i => lf (jFn j) (JL j i) fun i => ((ip mu) (bG (hwt (jW j)) * hV (jW j) (PG (fP (jFo j + i))))) η) = ∑ x ∈ range (jFn j), lf nM c (FC (jFo j + x)) * ((ip mu) (chi (fP (jFo j + x)))) η
    simp only [lf.eq_1 (jFn j), lf_sum, lf_mulc]
    --> ⊢ ∑ x ∈ range (jFn j), (lf (jRn j) l fun i => JL j i x) * ((ip mu) (bG (hwt (jW j)) * hV (jW j) (PG (fP (jFo j + x))))) η = …
    refine rsum fun k hk => ?_
    --> k : ℕ;  hk : k < jFn j
    --> ⊢ (lf (jRn j) l fun i => JL j i k) * ((ip mu) (bG (hwt (jW j)) * hV (jW j) (PG (fP (jFo j + k))))) η = lf nM c (FC (jFo j + k)) * ((ip mu) (chi (fP (jFo j + k)))) η
    unfold FC
    --> ⊢ … = (lf nM c fun a => FCf (fJ (jFo j + k)) (jFo j + k - jFo (fJ (jFo j + k))) a) * ((ip mu) (chi (fP (jFo j + k)))) η
    simp only [mul_hV (ok' k hk), i1 k hk, Nat.add_sub_cancel_left, FCf, lf_sum, lf_mulc]; /-> ⊢ (lf (jRn j) l fun i => JL j i k) * ((ip mu) (gV (PG (fP (jFo j + k))))) η = (∑ x ∈ range (jRn j), (lf nM c fun i => LB i (jRo j + x)) * JL j x k) * ((ip mu) (chi (fP (jFo j + k)))) η -/ rfl
  have e3 : ip mu A A / jC j = ∑ t ∈ range nT with tJ t = j, ∑ s ∈ range nT, if tJ t = tJ s then
      UC t * UC s / jC (tJ t) * bf nM nM c c fun a b => Iv (PG a + GN t + (PG b + GN s) - GN (jW (tJ t))) else 0 := by
    trans ∑ t ∈ range nT with tJ t = j, ∑ s ∈ range nT with tJ s = j, UC t * UC s / jC j * bf nM nM c c fun a b => Iv (PG a + GN t + (PG b + GN s) - GN (jW j))
    --> ⊢ ((ip mu) A) A / jC j = ∑ t ∈ range nT with tJ t = j, ∑ s ∈ range nT with tJ s = j, UC t * UC s / jC j * bf nM nM c c fun a b => Iv (PG a + GN t + (PG b + GN s) - GN (jW j))
    · simp only [← R j hj, A, ip_cv2]
      --> ⊢ (bf (jTn j) (jTn j) (fun t => UC (jTo j + t)) (fun t => UC (jTo j + t)) fun i j_1 => bf nM nM c c fun i_1 j_2 => ((ip mu) (hV (jW j) (PG i_1 + GN (jTo j + i)))) (hV (jW j) (PG j_2 + GN (jTo j + j_1)))) / jC j = ∑ t ∈ range (jTn j), ∑ t_1 ∈ range (jTn j), UC (jTo j + t) * UC (jTo j + t_1) / jC j * bf nM nM c c fun a b => Iv (PG a + GN (jTo j + t) + (PG b + GN (jTo j + t_1)) - GN (jW j))
      rw [bf, sum_div]
      --> ⊢ ∑ i ∈ range (jTn j), (∑ j_1 ∈ range (jTn j), (UC (jTo j + i) * …) * UC (jTo j + j_1)) / jC j = …
      refine rsum fun t ht => (sum_div _ _ _).trans <| rsum fun s hs => ?_
      --> t : ℕ;  ht : t < jTn j;  s : ℕ;  hs : s < jTn j
      --> ⊢ (UC (jTo j + t) * bf nM nM c c fun i j_1 => ((ip mu) (hV (jW j) (PG i + GN (jTo j + t)))) (hV (jW j) (PG j_1 + GN (jTo j + s)))) * UC (jTo j + s) / jC j = UC (jTo j + t) * UC (jTo j + s) / jC j * bf nM nM c c fun a b => Iv (PG a + GN (jTo j + t) + (PG b + GN (jTo j + s)) - GN (jW j))
      rw [bf_congr fun a ha b hb => ip_hV (ok t ht a ha) (ok s hs b hb)]; /-> ⊢ (UC (jTo j + t) * …) * UC (jTo j + s) / jC j = UC (jTo j + t) * UC (jTo j + s) / jC j * bf nM nM c c fun a b => Iv (PG a + GN (jTo j + t) + (PG b + GN (jTo j + s)) - GN (jW j)) -/ ring
    --> ⊢ (∑ t ∈ range nT with tJ t = j, ∑ s ∈ range nT with tJ s = j, UC t * UC s / jC j * bf nM nM c c fun a b => Iv (PG a + GN t + (PG b + GN s) - GN (jW j))) = …
    · refine sum_congr rfl fun t ht => ?_
      --> t : ℕ;  ht : t ∈ {t ∈ range nT | tJ t = j}  ⊢ (∑ s ∈ range nT with tJ s = j, …) = …
      simp only [(mem_filter.1 ht).2, sum_filter, eq_comm (a := j)]
  rw [← e1, ← e2, ← e3]
  --> ⊢ 2 * ((ip mu) (bG (hwt (jW j)) * A)) η ≤ jC j * pot η (jW j) + ((ip mu) A) A / jC j - (∑ x ∈ range (jRn j), (lf nM c fun i => LB i (jRo j + x)) * lf nM c fun i => LB i (jRo j + x)) / jC j + 2 * ((ip mu) (bG (hwt (jW j)) * cv (jRn j) l b)) η
  have := div_nonneg ps (pp_pos (jC0 j)).le
  --> this : 0 ≤ (∑ x ∈ range (jRn j), l x * l x - ((ip mu) (cv (jRn j) l b)) (cv (jRn j) l b)) / pp (jC0 j)
  simp only [jC, div_eq_mul_inv, lf.eq_1 (jRn j), l] at *
  --> bA : ∀ r < jRn j, ((ip mu) (b r)) A = lf nM c fun a => LB a (jRo j + r)
  --> J : … ≤ pp (jC0 j) * pot η (jW j) + ((((ip mu) A) A - 2 * ∑ i ∈ range (jRn j), (lf nM c fun a => LB a (jRo j + i)) * lf nM c fun a => LB a (jRo j + i)) + ((ip mu) (cv (jRn j) (fun r => lf nM c fun a => LB a (jRo j + r)) b)) (cv (jRn j) (fun r => lf nM c fun a => LB a (jRo j + r)) b)) * (pp (jC0 j))⁻¹ + 2 * ((ip mu) (bG (hwt (jW j)) * cv (jRn j) (fun r => lf nM c fun a => LB a (jRo j + r)) b)) η
  --> ps : 0 ≤ (∑ x ∈ range (jRn j), (lf nM c fun a => LB a (jRo j + x)) * lf nM c fun a => LB a (jRo j + x)) - ((ip mu) (cv (jRn j) (fun r => lf nM c fun a => LB a (jRo j + r)) b)) (cv (jRn j) (fun r => lf nM c fun a => LB a (jRo j + r)) b)
  --> e1 : ((ip mu) (bG (hwt (jW j)) * A)) η = ∑ x ∈ range nT with tJ x = j, UC x * ((ip mu) (bG (GN x) * cv nM c chi)) η
  --> e2 : ((ip mu) (bG (hwt (jW j)) * cv (jRn j) (fun r => lf nM c fun a => LB a (jRo j + r)) b)) η = ∑ x ∈ range (jFn j), lf nM c (FC (jFo j + x)) * ((ip mu) (chi (fP (jFo j + x)))) η
  --> e3 : ((ip mu) A) A * (pp (jC0 j))⁻¹ = ∑ x ∈ range nT with tJ x = j, ∑ x_1 ∈ range nT, if tJ x = tJ x_1 then UC x * UC x_1 * (pp (jC0 (tJ x)))⁻¹ * bf nM nM c c fun a b => Iv (PG a + GN x + (PG b + GN x_1) - GN (jW (tJ x))) else 0
  --> this : 0 ≤ ((∑ x ∈ range (jRn j), (lf nM c fun a => LB a (jRo j + x)) * lf nM c fun a => LB a (jRo j + x)) - ((ip mu) (cv (jRn j) (fun r => lf nM c fun a => LB a (jRo j + r)) b)) (cv (jRn j) (fun r => lf nM c fun a => LB a (jRo j + r)) b)) * (pp (jC0 j))⁻¹
  --> ⊢ … ≤ pp (jC0 j) * pot η (jW j) + ((ip mu) A) A * (pp (jC0 j))⁻¹ - … * (pp (jC0 j))⁻¹ + 2 * ((ip mu) (bG (hwt (jW j)) * cv (jRn j) (fun r => lf nM c fun a => LB a (jRo j + r)) b)) η
  linarith

def vt (z r : ℕ) : V := cv (sN z) (vS z r) fun i => chi (sA z i)
lemma four_id (a b) (p q : ℕ → ℝ) (e x y : ℝ) (h : e = p 0 + q 0) :
    pairI a b e * (x * Real.exp (2 * (PG a 1 * p 1 + PG a 2 * p 2 + PG a 3 * p 3) / (PG a 0 + PG b 0 + e))
      * Real.exp (2 * (PG b 1 * p 1 + PG b 2 * p 2 + PG b 3 * p 3) / (PG a 0 + PG b 0 + e))
      * (Real.exp (((p 1 + q 1) * (p 1 + q 1) + (p 2 + q 2) * (p 2 + q 2) + (p 3 + q 3) * (p 3 + q 3)) / (PG a 0 + PG b 0 + e) - (p 4 + q 4))
        * (y * Real.exp (2 * (PG b 1 * q 1 + PG b 2 * q 2 + PG b 3 * q 3) / (PG a 0 + PG b 0 + e))
          * Real.exp (2 * (PG a 1 * q 1 + PG a 2 * q 2 + PG a 3 * q 3) / (PG a 0 + PG b 0 + e)))))
    = x * Iv (PG a + p + (PG b + q)) * y := by
  simp only [pairI, gint, PI, Iv, gi5, Pi.add_apply]
  rw [add_add_add_comm (PG a 0), ← h]
  have : ∀ k a b c d e f g : ℝ, a + b + c + d + e + f = g →
      k * Real.exp a * (x * Real.exp b * Real.exp c * (Real.exp d * (y * Real.exp e * Real.exp f))) = x * (k * Real.exp g) * y := by
    rintro k a b c d e f g rfl; simp only [Real.exp_add]; /-> h : e✝ = p 0 + q 0;  k a b c d f : ℝ  ⊢ … = x * (k * (Real.exp a * Real.exp b * Real.exp c * Real.exp d * Real.exp e * Real.exp f)) * y -/ ring
  apply this; ring

lemma sym_sum (n g k : ℕ) (f : ℕ → ℕ → ℝ) (v : ℕ → ℕ → V) (h : ∀ a < n, ∀ b < n, f a b = ip mu (v g a) (v k b)) :
    (if g = k then ∑ a ∈ range n, (f a a + 2 * ∑ b ∈ range a, f a b) else ∑ a ∈ range n, ∑ b ∈ range n, f a b)
      = ip mu (∑ a ∈ range n, v g a) (∑ a ∈ range n, v k a) := by
  rw [LinearMap.map_sum₂]
  --> ⊢ … = ∑ i ∈ range n, ((ip mu) (v g i)) (∑ a ∈ range n, v k a)
  simp only [map_sum]
  --> ⊢ … = ∑ x ∈ range n, ∑ x_1 ∈ range n, ((ip mu) (v g x)) (v k x_1)
  split_ifs with e
  --> e : g = k
  --> ⊢ ∑ a ∈ range n, (f a a + 2 * ∑ b ∈ range a, f a b) = ∑ x ∈ range n, ∑ x_1 ∈ range n, ((ip mu) (v g x)) (v k x_1)
  · subst e
    --> h : ∀ a < n, ∀ b < n, f a b = ((ip mu) (v g a)) (v g b)
    --> ⊢ … = ∑ x ∈ range n, ∑ x_1 ∈ range n, ((ip mu) (v g x)) (v g x_1)
    rw [← sum_tri _ _ fun _ _ => ip_comm _ _ _]
    --> ⊢ … = ∑ i ∈ range n, (((ip mu) (v g i)) (v g i) + 2 * ∑ j ∈ range i, ((ip mu) (v g i)) (v g j))
    exact rsum fun a ha => by rw [h a ha a ha, rsum (n := a) fun b hb => h a ha b (by omega)]
  --> e : ¬g = k
  --> ⊢ ∑ a ∈ range n, ∑ b ∈ range n, f a b = ∑ x ∈ range n, ∑ x_1 ∈ range n, ((ip mu) (v g x)) (v k x_1)
  · exact rsum fun a ha => rsum (h a ha)
lemma sym_sum' {n g k : ℕ} {f : ℕ → ℕ → ℝ} {x : ℝ} (v : ℕ → ℕ → V) (e : x = ∑ a ∈ range n, (f a a + 2 * ∑ b ∈ range a, f a b))
    (h : ∀ a < n, ∀ b < n, f a b = ip mu (v g a) (v k b)) :
    (if g = k then x else ∑ a ∈ range n, ∑ b ∈ range n, f a b) = ip mu (∑ a ∈ range n, v g a) (∑ a ∈ range n, v k a) := e ▸ sym_sum n g k f v h

theorem sjobs (F : FL) {z} (hz : z < 23) (y : ℝ) (η : V) : -(y * ∑ r ∈ range nR, ip mu (fm z r * vt z r) η) ≤
    ∑ h ∈ range (hN z), hC z h * pot η (hW z h) + SR z / 4 * (y * y) - y * ∑ p ∈ range (nM + nW), SF p z * ip mu (chi p) η := by
  let f (l) := ∑ a ∈ range (sN z), SJ z a l * ip mu (gV (PG (sA z a) + GN (aI (lA z l)))) η
  have e : ∑ r ∈ range nR, ip mu (fm z r * vt z r) η = ∑ h ∈ range (hN z), ∑ g ∈ range (hG z h), ∑ i ∈ range (hL z h g), f (hO z h g + i) := by
    rw [sum_sigma' (range (hN z)), tile2 ((range (hN z)).sigma fun h => range (hG z h)) (fun x => range (hL z x.1 x.2)) (fun (x : Σ _ : ℕ, ℕ) i => hO z x.1 x.2 + i) f (n := lN z)
      (fun x hx i hi => by simp only [mem_sigma, mem_range] at hx hi; /-> x : (_ : ℕ) × ℕ;  i : ℕ;  hx : x.fst < hN z ∧ x.snd < hG z x.fst;  hi : i < hL z x.fst x.snd  ⊢ hO z x.fst x.snd + i < lN z -/ exact ((F.s1 z hz _ hx.1).2.2 _ hx.2 i hi).1)
      fun l hl => by rw [sum_sigma]; /-> l : ℕ;  hl : l < lN z  ⊢ (∑ a ∈ range (hN z), ∑ s ∈ range (hG z a), ∑ k ∈ range (hL z ⟨a, s⟩.fst ⟨a, s⟩.snd), if hO z ⟨a, s⟩.fst ⟨a, s⟩.snd + k = l then 1 else 0) = 1 -/ exact F.s2 z hz l hl]
    --> ⊢ ∑ r ∈ range nR, ((ip mu) (fm z r * vt z r)) η = ∑ i ∈ range (lN z), f i
    trans ∑ r ∈ range nR, ∑ l ∈ range (lN z), ∑ a ∈ range (sN z), fD z r l * vS z r a * ip mu (gV (PG (sA z a) + GN (aI (lA z l)))) η
    --> ⊢ … = ∑ r ∈ range nR, ∑ l ∈ range (lN z), ∑ a ∈ range (sN z), fD z r l * vS z r a * ((ip mu) (gV (PG (sA z a) + GN (aI (lA z l))))) η
    · refine rsum fun r _ => ?_
      --> r : ℕ;  x✝ : r < nR  ⊢ ((ip mu) (fm z r * vt z r)) η = …
      simp only [fm, vt, cv, sum_mul_sum, LinearMap.map_sum₂]
      --> ⊢ ∑ x ∈ range (lN z), ∑ i ∈ range (sN z), ((ip mu) (fD z r x • bG (GN (aI (lA z x))) * vS z r i • chi (sA z i))) η = ∑ x ∈ range (lN z), ∑ x_1 ∈ range (sN z), fD z r x * vS z r x_1 * ((ip mu) (gV (PG (sA z x_1) + GN (aI (lA z x))))) η
      refine rsum fun l _ => rsum fun a _ => ?_
      --> l : ℕ;  x✝¹ : l < lN z;  a : ℕ;  x✝ : a < sN z
      --> ⊢ ((ip mu) (fD z r l • bG (GN (aI (lA z l))) * vS z r a • chi (sA z a))) η = fD z r l * vS z r a * ((ip mu) (gV (PG (sA z a) + GN (aI (lA z l))))) η
      rw [bsmul_mul, bmul_smul, chi, bG_gV (GN_pos _) (PG_em _)]; /-> ⊢ ((ip mu) (fD z r l • vS z r a • gV (PG (sA z a) + GN (aI (lA z l))))) η = … -/ simp [mul_assoc]
    --> ⊢ ∑ r ∈ range nR, ∑ l ∈ range (lN z), ∑ a ∈ range (sN z), fD z r l * vS z r a * ((ip mu) (gV (PG (sA z a) + GN (aI (lA z l))))) η = ∑ i ∈ range (lN z), f i
    · simp only [f, SJ, sum_mul, sum_comm (s := range nR) (t := range (lN z)), sum_comm (s := range nR) (t := range (sN z))]
  unfold SF
  --> ⊢ … ≤ … - y * ∑ p ∈ range (nM + nW), (∑ h ∈ range (hN z), ∑ k ∈ range (hFn z h), if hF z h k = p then hX z h k else 0) * ((ip mu) (chi p)) η
  rw [e, scat2 _ _ _ _ _ fun h hh k hk => ((F.s1 z hz h (mem_range.1 hh)).2.1 k (mem_range.1 hk)).1, SR, sum_div, sum_mul, mul_sum, mul_sum,
    ← sum_neg_distrib, ← sum_add_distrib, ← sum_sub_distrib]
  refine rle fun h hh => ?_
  --> h : ℕ;  hh : h < hN z  ⊢ (long)
  obtain ⟨-, s1, s2⟩ := F.s1 z hz h hh
  --> s1 : ∀ k < hFn z h, hF z h k < nM + nW ∧ GN (hW z h) 0 + tiny < 2 * PG (hF z h k) 0
  --> s2 : ∀ g < hG z h, ∀ i < hL z h g, hO z h g + i < lN z ∧ cl (hI z h g i) = cl (hI z h g 0) ∧ ∀ a < sN z, GN (hW z h) 0 + tiny < 2 * (PG (sA z a) 0 + GN (hI z h g i) 0)
  --> ⊢ (long)
  let A (g) := ∑ a ∈ range (sN z), cv (hL z h g) (fun i => SJ z a (hO z h g + i)) fun i => hV (hW z h) (PG (sA z a) + GN (hI z h g i))
  let B := cv (hFn z h) (hX z h) fun k => hV (hW z h) (PG (hF z h k))
  have ok : ∀ g < hG z h, ∀ i < hL z h g, ∀ a < sN z, GN (hW z h) 0 + tiny < 2 * (PG (sA z a) + GN (hI z h g i)) 0 :=
    fun g hg i hi => (s2 g hg i hi).2.2
  have AA : ∀ g < hG z h, ∀ k ≤ g, S4 z h g k = ip mu (A g) (A k) := fun g hg k hk => by
    --> g : ℕ;  hg : g < hG z h;  k : ℕ;  hk : k ≤ g  ⊢ S4 z h g k = ((ip mu) (A g)) (A k)
    rw [S4, if_pos ⟨hh, hg, hk⟩]
    --> ⊢ S4f z h g k = ((ip mu) (A g)) (A k)
    simp only [S4f]
    refine sym_sum' (fun g a => cv (hL z h g) (fun i => SJ z a (hO z h g + i)) fun i => hV (hW z h) (PG (sA z a) + GN (hI z h g i))) ?_ fun a ha b hb => ?_
    · rfl
    --> a : ℕ;  ha : a < sN z;  b : ℕ;  hb : b < sN z  ⊢ (long)
    rw [ip_cv2, mul_sum]
    refine rsum fun i hi => ?_
    --> i : ℕ;  hi : i < hL z h g  ⊢ (long)
    rw [mul_sum, mul_sum]
    refine rsum fun j hj => ?_
    --> j : ℕ;  hj : j < hL z h k  ⊢ (long)
    beta_reduce
    rw [ip_hV (ok g hg i hi a ha) (ok k (by omega) j hj b hb), add_sub_assoc (PG _ + _), add_sub_assoc (PG _)]
    exact four_id _ _ (GN (hI z h g i)) (GN (hI z h k j) - GN (hW z h)) _ _ _ (by
      --> ⊢ GN (hI z h g 0) 0 + GN (hI z h k 0) 0 - GN (hW z h) 0 = GN (hI z h g i) 0 + (GN (hI z h k j) - GN (hW z h)) 0
      simp only [Pi.sub_apply, GN0, (s2 g hg i hi).2.1, (s2 k (by omega) j hj).2.1]; /-> ⊢ al (cl (hI z h g 0)) + al (cl (hI z h k 0)) - al (cl (hW z h)) = al (cl (hI z h g 0)) + (al (cl (hI z h k 0)) - al (cl (hW z h))) -/ ring)
  have e1 : ∑ g ∈ range (hG z h), (S4 z h g g + 2 * ∑ k ∈ range g, S4 z h g k) = ip mu (∑ g ∈ range (hG z h), A g) (∑ g ∈ range (hG z h), A g) := by
    rw [LinearMap.map_sum₂]
    --> ⊢ … = ∑ i ∈ range (hG z h), ((ip mu) (A i)) (∑ g ∈ range (hG z h), A g)
    simp only [map_sum (ip mu (A _))]
    --> ⊢ … = ∑ x ∈ range (hG z h), ∑ x_1 ∈ range (hG z h), ((ip mu) (A x)) (A x_1)
    rw [← sum_tri _ _ fun _ _ => ip_comm _ _ _]
    --> ⊢ … = ∑ i ∈ range (hG z h), (((ip mu) (A i)) (A i) + 2 * ∑ j ∈ range i, ((ip mu) (A i)) (A j))
    exact rsum fun g hg => by rw [AA g hg g le_rfl, rsum fun k hk => AA g hg k hk.le]
  have e2 : ∑ k ∈ range (hFn z h), hX z h k * SB z h k = ip mu B (∑ g ∈ range (hG z h), A g) := by
    rw [ip_cv]
    --> ⊢ … = lf (hFn z h) (hX z h) fun i => ((ip mu) (hV (hW z h) (PG (hF z h i)))) (∑ g ∈ range (hG z h), A g)
    refine lf_congr fun k hk => ?_
    --> k : ℕ;  hk : k < hFn z h
    --> ⊢ SB z h k = ((ip mu) (hV (hW z h) (PG (hF z h k)))) (∑ g ∈ range (hG z h), A g)
    simp only [SB, hh, hk, and_self, if_true, SBf, A, map_sum, ip_cv']
    rw [sum_comm]
    refine rsum fun g hg => rsum fun a ha => lf_congr fun i hi => ?_
    --> g : ℕ;  hg : g < hG z h;  a : ℕ;  ha : a < sN z;  i : ℕ;  hi : i < hL z h g
    --> ⊢ gint (PG (hF z h k) 0 + PG (sA z a) 0 - GN (hW z h) 0 + GN (hI z h g i) 0) (PG (hF z h k) 1 + PG (sA z a) 1 - GN (hW z h) 1 + GN (hI z h g i) 1) (PG (hF z h k) 2 + PG (sA z a) 2 - GN (hW z h) 2 + GN (hI z h g i) 2) (PG (hF z h k) 3 + PG (sA z a) 3 - GN (hW z h) 3 + GN (hI z h g i) 3) (PG (hF z h k) 4 + PG (sA z a) 4 - GN (hW z h) 4 + GN (hI z h g i) 4) = … (hV (hW z h) (PG (sA z a) + GN (hI z h g i)))
    rw [ip_hV (s1 k hk).2 (ok g hg i hi a ha)]
    --> ⊢ … = Iv (PG (hF z h k) + (PG (sA z a) + GN (hI z h g i)) - GN (hW z h))
    exact congrArg Iv (by abel : PG (hF z h k) + PG (sA z a) - GN (hW z h) + GN (hI z h g i) = _)
  have e3 : ip mu B B = _ := (ip_cv2 _ _ _ _ _ _).trans (bf_congr fun k hk l hl => ip_hV (s1 k hk).2 (s1 l hl).2)
  --> e3 : ((ip mu) B) B = bf (hFn z h) (hFn z h) (hX z h) (hX z h) fun k l => Iv (PG (hF z h k) + PG (hF z h l) - GN (hW z h))
  --> ⊢ (long)
  have e4 : ip mu (bG (hwt (hW z h)) * ∑ g ∈ range (hG z h), A g) η = ∑ g ∈ range (hG z h), ∑ i ∈ range (hL z h g), f (hO z h g + i) := by
    simp only [A, mul_sum, LinearMap.map_sum₂, mul_cv, ip_cv]
    --> ⊢ (∑ x ∈ range (hG z h), ∑ x_1 ∈ range (sN z), lf (hL z h x) (fun i => SJ z x_1 (hO z h x + i)) fun i => ((ip mu) (bG (hwt (hW z h)) * hV (hW z h) (PG (sA z x_1) + GN (hI z h x i)))) η) = …
    refine rsum fun g hg => ?_
    --> g : ℕ;  hg : g < hG z h
    --> ⊢ (∑ x ∈ range (sN z), lf (hL z h g) (fun i => SJ z x (hO z h g + i)) fun i => ((ip mu) (bG (hwt (hW z h)) * hV (hW z h) (PG (sA z x) + GN (hI z h g i)))) η) = …
    rw [sum_comm]
    --> ⊢ … = ∑ y ∈ range (sN z), ∑ x ∈ range (hL z h g), SJ z y (hO z h g + x) * ((ip mu) (gV (PG (sA z y) + GN (aI (lA z (hO z h g + x)))))) η
    exact rsum fun a ha => lf_congr fun i hi => by rw [mul_hV (ok g hg i hi a ha)]; /-> a : ℕ;  ha : a < sN z;  i : ℕ;  hi : i < hL z h g  ⊢ ((ip mu) (gV (PG (sA z a) + GN (hI z h g i)))) η = ((ip mu) (gV (PG (sA z a) + GN (aI (lA z (hO z h g + i)))))) η -/ rfl
  have e5 : ip mu (bG (hwt (hW z h)) * B) η = ∑ k ∈ range (hFn z h), hX z h k * ip mu (chi (hF z h k)) η := by
    rw [mul_cv, ip_cv]; /-> ⊢ (lf (hFn z h) (hX z h) fun i => ((ip mu) (bG (hwt (hW z h)) * hV (hW z h) (PG (hF z h i)))) η) = … -/ exact lf_congr fun k hk => by rw [mul_hV (s1 k hk).2]; /-> k : ℕ;  hk : k < hFn z h  ⊢ ((ip mu) (gV (PG (hF z h k)))) η = ((ip mu) (chi (hF z h k))) η -/ rfl
  have J := job (hW z h) (pp_pos (hC0 z h)) ((-y / 2) • ∑ g ∈ range (hG z h), A g) ((-y / 2) • B) η
  --> J : 2 * ((ip mu) (bG (hwt (hW z h)) * (-y / 2) • ∑ g ∈ range (hG z h), A g)) η ≤ pp (hC0 z h) * pot η (hW z h) + (((ip mu) ((-y / 2) • ∑ g ∈ range (hG z h), A g)) ((-y / 2) • ∑ g ∈ range (hG z h), A g) - 2 * ((ip mu) ((-y / 2) • B)) ((-y / 2) • ∑ g ∈ range (hG z h), A g) + ((ip mu) ((-y / 2) • B)) ((-y / 2) • B)) / pp (hC0 z h) + 2 * ((ip mu) (bG (hwt (hW z h)) * (-y / 2) • B)) η
  --> ⊢ (long)
  simp only [bmul_smul, map_smul, LinearMap.smul_apply, smul_eq_mul, ← e1, ← e2, e3, e4, e5] at J
  change _ ≤ pp _ * _ + (_ + bf (hFn z h) (hFn z h) (hX z h) (hX z h) fun k l => Iv (PG (hF z h k) + PG (hF z h l) - GN (hW z h))) / pp _ / 4 * _ - _
  linear_combination J

lemma tri_eq (F : FL) {z} (hz : z < 23) {l} (hl : l < lN z) (w b) :
    tri w z l b = ip mu (bG (GN (aI (lA z l))) * cv nM (JC w z l) chi) (chi b) := by
  simp only [tri, if_pos hl, trif, mul_cv, ip_cv, ip_G_chi, lf]
  --> ⊢ ∑ c ∈ range nX, H3 c b (aI (lA z l)) * ∑ i ∈ range (xn c), JH w z l (PC b) (xo c + i) * PA (cl (aI (lA z l)) - nX) b (xo c + i) = ∑ x ∈ range nM, JC w z l x * Iv (PG x + GN (aI (lA z l)) + PG b)
  rw [← tile2 _ _ (fun c i => xo c + i) _ (fun c hc i hi => (F.x1 c (mem_range.1 hc) i (mem_range.1 hi)).1) F.x2]
  --> ⊢ … = ∑ l_1 ∈ range nX, ∑ k ∈ range (xn l_1), JC w z l (xo l_1 + k) * Iv (PG (xo l_1 + k) + GN (aI (lA z l)) + PG b)
  refine rsum fun c hc => (mul_sum _ _ _).trans <| rsum fun i hi => ?_
  --> c : ℕ;  hc : c < nX;  i : ℕ;  hi : i < xn c
  --> ⊢ H3 c b (aI (lA z l)) * (JH w z l (PC b) (xo c + i) * …) = JC w z l (xo c + i) * Iv (PG (xo c + i) + GN (aI (lA z l)) + PG b)
  have e := (F.x1 c hc i hi).2
  --> e : PC (xo c + i) = c
  generalize xo c + i = a at *
  --> a : ℕ;  e : PC a = c
  --> ⊢ H3 c b (aI (lA z l)) * (JH w z l (PC b) a * PA (cl (aI (lA z l)) - nX) b a) = JC w z l a * Iv (PG a + GN (aI (lA z l)) + PG b)
  subst e
  --> hc : PC a < nX;  hi : i < xn (PC a)  ⊢ H3 (PC a) b (aI (lA z l)) * … = …
  rw [← tri_id, PA, Nat.add_sub_cancel' (F.la z hz l hl).2, GN0]
  --> ⊢ H3 (PC a) b (aI (lA z l)) * (JH w z l (PC b) a * pairI a b (al (cl (aI (lA z l))))) = JC w z l a * (pairI a b (al (cl (aI (lA z l)))) * (half (PG a) (PG b 0) (GN (aI (lA z l))) * half (PG b) (PG a 0) (GN (aI (lA z l)))))
  change half (PG b) (PG a 0) (GN _) * (JC w z l a * half (PG a) (PG b 0) (GN _) * _) = _; /-> ⊢ … * (JC w z l a * half (PG a) (PG b 0) (GN (aI (lA z l))) * pairI a b (al (cl (aI (lA z l))))) = JC w z l a * (pairI a b (al (cl (aI (lA z l)))) * (half (PG a) (PG b 0) (GN (aI (lA z l))) * half (PG b) (PG a 0) (GN (aI (lA z l))))) -/ ring

def Coef (c : ℕ → ℝ) (f : V) : Prop := ∀ b < nM, ip mu (chi b) f = lf nM c fun a => QQ a b
lemma Coef.cv {c f} (h : Coef c f) (x) : lf nM c (fun a => ∑ b ∈ range nM, x b * QQ a b) = ip mu (cv nM x chi) f := by
  simp only [ip_cv, lf_sum, lf_cmul]; /-> ⊢ (∑ x_1 ∈ range nM, x x_1 * lf nM c fun i => QQ i x_1) = lf nM x fun i => ((ip mu) (chi i)) f -/ exact (lf_congr h).symm
lemma Coef.uu {c f} (h : Coef c f) (z) : lf nM c (fun a => UQ a z) = ip mu (uu z) f := h.cv _
lemma Coef.vv {c f} (h : Coef c f) (z r) : lf nM c (fun a => VQ a z r) = ip mu (vv z r) f := by
  refine Eq.trans (lf_congr fun a _ => ?_) (h.cv _)
  --> a : ℕ;  x✝ : a < nM  ⊢ VQ a z r = ∑ b ∈ range nM, VC z r b * QQ a b
  simp only [VQ, QQ, mul_add, sum_add_distrib, VS, VD, DL, mul_sum, mul_left_comm (dD a _)]
  --> ⊢ ∑ b ∈ range nM, VC z r b * SS a b + ∑ k ∈ range nD, ∑ x ∈ range nM, VC z r x * (dD a k * dE x k) = ∑ b ∈ range nM, VC z r b * SS a b + ∑ x ∈ range nM, ∑ i ∈ range nD, VC z r x * (dD a i * dE x i)
  rw [sum_comm]
lemma exists_coef (F : FL) (f) : ∃ c, Coef c f := by
  let ext (v : Fin nM → ℝ) (i : ℕ) : ℝ := if h : i < nM then v ⟨i, h⟩ else 0
  let L := (Matrix.of fun a b : Fin nM => QQ a b).vecMulLinear
  have hL : ∀ v (b : Fin nM), L v b = lf nM (ext v) fun a => QQ a b := fun v b => by
    --> v : Fin nM → ℝ;  b : Fin nM  ⊢ L v b = lf nM (ext v) fun a => QQ a ↑b
    simp [L, lf, sum_range, ext, Matrix.vecMul, dotProduct]
  have : Function.Injective L := (injective_iff_map_eq_zero L).2 fun v hv => by
    --> v : Fin nM → ℝ;  hv : L v = 0  ⊢ v = 0
    have p : 0 ≤ bf nM nM (ext v) (ext v) _ := F.Q (ext v)
    --> p : 0 ≤ bf nM nM (ext v) (ext v) fun a b => Q2 a b - if a = b then tiny else 0
    rw [bf_sub, bf_diag, bf_congr (A := Q2) (B := fun a b => Q2f a b) fun a _ b _ => symtab (f := Q2f) (g := Q2f) (fun _ _ => rfl) (fun _ _ => rsum fun _ _ => mul_comm _ _) a b] at p
    --> p : 0 ≤ (bf nM nM (ext v) (ext v) fun a b => Q2f a b) - ∑ i ∈ range nM, ext v i * tiny * ext v i
    simp only [Q2f, bf_sum, bf_mul] at p
    --> p : 0 ≤ (∑ x ∈ range nM, (lf nM (ext v) fun i => QQ i x) * lf nM (ext v) fun i => QQ i x) - …
    rw [rsum (g := fun _ => 0) fun b hb => by rw [← hL v ⟨b, hb⟩, hv]; simp] at p
    --> p : 0 ≤ ∑ i ∈ range nM, 0 - ∑ i ∈ range nM, ext v i * tiny * ext v i
    have t : 0 < tiny := by linarith [tiny_eq, em_pos]
    have n : ∀ i ∈ range nM, 0 ≤ ext v i * tiny * ext v i := fun i _ => by nlinarith [mul_self_nonneg (ext v i)]
    have := (sum_eq_zero_iff_of_nonneg n).1 (le_antisymm (by simpa [lf] using p) (sum_nonneg n))
    --> this : ∀ i ∈ range nM, ext v i * tiny * ext v i = 0
    ext i; /-> i : Fin nM  ⊢ v i = 0 i -/ simpa [ext, t.ne'] using this i (mem_range.2 i.2)
  obtain ⟨v, hv⟩ := LinearMap.surjective_of_injective this fun b => ip mu (chi b) f
  --> v : Fin nM → ℝ;  hv : L v = fun b => ((ip mu) (chi ↑b)) f
  exact ⟨ext v, fun b hb => by rw [← hL v ⟨b, hb⟩, hv]⟩

def ThP (f : V) (c : ℕ) : ℝ := TC c * ip mu f f + ∑ i ∈ range nU, TH c i * pot f i
lemma crude (F : FL) (η : V) (w : ℕ → ℕ → V) : -(2 * ∑ z ∈ range 23, ∑ r ∈ range nR, ip mu (fm z r * w z r) η)
    - ∑ z ∈ range 23, ∑ y ∈ range 23, ∑ r ∈ range nR, ∑ s ∈ range nR, WL z r y s * ip mu (w z r) (w y s)
    ≤ ∑ c ∈ range nC, cLam c * (eeW (cK c) * ThP η c) := by
  have := av_mono mu (a := -((2 : ℝ) • ∑ z ∈ range 23, ∑ r ∈ range nR, fm z r * η * w z r)
    - ∑ z ∈ range 23, ∑ y ∈ range 23, ∑ r ∈ range nR, ∑ s ∈ range nR, WL z r y s • (w z r * w y s))
    (b := (∑ c ∈ range nC, cLam c • eeW (cK c) • (TC c • 1 + ∑ i ∈ range nU, TH c i • bG (GN i))) * (η * η)) fun x => by
      --> x : Space
      --> ⊢ (-(2 • ∑ z ∈ range 23, ∑ r ∈ range nR, fm z r * η * w z r) - ∑ z ∈ range 23, ∑ y ∈ range 23, ∑ r ∈ range nR, ∑ s ∈ range nR, WL z r y s • (w z r * w y s)) x ≤ ((∑ c ∈ range nC, cLam c • eeW (cK c) • (TC c • 1 + ∑ i ∈ range nU, TH c i • bG (GN i))) * (η * η)) x
      have := rkhs2 F (n := 1) (fun _ => x) (η x) 0 (fun z r => w z r x) cLam fun _ => pp_pos _
      simpa [Kc, Th, bGN, ga, r2, WL, NFl, mul_add] using this
  --> this : (av mu) (-(2 • ∑ z ∈ range 23, ∑ r ∈ range nR, fm z r * η * w z r) - ∑ z ∈ range 23, ∑ y ∈ range 23, ∑ r ∈ range nR, ∑ s ∈ range nR, WL z r y s • (w z r * w y s)) ≤ (av mu) ((∑ c ∈ range nC, cLam c • eeW (cK c) • (TC c • 1 + ∑ i ∈ range nU, TH c i • bG (GN i))) * (η * η))
  simpa only [map_sub, map_neg, map_smul, map_sum, map_add, sum_mul, bsmul_mul, add_mul, one_mul, smul_eq_mul, ip_def, ThP, pot,
    mul_right_comm (fm _ _) η] using this

theorem phiR_ge (F : FL) {c f η} (h : Coef c f) (hf : f = cv nM c chi + η) :
    bf nM nM c c MR - ∑ z ∈ range 23, (∑ h ∈ range (hN z), hC z h * pot η (hW z h) + SR z / 4 * (ip mu (uu z) f * ip mu (uu z) f)
      - ip mu (uu z) f * ∑ p ∈ range (nM + nW), SF p z * ip mu (chi p) η)
    - 1 / 2 * ∑ c ∈ range nC, cLam c * (eeW (cK c) * ThP η c) ≤ PhiR f := by
  have S := rle fun z hz => sjobs F hz (ip mu (uu z) f) η
  --> S : ∑ i ∈ range 23, -(((ip mu) (uu i)) f * ∑ r ∈ range nR, ((ip mu) (fm i r * vt i r)) η) ≤ ∑ i ∈ range 23, (∑ h ∈ range (hN i), hC i h * pot η (hW i h) + SR i / 4 * (((ip mu) (uu i)) f * ((ip mu) (uu i)) f) - ((ip mu) (uu i)) f * ∑ p ∈ range (nM + nW), SF p i * ((ip mu) (chi p)) η)
  have C := crude F η fun z r => ip mu (uu z) f • (vv z r - vt z r) - ip mu (vv z r) f • uu z
  --> C : -(2 * ∑ z ∈ range 23, ∑ r ∈ range nR, ((ip mu) (fm z r * (((ip mu) (uu z)) f • (vv z r - vt z r) - ((ip mu) (vv z r)) f • uu z))) η) - ∑ z ∈ range 23, ∑ y ∈ range 23, ∑ r ∈ range nR, ∑ s ∈ range nR, WL z r y s * ((ip mu) (((ip mu) (uu z)) f • (vv z r - vt z r) - ((ip mu) (vv z r)) f • uu z)) (((ip mu) (uu y)) f • (vv y s - vt y s) - ((ip mu) (vv y s)) f • uu y) ≤ ∑ c ∈ range nC, cLam c * (eeW (cK c) * ThP η c)
  have cd : ∀ a z r, ip mu (chi a) (vv z r - vt z r) = DS z r a := fun a z r => by simp only [map_sub, chi_vv, vt, ip_cv', ip_chi]; /-> a z r : ℕ  ⊢ (VS z r a - lf (sN z) (vS z r) fun i => SS a (sA z i)) = DS z r a -/ rfl
  have ud : ∀ y z r, ip mu (uu y) (vv z r - vt z r) = DU z r y := fun y z r => by rw [uu, ip_cv]; simp only [cd]; /-> y z r : ℕ  ⊢ (lf nM (UU y) fun i => DS z r i) = DU z r y -/ rfl
  have dd : ∀ z r y s, ip mu (vv z r - vt z r) (vv y s - vt y s) = DDv z r y s := fun z r y s => by
    --> z r y s : ℕ  ⊢ ((ip mu) (vv z r - vt z r)) (vv y s - vt y s) = DDv z r y s
    rw [map_sub (ip mu _), ip_comm _ _ (vt y s), vt.eq_1 y, ip_cv]
    --> ⊢ (((ip mu) (vv z r - vt z r)) (vv y s) - lf (sN y) (vS y s) fun i => ((ip mu) (chi (sA y i))) (vv z r - vt z r)) = DDv z r y s
    simp only [cd]
    --> ⊢ (((ip mu) (vv z r - vt z r)) (vv y s) - lf (sN y) (vS y s) fun i => DS z r (sA y i)) = DDv z r y s
    rw [LinearMap.map_sub₂, vv_vv, vt, ip_cv]; simp only [chi_vv]; /-> ⊢ ((VV z r y s - lf (sN z) (vS z r) fun i => VS y s (sA z i)) - …) = DDv z r y s -/ rfl
  have W : ∀ z < 23, ∑ y ∈ range 23, ∑ r ∈ range nR, ∑ s ∈ range nR, WL z r y s *
      ip mu (ip mu (uu z) f • (vv z r - vt z r) - ip mu (vv z r) f • uu z) (ip mu (uu y) f • (vv y s - vt y s) - ip mu (vv y s) f • uu y)
      = ip mu (uu z) f * ∑ y ∈ range 23, (HDd z y * ip mu (uu y) f - ∑ s ∈ range nR, HX1 z y s * ip mu (vv y s) f)
      + ∑ r ∈ range nR, ip mu (vv z r) f * (∑ s ∈ range nR, WL z r z s * ip mu (vv z s) f - ∑ y ∈ range 23, HX2 z r y * ip mu (uu y) f) := fun z hz => by
    --> z : ℕ;  hz : z < 23  ⊢ (long)
    have : ∀ r, ∑ s ∈ range nR, WL z r z s * ip mu (vv z s) f = ∑ y ∈ range 23, ∑ s ∈ range nR, WL z r y s * ip mu (vv y s) f * if z = y then 1 else 0 :=
      fun r => by simp [hz]
    simp only [this, HDd, HX1, HX2, sum_mul]
    conv_rhs => arg 1; arg 2; arg 2; ext y; arg 2; rw [sum_comm]
    simp only [← sum_sub_distrib, mul_sum]
    conv_rhs => arg 2; rw [sum_comm]
    simp only [← sum_add_distrib]
    refine rsum fun y hy => rsum fun r _ => rsum fun s _ => ?_
    --> y : ℕ;  hy : y < 23;  r : ℕ;  x✝¹ : r < nR;  s : ℕ;  x✝ : s < nR
    --> ⊢ WL z r y s * ((ip mu) (((ip mu) (uu z)) f • (vv z r - vt z r) - ((ip mu) (vv z r)) f • uu z)) (((ip mu) (uu y)) f • (vv y s - vt y s) - ((ip mu) (vv y s)) f • uu y) = ((ip mu) (uu z)) f * (WL z r y s * DDv z r y s * ((ip mu) (uu y)) f - WL z r y s * DU z r y * ((ip mu) (vv y s)) f) + ((ip mu) (vv z r)) f * ((WL z r y s * ((ip mu) (vv y s)) f * if z = y then 1 else 0) - WL z r y s * DU y s z * ((ip mu) (uu y)) f)
    rw [← dd, ← ud, ← ud, ← uu_on F z hz y hy]
    --> ⊢ … = ((ip mu) (uu z)) f * (WL z r y s * ((ip mu) (vv z r - vt z r)) (vv y s - vt y s) * ((ip mu) (uu y)) f - WL z r y s * ((ip mu) (uu y)) (vv z r - vt z r) * ((ip mu) (vv y s)) f) + ((ip mu) (vv z r)) f * (WL z r y s * ((ip mu) (vv y s)) f * ((ip mu) (uu z)) (uu y) - WL z r y s * ((ip mu) (uu z)) (vv y s - vt y s) * ((ip mu) (uu y)) f)
    generalize vv z r - vt z r = a
    --> a : V
    --> ⊢ WL z r y s * ((ip mu) (((ip mu) (uu z)) f • a - ((ip mu) (vv z r)) f • uu z)) … = ((ip mu) (uu z)) f * (WL z r y s * ((ip mu) a) (vv y s - vt y s) * ((ip mu) (uu y)) f - WL z r y s * ((ip mu) (uu y)) a * ((ip mu) (vv y s)) f) + …
    generalize vv y s - vt y s = b
    --> b : V
    --> ⊢ WL z r y s * … (((ip mu) (uu y)) f • b - ((ip mu) (vv y s)) f • uu y) = ((ip mu) (uu z)) f * (WL z r y s * ((ip mu) a) b * ((ip mu) (uu y)) f - …) + ((ip mu) (vv z r)) f * (… - WL z r y s * ((ip mu) (uu z)) b * ((ip mu) (uu y)) f)
    simp only [map_sub, map_smul, LinearMap.sub_apply, LinearMap.smul_apply, smul_eq_mul, ip_comm mu a (uu y)]; /-> ⊢ WL z r y s * (((ip mu) (uu y)) f * (((ip mu) (uu z)) f * ((ip mu) a) b - ((ip mu) (vv z r)) f * ((ip mu) (uu z)) b) - ((ip mu) (vv y s)) f * (((ip mu) (uu z)) f * ((ip mu) (uu y)) a - ((ip mu) (vv z r)) f * ((ip mu) (uu z)) (uu y))) = … -/ ring
  rw [rsum W, mul_sum, ← sum_neg_distrib, ← sum_sub_distrib] at C
  --> C : ∑ x ∈ range 23, (-(2 * ∑ r ∈ range nR, ((ip mu) (fm x r * (((ip mu) (uu x)) f • (vv x r - vt x r) - ((ip mu) (vv x r)) f • uu x))) η) - (((ip mu) (uu x)) f * ∑ y ∈ range 23, (HDd x y * ((ip mu) (uu y)) f - ∑ s ∈ range nR, HX1 x y s * ((ip mu) (vv y s)) f) + ∑ r ∈ range nR, ((ip mu) (vv x r)) f * (∑ s ∈ range nR, WL x r x s * ((ip mu) (vv x s)) f - ∑ y ∈ range 23, HX2 x r y * ((ip mu) (uu y)) f))) ≤ …
  refine le_trans (sub_le_sub (sub_le_sub_left S _) (mul_le_mul_of_nonneg_left C (by norm_num))) (le_of_eq ?_)
  clear S C W
  unfold MR PhiR
  rw [bf_sum, mul_sum, ← sum_sub_distrib, ← sum_sub_distrib]
  refine rsum fun z hz => ?_
  --> z : ℕ;  hz : z < 23  ⊢ (long)
  have t1 : ∀ b, ∑ l ∈ range (lN z), tri 1 z l b = ∑ r ∈ range nR, ip mu (fm z r * vv z r) (chi b) := fun b => by
    --> b : ℕ  ⊢ ∑ l ∈ range (lN z), tri 1 z l b = ∑ r ∈ range nR, ((ip mu) (fm z r * vv z r)) (chi b)
    simp only [mul_comm (fm _ _)]
    --> ⊢ ∑ l ∈ range (lN z), tri 1 z l b = ∑ x ∈ range nR, ((ip mu) (vv z x * fm z x)) (chi b)
    simp only [fm, mul_cv, ip_cv, lf]
    --> ⊢ ∑ l ∈ range (lN z), tri 1 z l b = ∑ x ∈ range nR, ∑ x_1 ∈ range (lN z), fD z x x_1 * ((ip mu) (vv z x * bG (GN (aI (lA z x_1))))) (chi b)
    rw [sum_comm]
    --> ⊢ ∑ l ∈ range (lN z), tri 1 z l b = ∑ y ∈ range (lN z), ∑ x ∈ range nR, fD z x y * ((ip mu) (vv z x * bG (GN (aI (lA z y))))) (chi b)
    refine rsum fun l hl => ?_
    --> l : ℕ;  hl : l < lN z
    --> ⊢ tri 1 z l b = ∑ x ∈ range nR, fD z x l * ((ip mu) (vv z x * bG (GN (aI (lA z l))))) (chi b)
    rw [tri_eq F hz hl]; unfold JC
    --> ⊢ ((ip mu) (bG (GN (aI (lA z l))) * cv nM (fun a => if l < lN z then if 1 = 0 then UU z a else ∑ r ∈ range nR, fD z r l * VC z r a else 0) chi)) (chi b) = …
    simp only [if_pos hl, one_ne_zero, if_false, cv_sum, cv_cmul, mul_sum, LinearMap.map_sum₂, bmul_smul, LinearMap.map_smul₂, mul_comm (vv _ _)]; /-> ⊢ ∑ x ∈ range nR, fD z x l • ((ip mu) (bG (GN (aI (lA z l))) * cv nM (VC z x) chi)) (chi b) = ∑ x ∈ range nR, fD z x l * ((ip mu) (bG (GN (aI (lA z l))) * vv z x)) (chi b) -/ rfl
  have t0 : ∀ b r, ∑ l ∈ range (lN z), fD z r l * tri 0 z l b = ip mu (fm z r * uu z) (chi b) := fun b r => by
    --> b r : ℕ  ⊢ ∑ l ∈ range (lN z), fD z r l * tri 0 z l b = ((ip mu) (fm z r * uu z)) (chi b)
    rw [mul_comm, fm, mul_cv, ip_cv]
    --> ⊢ … = lf (lN z) (fD z r) fun i => ((ip mu) (uu z * bG (GN (aI (lA z i))))) (chi b)
    refine lf_congr fun l hl => ?_
    --> l : ℕ;  hl : l < lN z  ⊢ tri 0 z l b = ((ip mu) (uu z * bG (GN (aI (lA z l))))) (chi b)
    rw [tri_eq F hz hl, mul_comm]; unfold JC; simp only [if_pos hl, if_true]; /-> ⊢ ((ip mu) (cv nM (fun a => UU z a) chi * bG (GN (aI (lA z l))))) (chi b) = … -/ rfl
  have sp : ∀ r v, ip mu (fm z r * v) f = ip mu (fm z r * v) (cv nM c chi) + ip mu (fm z r * v) η := fun r v => by rw [← map_add, ← hf]
  simp only [bf_sub, bf_sum, bf_mul]
  simp only [XO, XV, t1, t0, lf_sub, lf_add, lf_div, lf_sum, lf_cmul, h.uu, h.vv, ← ip_cv', sp]
  have k : ∀ r, ip mu (fm z r * (ip mu (uu z) f • (vv z r - vt z r) - ip mu (vv z r) f • uu z)) η
      = ip mu (uu z) f * (ip mu (fm z r * vv z r) η - ip mu (fm z r * vt z r) η) - ip mu (vv z r) f * ip mu (fm z r * uu z) η := fun r => by
    --> r : ℕ
    --> ⊢ ((ip mu) (fm z r * (((ip mu) (uu z)) f • (vv z r - vt z r) - ((ip mu) (vv z r)) f • uu z))) η = ((ip mu) (uu z)) f * (((ip mu) (fm z r * vv z r)) η - ((ip mu) (fm z r * vt z r)) η) - ((ip mu) (vv z r)) f * ((ip mu) (fm z r * uu z)) η
    simp only [mul_sub (fm z r), bmul_smul, LinearMap.map_sub₂, LinearMap.map_smul₂, smul_eq_mul]
  simp only [k, div_eq_inv_mul, mul_comm (ip mu (fm _ _ * _) _ + _), mul_left_comm (HV _ _ _), mul_left_comm (HO _ _)]
  simp only [mul_add, mul_sub, add_mul, sum_add_distrib, sum_sub_distrib, mul_left_comm _ (2⁻¹ : ℝ), ← mul_sum]
  ring

end QC
end
end

section
open MeasureTheory Finset Numerics
open scoped BoundedContinuousFunction
noncomputable section
namespace QC

abbrev V2 := (Space × Space) →ᵇ ℝ
def tens (a b : V) : V2 := a.compContinuous ContinuousMap.fst * b.compContinuous ContinuousMap.snd
@[simp] lemma tens_apply (a b : V) (x) : tens a b x = a x.1 * b x.2 := rfl
lemma ip_tens (a b c d) : ip (mu.prod mu) (tens a b) (tens c d) = ip mu a c * ip mu b d := by
  simp only [ip_def, av_apply, ← integral_prod_mul]; congr 1; ext x; simp; /-> x : Space × Space  ⊢ a x.1 * b x.2 * (c x.1 * d x.2) = a x.1 * c x.1 * (b x.2 * d x.2) -/ ring
def IsG (W : V2) (d : ℕ → ℝ) (R : ℝ) : Prop := |R| ≤ d 0 ∧ ∀ x, W x = gn d x.1 * gn d x.2 * Real.exp (2 * R * dot3 x.1 x.2)
lemma IsG.mul {W W' d d' R R'} (a : IsG W d R) (b : IsG W' d' R') : IsG (W * W') (d + d') (R + R') :=
  ⟨(abs_add_le _ _).trans (add_le_add a.1 b.1), fun x => by simp [a.2, b.2, gn_add, mul_add, add_mul, Real.exp_add]; /-> ⊢ gn d x.1 * gn d x.2 * Real.exp (2 * R * dot3 x.1 x.2) * (gn d' x.1 * gn d' x.2 * Real.exp (2 * R' * dot3 x.1 x.2)) = gn d x.1 * gn d' x.1 * (gn d x.2 * gn d' x.2) * (Real.exp (2 * R * dot3 x.1 x.2) * Real.exp (2 * R' * dot3 x.1 x.2)) -/ ring⟩
def I6 (g h : ℕ → ℝ) (r : ℝ) : ℝ := gsix (g 0) (g 1) (g 2) (g 3) (g 4) (h 0) (h 1) (h 2) (h 3) (h 4) r
lemma IsG.six {W d R} (w : IsG W d R) {a b a' b' : ℕ → ℝ} (ha : em < a 0) (hb : em < b 0) (ha' : em < a' 0) (hb' : em < b' 0) :
    ip (mu.prod mu) (W * tens (gV a) (gV b)) (tens (gV a') (gV b')) = I6 (a + a' + d) (b + b' + d) R := by
  have e := em_pos
  --> e : 0 < em
  have n := abs_nonneg R
  --> n : 0 ≤ |R|
  have p : |R| < (a + a' + d) 0 := by simp only [Pi.add_apply]; /-> ⊢ |R| < a 0 + a' 0 + d 0 -/ linarith [w.1]
  have q : |R| < (b + b' + d) 0 := by simp only [Pi.add_apply]; /-> ⊢ |R| < b 0 + b' 0 + d 0 -/ linarith [w.1]
  refine ((mu2_hi _ _).2 ((hi_six (h := b + b' + d) (r := R) (n.trans_lt p) ?_).cv (fun x => ?_) ?_)).2
  --> ⊢ 0 < marg (a + a' + d) (b + b' + d) R 0
  · simp only [marg, if_true, neg_mul, neg_div, lt_add_neg_iff_lt]
    --> ⊢ R * R / (a + a' + d) 0 < (b + b' + d) 0
    rw [div_lt_iff₀ (n.trans_lt p), ← abs_mul_abs_self]; /-> ⊢ |R| * |R| < (b + b' + d) 0 * (a + a' + d) 0 -/ exact mul_lt_mul'' q p n n
  --> x : Space × Space
  --> ⊢ gn (a + a' + d) x.1 * gn (b + b' + d) x.2 * Real.exp (2 * R * dot3 x.1 x.2) = mm x.1 * mm x.1 * (mm x.2 * mm x.2) * (((LinearMap.mul ℝ (Space × Space →ᵇ ℝ)) (W * tens (gV a) (gV b))) (tens (gV a') (gV b'))) x
  · have := mm_pos x.1; have := mm_pos x.2
    --> this✝ : 0 < mm x.1;  this : 0 < mm x.2
    simp [w.2, gn_add, gV_apply, ha, hb, ha', hb']; /-> ⊢ gn a x.1 * gn a' x.1 * gn d x.1 * (gn b x.2 * gn b' x.2 * gn d x.2) * Real.exp (2 * R * dot3 x.1 x.2) = mm x.1 * mm x.1 * (mm x.2 * mm x.2) * (gn d x.1 * gn d x.2 * Real.exp (2 * R * dot3 x.1 x.2) * (gn a x.1 / mm x.1 * (gn b x.2 / mm x.2)) * (gn a' x.1 / mm x.1 * (gn b' x.2 / mm x.2))) -/ field_simp
  --> ⊢ Iv (a + a' + d) * Iv (marg (a + a' + d) (b + b' + d) R) = I6 (a + a' + d) (b + b' + d) R
  · simp [I6, gsix, gint, PI, Iv, gi5, marg, neg_div, ← sub_eq_add_neg]
lemma IsG.marg {W d R} (w : IsG W d R) {a b g : ℕ → ℝ} (ha : em < a 0) (hb : em < b 0) (hg : em < g 0)
    (hm : em < marg (g + a + d) (b + d) R 0) (y) :
    HI mu (fun x => gV g x * (W * tens (gV a) (gV b)) (x, y)) (Iv (g + a + d) * gV (marg (g + a + d) (b + d) R) y) := by
  refine (mu_hi _ _).2 (((hi_marg (g := g + a + d) (by simp only [Pi.add_apply]; linarith [w.1, abs_nonneg R, em_pos]) (b + d) R y).mulc (mm y)⁻¹).cv (fun x => ?_) ?_)
  --> x : Space
  --> ⊢ gn (g + a + d) x * gn (b + d) y * Real.exp (2 * R * dot3 x y) * (mm y)⁻¹ = mm x * mm x * ((gV g) x * (W * tens (gV a) (gV b)) (x, y))
  · have := mm_pos x; have := mm_pos y
    --> this✝ : 0 < mm x;  this : 0 < mm y
    simp [w.2, gn_add, gV_apply, ha, hb, hg]; /-> ⊢ gn g x * gn a x * gn d x * (gn b y * gn d y) * Real.exp (2 * R * dot3 x y) * (mm y)⁻¹ = mm x * mm x * (gn g x / mm x * (gn d x * gn d y * Real.exp (2 * R * dot3 x y) * (gn a x / mm x * (gn b y / mm y)))) -/ field_simp
  --> ⊢ Iv (g + a + d) * gn (QC.marg (g + a + d) (b + d) R) y * (mm y)⁻¹ = Iv (g + a + d) * …
  · rw [gV_apply hm]; /-> ⊢ … = Iv (g + a + d) * (gn (QC.marg (g + a + d) (b + d) R) y / mm y) -/ ring

def kdl (c t : ℕ) : ℕ → ℝ := fun k => if k = 0 then GN (kI c t) 0 / 4 + eeA (kL t) else GN (kI c t) k / 2
def wB (c t : ℕ) : V2 := (bG (np (eeA (kL t)) 0)).compContinuous ⟨fun x => x.1 - x.2, by fun_prop⟩ *
  (bG (GN (kI c t))).compContinuous ⟨fun x => mid x.1 x.2, by unfold mid; /-> ⊢ Continuous fun x => (1 / 2) • (x.1 + x.2) -/ fun_prop⟩
lemma wB_apply (c t x) : wB c t x = ga (eeA (kL t)) x.2 x.1 * Gm (kI c t) (mid x.1 x.2) := by
  simp [wB, bGN, bG_apply (show 0 < np (eeA (kL t)) 0 0 from pp_pos _), gn_np, ga, r2]
lemma wB_isG (c t) : IsG (wB c t) (kdl c t) (KR c t) := by
  refine ⟨?_, fun x => ?_⟩
  --> ⊢ |KR c t| ≤ kdl c t 0
  · have := GN_pos (kI c t); have : 0 < eeA (kL t) := pp_pos _
    simp only [kdl, KR, if_true, abs_le]; /-> ⊢ -(GN (kI c t) 0 / 4 + eeA (kL t)) ≤ eeA (kL t) - GN (kI c t) 0 / 4 ∧ eeA (kL t) - GN (kI c t) 0 / 4 ≤ GN (kI c t) 0 / 4 + eeA (kL t) -/ constructor <;> linarith
  --> x : Space × Space
  --> ⊢ (wB c t) x = gn (kdl c t) x.1 * gn (kdl c t) x.2 * Real.exp (2 * KR c t * dot3 x.1 x.2)
  · rw [wB_apply, ← gn_GN]
    --> ⊢ ga (eeA (kL t)) x.2 x.1 * gn (GN (kI c t)) (mid x.1 x.2) = …
    simp [ga, gn, ← Real.exp_add, kdl, KR, dot3, r2, mid]; ring
def wC (c : ℕ) : V2 := ∑ t ∈ range (nKw * 2), (eeW (kL t) * kW c t) • wB c t
lemma pt_site {i c} (h : site i = c) (k : c < 16) : pt i = pt3 (nuc c) := by unfold pt posn; /-> ⊢ (pt3 fun d => if site i < 16 then nuc (site i) d else xyz i d) = pt3 (nuc c) -/ simp only [h, if_pos k]
lemma wC_nn (F : FL) {c} (hc : c < 6) (x) : 0 ≤ wC c x := by
  have := sum_flat nKw 2 fun a b => (eeW (kL (a * 2 + b)) * kW c (a * 2 + b)) * wB c (a * 2 + b) x
  --> this : ∑ i ∈ range (nKw * 2), eeW (kL (i / 2 * 2 + i % 2)) * kW c (i / 2 * 2 + i % 2) * (wB c (i / 2 * 2 + i % 2)) x = ∑ z ∈ range nKw, ∑ r ∈ range 2, eeW (kL (z * 2 + r)) * kW c (z * 2 + r) * (wB c (z * 2 + r)) x
  simp only [Nat.div_add_mod'] at this
  --> this : ∑ x_1 ∈ range (nKw * 2), eeW (kL x_1) * kW c x_1 * (wB c x_1) x = …
  simp only [wC, BoundedContinuousFunction.sum_apply, BoundedContinuousFunction.smul_apply, smul_eq_mul, this]
  --> ⊢ 0 ≤ ∑ z ∈ range nKw, ∑ r ∈ range 2, eeW (kL (z * 2 + r)) * kW c (z * 2 + r) * (wB c (z * 2 + r)) x
  refine sum_nonneg fun t ht => ?_
  --> t : ℕ;  ht : t ∈ range nKw
  --> ⊢ 0 ≤ ∑ r ∈ range 2, eeW (kL (t * 2 + r)) * kW c (t * 2 + r) * (wB c (t * 2 + r)) x
  obtain ⟨a, b, b', d, e, f⟩ := (F.k1 c hc).2.2.1 t (mem_range.1 ht)
  --> a : kL (t * 2 + 1) = kL (t * 2);  b : site (kI c (t * 2)) = c;  b' : site (kI c (t * 2 + 1)) = c
  --> d : GN (kI c (t * 2)) 0 ≤ GN (kI c (t * 2 + 1)) 0;  e : 0 ≤ kW c (t * 2)
  --> f : 0 ≤ kW c (t * 2) + kW c (t * 2 + 1)
  simp only [sum_range_succ, sum_range_zero, zero_add, add_zero, wB_apply, a, Gm, pt_site b (by omega), pt_site b' (by omega)]
  --> ⊢ 0 ≤ eeW (kL (t * 2)) * kW c (t * 2) * (ga (eeA (kL (t * 2))) x.2 x.1 * ga (al (cl (kI c (t * 2)))) (pt3 (nuc c)) (mid x.1 x.2)) + eeW (kL (t * 2)) * kW c (t * 2 + 1) * (ga (eeA (kL (t * 2))) x.2 x.1 * ga (al (cl (kI c (t * 2 + 1)))) (pt3 (nuc c)) (mid x.1 x.2))
  have m := sub_nonneg.2 (ga_mono d (pt3 (nuc c)) (mid x.1 x.2))
  --> m : 0 ≤ ga (GN (kI c (t * 2)) 0) (pt3 (nuc c)) (mid x.1 x.2) - ga (GN (kI c (t * 2 + 1)) 0) (pt3 (nuc c)) (mid x.1 x.2)
  refine le_of_le_of_eq (mul_nonneg (mul_pos (pp_pos (eeW0 (kL (t * 2)))) (ga_pos (eeA (kL (t * 2))) x.2 x.1)).le
    (add_nonneg (mul_nonneg e m) (mul_nonneg f (ga_pos (GN (kI c (t * 2 + 1)) 0) (pt3 (nuc c)) (mid x.1 x.2)).le))) ?_
  --> ⊢ pp (eeW0 (kL (t * 2))) * ga (eeA (kL (t * 2))) x.2 x.1 * (kW c (t * 2) * (ga (GN (kI c (t * 2)) 0) (pt3 (nuc c)) (mid x.1 x.2) - ga (GN (kI c (t * 2 + 1)) 0) (pt3 (nuc c)) (mid x.1 x.2)) + (kW c (t * 2) + kW c (t * 2 + 1)) * ga (GN (kI c (t * 2 + 1)) 0) (pt3 (nuc c)) (mid x.1 x.2)) = …
  simp only [GN0, eeW]; /-> ⊢ … * (kW c (t * 2) * (… - …) + (kW c (t * 2) + kW c (t * 2 + 1)) * ga (al (cl (kI c (t * 2 + 1)))) (pt3 (nuc c)) (mid x.1 x.2)) = pp (eeW0 (kL (t * 2))) * kW c (t * 2) * (ga (eeA (kL (t * 2))) x.2 x.1 * ga (al (cl (kI c (t * 2)))) (pt3 (nuc c)) (mid x.1 x.2)) + pp (eeW0 (kL (t * 2))) * kW c (t * 2 + 1) * (ga (eeA (kL (t * 2))) x.2 x.1 * ga (al (cl (kI c (t * 2 + 1)))) (pt3 (nuc c)) (mid x.1 x.2)) -/ ring

def kal (c r : ℕ) : V := cv nKa (kAl c r) fun s => chi (kX c s)
def kg (c r : ℕ) : V := cv nKs (kGc c r) fun s => chi (kX c s)
def ke (c k : ℕ) : V := cv nM (KE c k) chi
def kq (c k : ℕ) : V := cv nM (KQ c k) chi
def zV (c o s : ℕ) : V := ∑ i ∈ range nKp, ∑ t ∈ range (nKw * 2), ZK c o s i t • gV (ZG c o s i t)
def kz (c r : ℕ) : V := cv nKs (kGc c r) (zV c 0)
def PhiC (c : ℕ) (f : V) : ℝ := Kch c / 2 * (ip mu (uu c) f * ip mu (uu c) f) + ip mu (uu c) f * ip mu (ke c nKr + ke c (nKr + 1)) f
  - 1 / 2 * ∑ k ∈ range (nKr + 2), KL1 c k * (ip mu (kq c k) f * ip mu (kq c k) f)
  - (2 * kS c 1)⁻¹ * pot (f - ∑ r ∈ range nKr, ip mu (kal c r) f • kg c r) (kD c)

lemma core_data (F : FL) {c} (hc : c < 6) : (∀ r q, ip mu (kz c r) (kz c q) = ZR c r q) ∧ (∀ r a, ip mu (kz c r) (chi a) = ZX c r a) ∧ ∃ p Y : V2,
    (∀ x y, wC c (x, y) * p (x, y) = bG (hwt (kD c)) x * Y (x, y) + ∑ r ∈ range nKr, kal c r x * kz c r y) ∧
    (∀ r y, ∫ x, kg c r x * (wC c (x, y) * p (x, y)) ∂mu = kz c r y) ∧ av (mu.prod mu) (wC c * p * p) = KJ c ∧ av (mu.prod mu) (Y * Y) = Kka c := by
  obtain ⟨-, -, -, f1, f2⟩ := F.k1 c hc
  --> f1 : ∀ i < nKp, GN (kD c) 0 + tiny < 2 * GN (kG c i) 0
  --> f2 : ∀ s < nKa, kX c s < nM ∧ GN (kD c) 0 + tiny < 2 * PG (kX c s) 0
  have te : em < tiny := by linarith [tiny_eq, em_pos]
  have z0 := fun s hs i hi t ht => te.trans_le (F.k2 c hc s hs i hi t ht)
  --> z0 : ∀ s < nKs, ∀ i < nKp, ∀ t < nKw * 2, em < ZG c 0 s i t 0
  have z1 := fun s hs i hi t ht => te.trans_le (F.k3 c hc s hs i hi t ht)
  --> z1 : ∀ s < nKa, ∀ i < nKp, ∀ t < nKw * 2, em < ZG c 1 s i t 0
  have zl : ∀ o s v, ip mu (zV c o s) v = ∑ i ∈ range nKp, ∑ t ∈ range (nKw * 2), ZK c o s i t * ip mu (gV (ZG c o s i t)) v := fun o s v => by simp [zV]
  have zz : ∀ o s, (o = 0 ∨ s < nKa) → (∀ i < nKp, ∀ t < nKw * 2, em < ZG c o s i t 0) → ∀ v < nKs, ip mu (zV c o s) (zV c 0 v) = ZZ c o s v := fun o s h z v hv => by
    --> o s : ℕ;  h : o = 0 ∨ s < nKa;  z : ∀ i < nKp, ∀ t < nKw * 2, em < ZG c o s i t 0;  v : ℕ
    --> hv : v < nKs  ⊢ ((ip mu) (zV c o s)) (zV c 0 v) = ZZ c o s v
    rw [ZZ, if_pos h, zl]
    --> ⊢ ∑ i ∈ range nKp, ∑ t ∈ range (nKw * 2), ZK c o s i t * ((ip mu) (gV (ZG c o s i t))) (zV c 0 v) = ∑ i ∈ range nKp, ∑ t ∈ range (nKw * 2), ZK c o s i t * ∑ j ∈ range nKp, ∑ u ∈ range (nKw * 2), ZK c 0 v j u * gint (ZG c o s i t 0 + ZG c 0 v j u 0) (ZG c o s i t 1 + ZG c 0 v j u 1) (ZG c o s i t 2 + ZG c 0 v j u 2) (ZG c o s i t 3 + ZG c 0 v j u 3) (ZG c o s i t 4 + ZG c 0 v j u 4)
    refine rsum fun i hi => lf_congr fun t ht => ?_
    --> i : ℕ;  hi : i < nKp;  t : ℕ;  ht : t < nKw * 2
    --> ⊢ ((ip mu) (gV (ZG c o s i t))) (zV c 0 v) = ∑ j ∈ range nKp, ∑ u ∈ range (nKw * 2), ZK c 0 v j u * gint (ZG c o s i t 0 + ZG c 0 v j u 0) (ZG c o s i t 1 + ZG c 0 v j u 1) (ZG c o s i t 2 + ZG c 0 v j u 2) (ZG c o s i t 3 + ZG c 0 v j u 3) (ZG c o s i t 4 + ZG c 0 v j u 4)
    rw [ip_comm, zl]
    --> ⊢ ∑ i_1 ∈ range nKp, ∑ t_1 ∈ range (nKw * 2), ZK c 0 v i_1 t_1 * ((ip mu) (gV (ZG c 0 v i_1 t_1))) (gV (ZG c o s i t)) = …
    exact rsum fun j hj => lf_congr fun u hu => (ip_comm _ _ _).trans (ip_gV (z i hi t ht) (z0 v hv j hj u hu))
  have zr : ∀ r q, ip mu (kz c r) (kz c q) = ZR c r q := fun r q =>
    (ip_cv _ _ _ _).trans <| lf_congr fun s hs => (ip_cv' _ _ _ _).trans <| lf_congr (zz 0 s (.inl rfl) (z0 s hs))
  let P (a : ℕ → ℕ → ℝ) : V2 := ∑ i ∈ range nKp, kP c i • tens (gV (a i)) (gV (GN (kG c i)))
  have wP : ∀ a, wC c * P a = ∑ i ∈ range nKp, ∑ t ∈ range (nKw * 2), KC c i t • (wB c t * tens (gV (a i)) (gV (GN (kG c i)))) := fun a => by
    --> a : ℕ → ℕ → ℝ
    --> ⊢ wC c * P a = ∑ i ∈ range nKp, ∑ t ∈ range (nKw * 2), KC c i t • (wB c t * tens (gV (a i)) (gV (GN (kG c i))))
    rw [mul_sum]; /-> ⊢ ∑ i ∈ range nKp, wC c * kP c i • tens (gV (a i)) (gV (GN (kG c i))) = … -/ simp only [wC, sum_mul, bmul_smul, bsmul_mul, smul_sum, smul_smul, KC]
  have mg : ∀ o s (a : ℕ → ℕ → ℝ) (g : ℕ → ℝ), (∀ i < nKp, em < a i 0) → em < g 0 → (∀ i t, g + a i + kdl c t = XG c o s i t) →
      (∀ i < nKp, ∀ t < nKw * 2, em < ZG c o s i t 0) → ∀ y, HI mu (fun x => gV g x * (wC c * P a) (x, y)) (zV c o s y) := fun o s a g ha hg e z y => by
    --> o s : ℕ;  a : ℕ → ℕ → ℝ;  g : ℕ → ℝ;  ha : ∀ i < nKp, em < a i 0;  hg : em < g 0
    --> e : ∀ (i t : ℕ), g + a i + kdl c t = XG c o s i t;  z : ∀ i < nKp, ∀ t < nKw * 2, em < ZG c o s i t 0
    --> y : Space  ⊢ HI mu (fun x => (gV g) x * (wC c * P a) (x, y)) ((zV c o s) y)
    refine (HI.rsum fun i hi => HI.rsum fun t ht => ((wB_isG c t).marg (ha i hi) (GN_em (kG c i)) hg (by rw [e]; exact z i hi t ht) y).cmul (KC c i t)).cv (fun x => ?_) ?_
    --> x : Space
    --> ⊢ ∑ i ∈ range nKp, ∑ i_1 ∈ range (nKw * 2), KC c i i_1 * ((gV g) x * (wB c i_1 * tens (gV (a i)) (gV (GN (kG c i)))) (x, y)) = (gV g) x * (wC c * P a) (x, y)
    · simp only [wP, BoundedContinuousFunction.sum_apply, BoundedContinuousFunction.smul_apply, smul_eq_mul, mul_sum, mul_left_comm (KC _ _ _)]
    --> ⊢ ∑ i ∈ range nKp, ∑ i_1 ∈ range (nKw * 2), KC c i i_1 * (Iv (g + a i + kdl c i_1) * (gV (marg (g + a i + kdl c i_1) (GN (kG c i) + kdl c i_1) (KR c i_1))) y) = (zV c o s) y
    · simp only [e, zV, BoundedContinuousFunction.sum_apply, BoundedContinuousFunction.smul_apply, smul_eq_mul, ← mul_assoc]; /-> ⊢ ∑ x ∈ range nKp, ∑ x_1 ∈ range (nKw * 2), KC c x x_1 * Iv (XG c o s x x_1) * (gV (marg (XG c o s x x_1) (GN (kG c x) + kdl c x_1) (KR c x_1))) y = ∑ x ∈ range nKp, ∑ x_1 ∈ range (nKw * 2), ZK c o s x x_1 * (gV (ZG c o s x x_1)) y -/ rfl
  let a0 (r) : V := cv nKa (kAl c r) fun s => hV (kD c) (PG (kX c s))
  refine ⟨zr, fun r a => (ip_cv _ _ _ _).trans <| lf_congr fun s hs => (zl _ _ _).trans <| rsum fun i hi => lf_congr fun t ht => ip_gV (z0 s hs i hi t ht) (PG_em a),
    P fun i => GN (kG c i), wC c * P (fun i => GN (kG c i) - hwt (kD c)) - ∑ r ∈ range nKr, tens (a0 r) (kz c r), fun x y => ?_, fun r y => ?_, ?_, ?_⟩
  --> x y : Space
  --> ⊢ (wC c) (x, y) * (P fun i => GN (kG c i)) (x, y) = (bG (hwt (kD c))) x * ((wC c * P fun i => GN (kG c i) - hwt (kD c)) - ∑ r ∈ range nKr, tens (a0 r) (kz c r)) (x, y) + …
  · have a : ∀ r, kal c r = bG (hwt (kD c)) * a0 r := fun r => by rw [mul_cv]; /-> r : ℕ  ⊢ kal c r = cv nKa (kAl c r) fun i => bG (hwt (kD c)) * hV (kD c) (PG (kX c i)) -/ exact cv_congr fun s hs => (mul_hV (f2 s hs).2).symm
    have b : P (fun i => GN (kG c i)) (x, y) = bG (hwt (kD c)) x * P (fun i => GN (kG c i) - hwt (kD c)) (x, y) := by
      simp only [P, BoundedContinuousFunction.sum_apply, mul_sum]
      --> ⊢ ∑ i ∈ range nKp, (kP c i • tens (gV (GN (kG c i))) (gV (GN (kG c i)))) (x, y) = ∑ i ∈ range nKp, (bG (hwt (kD c))) x * (kP c i • tens (gV (GN (kG c i) - hwt (kD c))) (gV (GN (kG c i)))) (x, y)
      refine rsum fun i hi => ?_
      --> i : ℕ;  hi : i < nKp
      --> ⊢ (kP c i • tens (gV (GN (kG c i))) (gV (GN (kG c i)))) (x, y) = (bG (hwt (kD c))) x * (kP c i • tens (gV (GN (kG c i) - hwt (kD c))) (gV (GN (kG c i)))) (x, y)
      simp [← DFunLike.congr_fun (mul_hV (f1 i hi)) x, hV]; /-> ⊢ kP c i * ((bG (hwt (kD c))) x * (gV (GN (kG c i) - hwt (kD c))) x * (gV (GN (kG c i))) y) = (bG (hwt (kD c))) x * (kP c i * ((gV (GN (kG c i) - hwt (kD c))) x * (gV (GN (kG c i))) y)) -/ ring
    simp only [a, b, BoundedContinuousFunction.sub_apply, BoundedContinuousFunction.mul_apply, BoundedContinuousFunction.sum_apply, tens_apply, mul_assoc, ← mul_sum]; /-> ⊢ (wC c) (x, y) * ((bG (hwt (kD c))) x * (P fun i => GN (kG c i) - hwt (kD c)) (x, y)) = (bG (hwt (kD c))) x * ((wC c) (x, y) * (P fun i => GN (kG c i) - hwt (kD c)) (x, y) - ∑ i ∈ range nKr, (a0 i) x * (kz c i) y) + (bG (hwt (kD c))) x * ∑ i ∈ range nKr, (a0 i) x * (kz c i) y -/ ring
  --> r : ℕ;  y : Space
  --> ⊢ ∫ (x : Space), (kg c r) x * ((wC c) (x, y) * (P fun i => GN (kG c i)) (x, y)) ∂mu = (kz c r) y
  · refine ((HI.rsum fun s hs => (mg 0 s (fun i => GN (kG c i)) (PG (kX c s)) (fun _ _ => GN_em _) (PG_em _)
      (fun i t => by ext k; simp [XG, KH, kdl]; ring) (z0 s hs) y).cmul (kGc c r s)).cv (fun x => ?_) (cv_apply _ _ _ _).symm).2
    --> x : Space
    --> ⊢ ∑ i ∈ range nKs, kGc c r i * ((gV (PG (kX c i))) x * (wC c * P fun i => GN (kG c i)) (x, y)) = …
    simp only [kg, cv_apply, lf, sum_mul, mul_assoc]; /-> ⊢ … = ∑ x_1 ∈ range nKs, kGc c r x_1 * ((chi (kX c x_1)) x * …) -/ rfl
  --> ⊢ (av (mu.prod mu)) ((wC c * P fun i => GN (kG c i)) * P fun i => GN (kG c i)) = KJ c
  · rw [← ip_def, wP]
    --> ⊢ ((ip (mu.prod mu)) (∑ i ∈ range nKp, ∑ t ∈ range (nKw * 2), KC c i t • (wB c t * tens (gV (GN (kG c i))) (gV (GN (kG c i)))))) (P fun i => GN (kG c i)) = KJ c
    simp only [LinearMap.map_sum₂, LinearMap.map_smul₂]
    --> ⊢ ∑ x ∈ range nKp, ∑ x_1 ∈ range (nKw * 2), KC c x x_1 • ((ip (mu.prod mu)) (wB c x_1 * tens (gV (GN (kG c x))) (gV (GN (kG c x))))) (P fun i => GN (kG c i)) = KJ c
    refine rsum fun i _ => lf_congr fun t _ => ?_
    --> i : ℕ;  x✝¹ : i < nKp;  t : ℕ;  x✝ : t < nKw * 2  ⊢ (long)
    simp only [P, map_sum, map_smul]
    refine lf_congr fun j _ => ?_
    --> j : ℕ;  x✝ : j < nKp  ⊢ (long)
    rw [(wB_isG c t).six (GN_em _) (GN_em _) (GN_em _) (GN_em _), add_right_comm]; /-> ⊢ I6 (GN (kG c i) + kdl c t + GN (kG c j)) (GN (kG c i) + kdl c t + GN (kG c j)) (KR c t) = gsix (KH c i t 0 + GN (kG c j) 0) (KH c i t 1 + GN (kG c j) 1) (KH c i t 2 + GN (kG c j) 2) (KH c i t 3 + GN (kG c j) 3) (KH c i t 4 + GN (kG c j) 4) (KH c i t 0 + GN (kG c j) 0) (KH c i t 1 + GN (kG c j) 1) (KH c i t 2 + GN (kG c j) 2) (KH c i t 3 + GN (kG c j) 3) (KH c i t 4 + GN (kG c j) 4) (KR c t) -/ rfl
  --> ⊢ (av (mu.prod mu)) (((wC c * P fun i => GN (kG c i) - hwt (kD c)) - ∑ r ∈ range nKr, tens (a0 r) (kz c r)) * ((wC c * P fun i => GN (kG c i) - hwt (kD c)) - ∑ r ∈ range nKr, tens (a0 r) (kz c r))) = Kka c
  · set X := wC c * P (fun i => GN (kG c i) - hwt (kD c)) with hX
    --> ⊢ (av (mu.prod mu)) ((X - …) * (X - …)) = Kka c
    have sq : ∀ B : V2, av (mu.prod mu) ((X - B) * (X - B)) = ip (mu.prod mu) X X - 2 * ip (mu.prod mu) B X + ip (mu.prod mu) B B := fun B => by
      --> B : V2
      --> ⊢ (av (mu.prod mu)) ((X - B) * (X - B)) = ((ip (mu.prod mu)) X) X - 2 * ((ip (mu.prod mu)) B) X + ((ip (mu.prod mu)) B) B
      simp only [← ip_def, map_sub, LinearMap.sub_apply, ip_comm _ X B]; /-> ⊢ ((ip (mu.prod mu)) X) X - ((ip (mu.prod mu)) B) X - (((ip (mu.prod mu)) B) X - ((ip (mu.prod mu)) B) B) = … -/ ring
    rw [sq]
    --> ⊢ ((ip (mu.prod mu)) X) X - 2 * ((ip (mu.prod mu)) (∑ r ∈ range nKr, tens (a0 r) (kz c r))) X + ((ip (mu.prod mu)) (∑ r ∈ range nKr, tens (a0 r) (kz c r))) (∑ r ∈ range nKr, tens (a0 r) (kz c r)) = Kka c
    simp only [Kka]
    congr 1
    congr 1
    · rw [hX, wP]
      simp only [LinearMap.map_sum₂ (ip (mu.prod mu)) (range nKp), ↓LinearMap.map_sum₂, ↓LinearMap.map_smul₂]
      refine rsum fun i hi => lf_congr fun t _ => ?_
      --> i : ℕ;  hi : i < nKp;  t : ℕ;  x✝ : t < nKw * 2  ⊢ (long)
      simp only [map_sum, map_smul]
      refine rsum fun j hj => lf_congr fun u _ => ?_
      --> j : ℕ;  hj : j < nKp;  u : ℕ;  x✝ : u < nKw * 2  ⊢ (long)
      rw [ip_def, mul_mul_mul_comm, ← mul_assoc, ← ip_def, ((wB_isG c t).mul (wB_isG c u)).six (ok_em (f1 i hi)) (GN_em _) (ok_em (f1 j hj)) (GN_em _)]
      change _ = I6 (KH c i t + KH c j u - GN (kD c)) (KH c i t + KH c j u) _
      --> ⊢ I6 (GN (kG c i) - hwt (kD c) + (GN (kG c j) - hwt (kD c)) + (kdl c t + kdl c u)) (GN (kG c i) + GN (kG c j) + (kdl c t + kdl c u)) (KR c t + KR c u) = I6 (KH c i t + KH c j u - GN (kD c)) (KH c i t + KH c j u) (KR c t + KR c u)
      congr 1 <;> ext k <;> simp [KH, kdl, hwt] <;> ring
    --> ⊢ … = 2 * ∑ r ∈ range nKr, ∑ s ∈ range nKa, kAl c r s * ∑ v ∈ range nKs, kGc c r v * ZZ c 1 s v
    · rw [LinearMap.map_sum₂]
      --> ⊢ 2 * ∑ i ∈ range nKr, ((ip (mu.prod mu)) (tens (a0 i) (kz c i))) X = …
      congr 1
      --> ⊢ ∑ i ∈ range nKr, ((ip (mu.prod mu)) (tens (a0 i) (kz c i))) X = ∑ r ∈ range nKr, ∑ s ∈ range nKa, kAl c r s * ∑ v ∈ range nKs, kGc c r v * ZZ c 1 s v
      refine rsum fun r _ => ?_
      --> r : ℕ;  x✝ : r < nKr  ⊢ ((ip (mu.prod mu)) (tens (a0 r) (kz c r))) X = …
      trans ip mu (cv nKa (kAl c r) (zV c 1)) (kz c r)
      --> ⊢ ((ip (mu.prod mu)) (tens (a0 r) (kz c r))) X = ((ip mu) (cv nKa (kAl c r) (zV c 1))) (kz c r)
      · rw [ip_def, av_apply, integral_prod_symm _ (BoundedContinuousFunction.integrable _ _)]
        --> ⊢ ∫ (y : Space), ∫ (x : Space), (tens (a0 r) (kz c r) * X) (x, y) ∂mu ∂mu = …
        refine integral_congr_ae (ae_of_all _ fun y => ?_)
        --> y : Space
        --> ⊢ (fun y => …) y = (((LinearMap.mul ℝ (Space →ᵇ ℝ)) (cv nKa (kAl c r) (zV c 1))) (kz c r)) y
        refine (((HI.rsum fun s hs => (mg 1 s (fun i => GN (kG c i) - hwt (kD c)) _ (fun i hi => ok_em (f1 i hi)) (ok_em (f2 s hs).2)
          (fun i t => by ext k; simp [XG, KH, kdl, hwt]; ring) (z1 s hs) y).cmul (kAl c r s)).mulc (kz c r y)).cv (fun x => ?_) ?_).2
        --> x : Space
        --> ⊢ (∑ i ∈ range nKa, kAl c r i * ((gV (PG (kX c i) - hwt (kD c))) x * (wC c * P fun i => GN (kG c i) - hwt (kD c)) (x, y))) * (kz c r) y = (tens (a0 r) (kz c r) * X) (x, y)
        · simp only [← hX, BoundedContinuousFunction.mul_apply (tens _ _), tens_apply, a0, cv_apply, lf, ← mul_assoc, ← sum_mul, hV]; /-> ⊢ (∑ i ∈ range nKa, kAl c r i * (gV (PG (kX c i) - hwt (kD c))) x) * X (x, y) * (kz c r) y = (∑ x_1 ∈ range nKa, kAl c r x_1 * (gV (PG (kX c x_1) - hwt (kD c))) x) * (kz c r) y * X (x, y) -/ ring
        --> ⊢ (∑ i ∈ range nKa, kAl c r i * (zV c 1 i) y) * (kz c r) y = …
        · exact congrArg (· * kz c r y) (cv_apply _ _ _ _).symm
      --> ⊢ ((ip mu) (cv nKa (kAl c r) (zV c 1))) (kz c r) = …
      · exact (ip_cv _ _ _ _).trans <| lf_congr fun s hs => (ip_cv' _ _ _ _).trans <| lf_congr (zz 1 s (.inr hs) (z1 s hs))
    --> ⊢ … = ∑ x ∈ range nKr, ∑ x_1 ∈ range nKr, (∑ x_2 ∈ range nKa, kAl c x x_2 * ∑ x ∈ range nKa, kAl c x_1 x * gint (PG (kX c x_2) 0 + PG (kX c x) 0 - GN (kD c) 0) (PG (kX c x_2) 1 + PG (kX c x) 1 - GN (kD c) 1) (PG (kX c x_2) 2 + PG (kX c x) 2 - GN (kD c) 2) (PG (kX c x_2) 3 + PG (kX c x) 3 - GN (kD c) 3) (PG (kX c x_2) 4 + PG (kX c x) 4 - GN (kD c) 4)) * ZR c x x_1
    · rw [LinearMap.map_sum₂]
      --> ⊢ ∑ i ∈ range nKr, ((ip (mu.prod mu)) (tens (a0 i) (kz c i))) … = …
      refine rsum fun r _ => (map_sum _ _ _).trans <| rsum fun q _ => ?_
      --> r : ℕ;  x✝¹ : r < nKr;  q : ℕ;  x✝ : q < nKr
      --> ⊢ ((ip (mu.prod mu)) (tens (a0 r) (kz c r))) (tens (a0 q) (kz c q)) = (∑ x ∈ range nKa, kAl c r x * ∑ x_1 ∈ range nKa, kAl c q x_1 * gint (PG (kX c x) 0 + PG (kX c x_1) 0 - GN (kD c) 0) (PG (kX c x) 1 + PG (kX c x_1) 1 - GN (kD c) 1) (PG (kX c x) 2 + PG (kX c x_1) 2 - GN (kD c) 2) (PG (kX c x) 3 + PG (kX c x_1) 3 - GN (kD c) 3) (PG (kX c x) 4 + PG (kX c x_1) 4 - GN (kD c) 4)) * ZR c r q
      rw [ip_tens, zr]
      --> ⊢ ((ip mu) (a0 r)) (a0 q) * ZR c r q = …
      congr 1
      --> ⊢ ((ip mu) (a0 r)) (a0 q) = ∑ x ∈ range nKa, …
      exact (ip_cv _ _ _ _).trans <| lf_congr fun s hs => (ip_cv' _ _ _ _).trans <| lf_congr fun v hv => ip_hV (f2 s hs).2 (f2 v hv).2

theorem lbd_core (F : FL) {N : ℕ} {Ψ : (Fin N → Space) →ᵇ ℝ} {t} (h : Anti Ψ t) (h' : Anti Ψ tᶜ) (h1 : ip (nu mu N) Ψ Ψ = 1) {c} (hc : c < 6) :
    LBd Ψ (fun x => 1 / 2 * ∑ j, ∑ k, if j = k then 0 else wC c (x j, x k)) (PhiC c) (Kc0 c - Kch c) := by
  obtain ⟨zr, zx, p, Y, hY, hz, hJ, hk⟩ := core_data F hc
  --> zr : ∀ (r q : ℕ), ((ip mu) (kz c r)) (kz c q) = ZR c r q
  --> zx : ∀ (r a : ℕ), ((ip mu) (kz c r)) (chi a) = ZX c r a;  p Y : V2
  --> hY : ∀ (x y : Space), (wC c) (x, y) * p (x, y) = (bG (hwt (kD c))) x * Y (x, y) + ∑ r ∈ range nKr, (kal c r) x * (kz c r) y
  --> hz : ∀ (r : ℕ) (y : Space), ∫ (x : Space), (kg c r) x * ((wC c) (x, y) * p (x, y)) ∂mu = (kz c r) y
  --> hJ : (av (mu.prod mu)) (wC c * p * p) = KJ c;  hk : (av (mu.prod mu)) (Y * Y) = Kka c
  have u1 : ip mu (uu c) (uu c) = 1 := by simp [uu_on F c (by omega) c (by omega)]
  have zu : ∀ r, ip mu (kz c r) (uu c) = ZU c r := fun r => by simp only [uu, ip_cv', zx]; /-> r : ℕ  ⊢ (lf nM (UU c) fun i => ZX c r i) = ZU c r -/ rfl
  let ζ (r) := kz c r - kZ c r • uu c
  have zh : ∀ r q, ip mu (ζ r) (ζ q) = ZH c r q := fun r q => by simp [ζ, ZH, zr, zu, u1, ip_comm mu (uu c) (kz c q)]; /-> r q : ℕ  ⊢ ZR c r q - kZ c q * ZU c r - kZ c r * (ZU c q - kZ c q) = ZR c r q - kZ c q * ZU c r - kZ c r * ZU c q + kZ c r * kZ c q -/ ring
  have ka : ∀ r, cv nM (KA c r) chi = kal c r := fun r => by
    --> r : ℕ  ⊢ cv nM (KA c r) chi = kal c r
    ext x; simp only [kal, cv_apply]; /-> x : Space  ⊢ (lf nM (KA c r) fun i => (chi i) x) = lf nKa (kAl c r) fun i => (chi (kX c i)) x -/ exact scat _ _ _ _ fun s hs => ((F.k1 c hc).2.2.2.2 s (mem_range.1 hs)).1
  have k0 : ∀ r < nKr, ke c r = cv nM (KE0 c r) chi := fun r hr => by unfold ke KE; /-> r : ℕ;  hr : r < nKr  ⊢ cv nM (fun a => if r < nKr then KE0 c r a else if r = nKr then ∑ r ∈ range nKr, kZ c r * KE0 c r a else kXi c a) chi = cv nM (KE0 c r) chi -/ simp only [if_pos hr]
  have k1 : ∀ r < nKr, (2 : ℝ) • kal c r - ∑ q ∈ range nKr, ip mu (kg c q) (kal c r) • kal c q = ke c r + kA c r • uu c := fun r hr => by
    --> r : ℕ;  hr : r < nKr
    --> ⊢ 2 • kal c r - ∑ q ∈ range nKr, ((ip mu) (kg c q)) (kal c r) • kal c q = ke c r + kA c r • uu c
    have : ∀ q, ip mu (kg c q) (kal c r) = KGA c q r := fun q => by rw [kg, ip_cv]; simp only [kal, ip_cv', ip_chi]; /-> q : ℕ  ⊢ (lf nKs (kGc c q) fun i => lf nKa (kAl c r) fun i_1 => SS (kX c i) (kX c i_1)) = KGA c q r -/ rfl
    rw [k0 r hr]; unfold KE0
    --> ⊢ … = cv nM (fun a => 2 * KA c r a - ∑ q ∈ range nKr, KGA c q r * KA c q a - kA c r * UU c a) chi + kA c r • uu c
    simp only [cv_sub, cv_sum, cv_cmul, ka, this]; /-> ⊢ 2 • kal c r - ∑ x ∈ range nKr, KGA c x r • kal c x = 2 • kal c r - ∑ x ∈ range nKr, KGA c x r • kal c x - kA c r • cv nM (UU c) chi + kA c r • uu c -/ exact (sub_add_cancel _ _).symm
  have k2 : ke c nKr = ∑ r ∈ range nKr, kZ c r • ke c r := by
    rw [rsum fun r hr => congrArg (kZ c r • ·) (k0 r hr)]; unfold ke KE; /-> ⊢ cv nM (fun a => if nKr < nKr then KE0 c nKr a else if nKr = nKr then ∑ r ∈ range nKr, kZ c r * KE0 c r a else kXi c a) chi = ∑ i ∈ range nKr, kZ c i • cv nM (KE0 c i) chi -/ simp only [lt_irrefl, if_false, if_true, cv_sum, cv_cmul]
  have k3 : ke c (nKr + 1) = cv nM (kXi c) chi := by unfold ke KE; /-> ⊢ cv nM (fun a => if nKr + 1 < nKr then KE0 c (nKr + 1) a else if nKr + 1 = nKr then ∑ r ∈ range nKr, kZ c r * KE0 c r a else kXi c a) chi = cv nM (kXi c) chi -/ simp
  have de : ip mu (cv nKr (kA c) ζ - ke c (nKr + 1)) (cv nKr (kA c) ζ - ke c (nKr + 1)) = Kde c := by
    rw [show ∀ a b : V, ip mu (a - b) (a - b) = ip mu a a - 2 * ip mu a b + ip mu b b from fun a b => by simp [ip_comm mu b a]; ring, k3, ip_cv, ip_cv, ip_cv]
    --> ⊢ (((lf nKr (kA c) fun i => ((ip mu) (ζ i)) (cv nKr (kA c) ζ)) - 2 * lf nKr (kA c) fun i => ((ip mu) (ζ i)) (cv nM (kXi c) chi)) + lf nM (kXi c) fun i => ((ip mu) (chi i)) (cv nM (kXi c) chi)) = Kde c
    simp only [ip_cv', zh, ip_chi, Kde, KPP, KSf, lt_irrefl, if_false]
    --> ⊢ (((lf nKr (kA c) fun i => lf nKr (kA c) fun i_1 => ZH c i i_1) - 2 * lf nKr (kA c) fun i => lf nM (kXi c) fun i_1 => ((ip mu) (ζ i)) (chi i_1)) + lf nM (kXi c) fun i => lf nM (kXi c) fun i_1 => SS i i_1) = ∑ r ∈ range nKr, kA c r * ∑ q ∈ range nKr, kA c q * ZH c r q - 2 * ∑ r ∈ range nKr, kA c r * ∑ a ∈ range nM, kXi c a * (ZX c r a - kZ c r * US c a) + ∑ x ∈ range nM, kXi c x * ∑ x_1 ∈ range nM, kXi c x_1 * SS x x_1
    simp only [ζ, LinearMap.map_sub₂, LinearMap.map_smul₂, zx, ip_comm mu (uu c)]
    --> ⊢ ((… - 2 * lf nKr (kA c) fun i => lf nM (kXi c) fun i_1 => ZX c i i_1 - kZ c i • ((ip mu) (chi i_1)) (uu c)) + …) = …
    simp only [uu, ip_chi_cv]; /-> ⊢ ((… - 2 * lf nKr (kA c) fun i => lf nM (kXi c) fun i_1 => ZX c i i_1 - kZ c i • ∑ b ∈ range nM, UU c b * SS i_1 b) + …) = … -/ rfl
  let R (j) := ip (nu mu N) (Rs mu Ψ nKr (bG (hwt (kD c))) (kal c) (kg c) j) (Rs mu Ψ nKr (bG (hwt (kD c))) (kal c) (kg c) j)
  let O (s k) := kLam c k * ip (nu mu N) (Op mu Ψ s (uu c) (ke c k)) (Op mu Ψ s (uu c) (ke c k))
  have zc : ∀ r x, ip mu (ζ r) (cv nM x chi) = ∑ a ∈ range nM, x a * (ZX c r a - kZ c r * US c a) := fun r x => by
    --> r : ℕ;  x : ℕ → ℝ
    --> ⊢ ((ip mu) (ζ r)) (cv nM x chi) = ∑ a ∈ range nM, x a * (ZX c r a - kZ c r * US c a)
    rw [ip_cv']
    --> ⊢ (lf nM x fun i => ((ip mu) (ζ r)) (chi i)) = ∑ a ∈ range nM, x a * (ZX c r a - kZ c r * US c a)
    simp only [ζ, LinearMap.map_sub₂, LinearMap.map_smul₂, zx, ip_comm mu (uu c)]
    --> ⊢ (lf nM x fun i => ZX c r i - kZ c r • ((ip mu) (chi i)) (uu c)) = …
    simp only [uu, ip_chi_cv]; /-> ⊢ (lf nM x fun i => ZX c r i - kZ c r • ∑ b ∈ range nM, UU c b * SS i b) = … -/ rfl
  have du : ip mu (cv nKr (kA c) ζ - ke c (nKr + 1)) (uu c) = Kdu c := by
    rw [LinearMap.map_sub₂, k3, ip_cv_uu, ip_cv]
    --> ⊢ (lf nKr (kA c) fun i => ((ip mu) (ζ i)) (uu c)) - ∑ a ∈ range nM, kXi c a * US c a = Kdu c
    simp only [ζ, LinearMap.map_sub₂, LinearMap.map_smul₂, zu, u1, smul_eq_mul, mul_one]; /-> ⊢ (lf nKr (kA c) fun i => ZU c i - kZ c i) - ∑ a ∈ range nM, kXi c a * US c a = Kdu c -/ rfl
  let BB (s t) := ∑ r ∈ range nKr, ip (nu mu N) (Op mu Ψ s (uu c) (ke c r)) (Op mu Ψ t (ζ r) (uu c))
  have A : ∀ s t, Anti Ψ s → Anti Ψ t → s ∩ t = ∅ → Kc2 c - Kc2 c * (2 - gam mu Ψ s (uu c) (uu c) - gam mu Ψ t (uu c) (uu c))
      + 2 * gam mu Ψ s (uu c) (ke c nKr) + 2 * gam mu Ψ t (uu c) (ke c (nKr + 1)) - O s nKr - O t (nKr + 1) + 2 * BB s t - kS c 1 * Kka c
      - (kS c 0 + (2 * (Kdu c * Kdu c) + 2 * Kde c * (1 - gam mu Ψ t (uu c) (uu c))) / kS c 0)
      - (1 - gam mu Ψ t (uu c) (uu c)) / kLam c nKr - (1 - gam mu Ψ s (uu c) (uu c)) / kLam c (nKr + 1) - (∑ j ∈ s, R j) / kS c 1
      ≤ ∑ j ∈ s, ∑ k ∈ t, av (nu mu N) (sl2 j k (wC c) * (Ψ * Ψ)) := fun s t hs ht st => by
    --> h : Anti Ψ t✝;  h' : Anti Ψ t✝ᶜ;  s : Finset (Fin N);  hs : Anti Ψ s;  ht : Anti Ψ t;  st : s ∩ t = ∅
    --> ⊢ (long)
    have a := core1 mu hs ht st h1 u1 nKr (wC c) p Y _ _ _ _ (wC_nn F hc) hY hz (l := kS c 1) (pp_pos _)
    have b := core2b mu hs ht st h1 u1 nKr (ke c) ζ (kA c) (kZ c) (kLam c) (fun _ => pp_pos _) (m := kS c 0) (pp_pos _) k2
      (cv nKr (kA c) ζ - ke c (nKr + 1)) rfl (F.k4 c hc)
    rw [hJ, hk, rsum fun r hr => by rw [k1 r hr]] at a
    --> a : 2 * ∑ i ∈ range nKr, ((ip (nu mu N)) (((Op mu Ψ s) (uu c)) (ke c i + kA c i • uu c))) (((Op mu Ψ t) (kz c i)) (uu c)) - KJ c * ((ip (nu mu N)) (((Op mu Ψ s) (uu c)) (uu c))) (((Op mu Ψ t) (uu c)) (uu c)) - kS c 1 * Kka c - (∑ j ∈ s, ((ip (nu mu N)) (Rs mu Ψ nKr (bG (hwt (kD c))) (kal c) (kg c) j)) (Rs mu Ψ nKr (bG (hwt (kD c))) (kal c) (kg c) j)) / kS c 1 ≤ ∑ j ∈ s, ∑ k ∈ t, (av (nu mu N)) (sl2 j k (wC c) * (Ψ * Ψ))
    --> ⊢ (long)
    rw [de, du] at b
    simp only [ζ, sub_add_cancel] at b
    simp only [Kc2, O, R, BB, ζ]
    linarith
  let pv (k) := cv nM (kPd c k) chi - ip mu (cv nM (kPd c k) chi) (uu c) • uu c
  have pe : ∀ k, cv nM (fun a => kPd c k a - KPU c k * UU c a) chi = pv k := fun k => by simp only [pv, cv_sub, cv_cmul, ip_cv_uu]; /-> k : ℕ  ⊢ cv nM (kPd c k) chi - KPU c k • cv nM (UU c) chi = cv nM (kPd c k) chi - (∑ a ∈ range nM, kPd c k a * US c a) • uu c -/ rfl
  have qe : ∀ k, ke c k - pv k = kq c k := fun k => by rw [← pe]; /-> k : ℕ  ⊢ ke c k - cv nM (fun a => kPd c k a - KPU c k * UU c a) chi = kq c k -/ exact (cv_sub _ _ _ _).symm
  have pn : ∀ k < nKr + 2, ip mu (cv nM (kPd c k) chi) (cv nM (kPd c k) chi) = KPP c k := fun k hk => by
    --> k : ℕ;  hk : k < nKr + 2  ⊢ ((ip mu) (cv nM (kPd c k) chi)) (cv nM (kPd c k) chi) = KPP c k
    simp only [ip_cv, ip_chi_cv, KPP, KSf, if_pos hk]; /-> ⊢ (lf nM (kPd c k) fun i => ∑ b ∈ range nM, kPd c k b * SS i b) = ∑ x ∈ range nM, kPd c k x * ∑ x_1 ∈ range nM, kPd c k x_1 * SS x x_1 -/ rfl
  have kn : ∀ w r, ip mu (ζ r + cv nM (KSv c w r) chi) (ζ r + cv nM (KSv c w r) chi) = KN c w r := fun w r => by
    --> w r : ℕ  ⊢ ((ip mu) (ζ r + cv nM (KSv c w r) chi)) (ζ r + cv nM (KSv c w r) chi) = KN c w r
    rw [show ∀ a b : V, ip mu (a + b) (a + b) = ip mu a a + 2 * ip mu a b + ip mu b b from fun a b => by simp [ip_comm mu b a]; ring, zh, zc, ip_cv]
    --> ⊢ (ZH c r r + 2 * ∑ a ∈ range nM, KSv c w r a * (ZX c r a - kZ c r * US c a) + lf nM (KSv c w r) fun i => ((ip mu) (chi i)) (cv nM (KSv c w r) chi)) = KN c w r
    simp only [ip_chi_cv]; /-> ⊢ (… + lf nM (KSv c w r) fun i => ∑ b ∈ range nM, KSv c w r b * SS i b) = KN c w r -/ rfl
  let CC (s t) := ∑ r ∈ range nKr, (ip (nu mu N) (Op mu Ψ s (uu c) (kq c r)) (Op mu Ψ t (ζ r + cv nM (KSv c 0 r) chi) (uu c))
    + ip (nu mu N) (Op mu Ψ s (uu c) (pv r)) (Op mu Ψ t (ζ r + cv nM (KSv c 1 r) chi) (uu c)))
  have S : CC t tᶜ + CC tᶜ t = BB t tᶜ + BB tᶜ t := by
    have := sym_shift ((ip (nu mu N)).compl₁₂ (Op mu Ψ t (uu c)) ((Op mu Ψ tᶜ).flip (uu c)) + (ip (nu mu N)).compl₁₂ (Op mu Ψ tᶜ (uu c)) ((Op mu Ψ t).flip (uu c)))
      (fun v w => by simp only [LinearMap.add_apply, LinearMap.compl₁₂_apply, LinearMap.flip_apply, Op_flip mu (inter_compl t)]; ring) nKr (kCc c) (kq c) pv ζ
    have a : ∀ r, cv nM (KSv c 0 r) chi = ∑ k ∈ range nKr, kCc c k r • pv k := fun r => by unfold KSv; /-> r : ℕ  ⊢ cv nM (fun a => if 0 = 0 then ∑ q ∈ range nKr, kCc c q r * (kPd c q a - KPU c q * UU c a) else ∑ q ∈ range nKr, -kCc c r q * KQ c q a) chi = ∑ k ∈ range nKr, kCc c k r • pv k -/ simp only [if_true, cv_sum, cv_cmul, pe]
    have b : ∀ r, cv nM (KSv c 1 r) chi = ∑ k ∈ range nKr, (-kCc c r k) • kq c k := fun r => by unfold KSv; simp only [one_ne_zero, if_false, cv_sum, cv_cmul]; /-> r : ℕ  ⊢ ∑ x ∈ range nKr, -kCc c r x • cv nM (KQ c x) chi = ∑ k ∈ range nKr, -kCc c r k • kq c k -/ rfl
    simp only [LinearMap.add_apply, LinearMap.compl₁₂_apply, LinearMap.flip_apply, fun k => (sub_eq_iff_eq_add.1 (qe k)).symm, sum_add_distrib] at this
    simp only [CC, BB, a, b, sum_add_distrib]
    exact (add_add_add_comm _ _ _ _).trans this
  have B : ∀ s t, Anti Ψ s → Anti Ψ t → O s nKr + O s (nKr + 1) - 2 * CC s t ≤ ∑ k ∈ range (nKr + 2), KL1 c k * gam mu Ψ s (kq c k) (kq c k)
      + (∑ k ∈ range (nKr + 2), KL2 c k * KPP c k) * (1 - gam mu Ψ s (uu c) (uu c)) + ∑ r ∈ range nKr, (KN c 0 r / KL1 c r + KN c 1 r / KL2 c r) := fun s t hs ht => by
    --> h : Anti Ψ t✝;  h' : Anti Ψ t✝ᶜ;  S : CC t✝ t✝ᶜ + CC t✝ᶜ t✝ = BB t✝ t✝ᶜ + BB t✝ᶜ t✝
    --> s : Finset (Fin N);  hs : Anti Ψ s;  ht : Anti Ψ t
    --> ⊢ O s nKr + O s (nKr + 1) - 2 * CC s t ≤ ∑ k ∈ range (nKr + 2), KL1 c k * ((gam mu Ψ s) (kq c k)) (kq c k) + (∑ k ∈ range (nKr + 2), KL2 c k * KPP c k) * (1 - ((gam mu Ψ s) (uu c)) (uu c)) + ∑ r ∈ range nKr, (KN c 0 r / KL1 c r + KN c 1 r / KL2 c r)
    have a : ∀ k < nKr + 2, O s k ≤ KL1 c k * gam mu Ψ s (kq c k) (kq c k) + KL2 c k * KPP c k * (1 - gam mu Ψ s (uu c) (uu c)) := fun k hk => by
      --> k : ℕ;  hk : k < nKr + 2
      --> ⊢ O s k ≤ KL1 c k * ((gam mu Ψ s) (kq c k)) (kq c k) + KL2 c k * KPP c k * (1 - ((gam mu Ψ s) (uu c)) (uu c))
      refine (mul_le_mul_of_nonneg_left (core3 mu hs h1 u1 _ (cv nM (kPd c k) chi) (t := kT c k) (pp_pos _)) (pp_pos _).le).trans_eq ?_
      --> ⊢ pp (kLam0 c k) * ((1 + kT c k) * ((gam mu Ψ s) (ke c k - (cv nM (kPd c k) chi - ((ip mu) (cv nM (kPd c k) chi)) (uu c) • uu c))) (ke c k - (cv nM (kPd c k) chi - ((ip mu) (cv nM (kPd c k) chi)) (uu c) • uu c)) + (1 + 1 / kT c k) * (((ip mu) (cv nM (kPd c k) chi)) (cv nM (kPd c k) chi) * (1 - ((gam mu Ψ s) (uu c)) (uu c)))) = …
      rw [qe, pn k hk, KL1, KL2, kLam]; /-> ⊢ pp (kLam0 c k) * ((1 + kT c k) * ((gam mu Ψ s) (kq c k)) (kq c k) + (1 + 1 / kT c k) * (KPP c k * (1 - ((gam mu Ψ s) (uu c)) (uu c)))) = pp (kLam0 c k) * (1 + kT c k) * ((gam mu Ψ s) (kq c k)) (kq c k) + pp (kLam0 c k) * (1 + 1 / kT c k) * KPP c k * (1 - ((gam mu Ψ s) (uu c)) (uu c)) -/ ring
    have p1 : ∀ k, 0 < kLam c k := fun _ => pp_pos _
    have p2 : ∀ k, 0 < kT c k := fun _ => pp_pos _
    have b := rle (n := nKr) fun r hr => le_of_eq_of_le (by rw [kn, kn, pn r (by omega)] : -(KL1 c r * gam mu Ψ s (kq c r) (kq c r) + KL2 c r * KPP c r * (1 - gam mu Ψ s (uu c) (uu c))
      + (KN c 0 r / KL1 c r + KN c 1 r / KL2 c r)) = _) (core4 mu hs ht h1 u1 (kq c r) (cv nM (kPd c r) chi) (ζ r + cv nM (KSv c 0 r) chi) (ζ r + cv nM (KSv c 1 r) chi)
      (l := KL1 c r) (m := KL2 c r) (mul_pos (p1 r) (add_pos one_pos (p2 r))) (mul_pos (p1 r) (add_pos one_pos (one_div_pos.2 (p2 r)))))
    rw [sum_neg_distrib, sum_add_distrib, sum_add_distrib, ← sum_mul, ← mul_sum] at b
    simp only [sum_range_succ _ (nKr + 1), sum_range_succ _ nKr]
    --> ⊢ … ≤ ∑ x ∈ range nKr, KL1 c x * ((gam mu Ψ s) (kq c x)) (kq c x) + KL1 c nKr * ((gam mu Ψ s) (kq c nKr)) (kq c nKr) + KL1 c (nKr + 1) * ((gam mu Ψ s) (kq c (nKr + 1))) (kq c (nKr + 1)) + (∑ k ∈ range nKr, KL2 c k * KPP c k + KL2 c nKr * KPP c nKr + KL2 c (nKr + 1) * KPP c (nKr + 1)) * (1 - ((gam mu Ψ s) (uu c)) (uu c)) + …
    linarith [a nKr (by omega), a (nKr + 1) (by omega), show _ ≤ 2 * CC s t from b]
  have r4 := rep_Rs mu Ψ nKr (bG (hwt (kD c))) (kal c) (kg c)
  --> r4 : Rep mu Ψ (fun f => ((ip mu) (bG (hwt (kD c)) * (f - ∑ r ∈ range nKr, ((ip mu) (kal c r)) f • kg c r))) (bG (hwt (kD c)) * (f - ∑ r ∈ range nKr, ((ip mu) (kal c r)) f • kg c r))) (∑ j, ((ip (nu mu N)) (Rs mu Ψ nKr (bG (hwt (kD c))) (kal c) (kg c) j)) (Rs mu Ψ nKr (bG (hwt (kD c))) (kal c) (kg c) j))
  simp only [← pot_half] at r4
  --> r4 : Rep mu Ψ (fun f => pot (f - ∑ x ∈ range nKr, ((ip mu) (kal c x)) f • kg c x) (kD c)) (∑ x, ((ip (nu mu N)) (Rs mu Ψ nKr (bG (hwt (kD c))) (kal c) (kg c) x)) (Rs mu Ψ nKr (bG (hwt (kD c))) (kal c) (kg c) x))
  refine ⟨_, (1 / 2 : ℝ) • (∑ j ∈ t, ∑ k ∈ tᶜ, sl2 j k (wC c) * (Ψ * Ψ) + ∑ j ∈ tᶜ, ∑ k ∈ t, sl2 j k (wC c) * (Ψ * Ψ)),
    ((((rep_gam mu Ψ _ _).cmul _).add (rep_gam mu Ψ _ _)).sub ((Rep.sum _ fun k => (rep_gam mu Ψ _ _).cmul _).cmul _)).sub (r4.cmul _), fun x => ?_, ?_⟩
  --> x : Fin N → Space
  --> ⊢ ((1 / 2) • (∑ j ∈ t, ∑ k ∈ tᶜ, sl2 j k (wC c) * (Ψ * Ψ) + ∑ j ∈ tᶜ, ∑ k ∈ t, sl2 j k (wC c) * (Ψ * Ψ))) x ≤ … x * (Ψ x * Ψ x)
  · simp only [BoundedContinuousFunction.add_apply, BoundedContinuousFunction.smul_apply, BoundedContinuousFunction.sum_apply,
      BoundedContinuousFunction.mul_apply, smul_eq_mul, sl2_apply, ← sum_mul, ← add_mul]
    --> ⊢ 1 / 2 * ((∑ i ∈ t, ∑ i_1 ∈ tᶜ, (wC c) (x i, x i_1) + ∑ i ∈ tᶜ, ∑ i_1 ∈ t, (wC c) (x i, x i_1)) * (Ψ x * Ψ x)) ≤ (1 / 2 * …) * (Ψ x * Ψ x)
    rw [mul_assoc (1 / 2), ← sum_add_sum_compl t]
    --> ⊢ … ≤ 1 / 2 * (((∑ i ∈ t, ∑ k, if i = k then 0 else (wC c) (x i, x k)) + ∑ i ∈ tᶜ, ∑ k, if i = k then 0 else (wC c) (x i, x k)) * (Ψ x * Ψ x))
    have m : ∀ (s : Finset (Fin N)) j, j ∉ s → ∑ k ∈ s, wC c (x j, x k) ≤ ∑ k, if j = k then 0 else wC c (x j, x k) := fun s j hj =>
      le_of_eq_of_le (sum_congr rfl fun k hk => (if_neg fun e : j = k => hj (e ▸ hk)).symm)
        (sum_le_univ_sum_of_nonneg fun k => by split_ifs; /-> s : Finset (Fin N);  j : Fin N;  hj : j ∉ s;  k : Fin N;  h✝ : j = k  ⊢ 0 ≤ 0 -/ exacts [le_rfl, wC_nn F hc _])
    exact mul_le_mul_of_nonneg_left (mul_le_mul_of_nonneg_right (add_le_add (sum_le_sum fun j hj => m _ j (by simpa using hj))
      (sum_le_sum fun j hj => m _ j (by simpa using hj))) (mul_self_nonneg _)) (by norm_num)
  · have a := A t tᶜ h h' (inter_compl t)
    have b := A tᶜ t h' h (by rw [inter_comm, inter_compl])
    rw [← sum_add_sum_compl t]
    simp only [map_smul, map_add, map_sum, smul_eq_mul, gam_split mu Ψ t, mul_add (KL1 _ _), sum_add_distrib, Kch]
    rw [Kc0]
    linear_combination (a + b + B t tᶜ h h' + B tᶜ t h' h) / 2 + S

theorem phiC_ge (F : FL) {c f η} (h : Coef c f) (hf : f = cv nM c chi + η) :
    bf nM nM c c MK - ∑ k ∈ range 6, Kw2 k * pot (cv nM c chi) (kD k) - ∑ k ∈ range 6, Kw1 k * pot η (kD k) ≤ ∑ k ∈ range 6, PhiC k f := by
  unfold MK
  --> ⊢ (bf nM nM c c fun a b => ∑ c ∈ range 6, (UQ a c * (Kch c / 2 * UQ b c + KXQ b c) - 1 / 2 * ∑ k ∈ range (nKr + 2), KL1 c k * (KQQ a c k * KQQ b c k) + Kw2 c * ∑ r ∈ range nKr, KAQ a c r * KDX b c r)) - … - ∑ k ∈ range 6, Kw1 k * pot η (kD k) ≤ ∑ k ∈ range 6, PhiC k f
  rw [bf_sum, ← sum_sub_distrib, ← sum_sub_distrib]
  --> ⊢ ∑ x ∈ range 6, ((bf nM nM c c fun i j => UQ i x * (Kch x / 2 * UQ j x + KXQ j x) - 1 / 2 * ∑ k ∈ range (nKr + 2), KL1 x k * (KQQ i x k * KQQ j x k) + Kw2 x * ∑ r ∈ range nKr, KAQ i x r * KDX j x r) - Kw2 x * pot (cv nM c chi) (kD x) - Kw1 x * pot η (kD x)) ≤ ∑ k ∈ range 6, PhiC k f
  refine rle fun k hk => ?_
  --> k : ℕ;  hk : k < 6
  --> ⊢ (bf nM nM c c fun i j => UQ i k * (Kch k / 2 * UQ j k + KXQ j k) - 1 / 2 * ∑ k_1 ∈ range (nKr + 2), KL1 k k_1 * (KQQ i k k_1 * KQQ j k k_1) + Kw2 k * ∑ r ∈ range nKr, KAQ i k r * KDX j k r) - Kw2 k * pot (cv nM c chi) (kD k) - Kw1 k * pot η (kD k) ≤ PhiC k f
  have a : ∀ r, lf nM c (fun a => KAQ a k r) = ip mu (kal k r) f := fun r => by
    --> r : ℕ  ⊢ (lf nM c fun a => KAQ a k r) = ((ip mu) (kal k r)) f
    simp only [KAQ, lf_sum, lf_cmul, kal, ip_cv]; /-> ⊢ (∑ x ∈ range nKa, kAl k r x * lf nM c fun i => QQ i (kX k x)) = lf nKa (kAl k r) fun i => ((ip mu) (chi (kX k i))) f -/ exact (lf_congr fun s hs => h _ ((F.k1 k hk).2.2.2.2 s hs).1).symm
  have b : ∀ r, lf nM c (fun a => KQQ a k r) = ip mu (kq k r) f := fun r => h.cv _
  have x : lf nM c (fun a => KXQ a k) = ip mu (ke k nKr + ke k (nKr + 1)) f := (h.cv _).trans (by rw [cv_add]; /-> ⊢ ((ip mu) (cv nM (KE k nKr) chi + cv nM (KE k (nKr + 1)) chi)) f = ((ip mu) (ke k nKr + ke k (nKr + 1))) f -/ rfl)
  have d1 : ∀ r a, KD1 k r a = ip mu (bG (GN (kD k)) * kg k r) (chi a) := fun r a => by
    --> r a : ℕ  ⊢ KD1 k r a = ((ip mu) (bG (GN (kD k)) * kg k r)) (chi a)
    simp only [kg, mul_cv, ip_cv, ip_G_chi, add_right_comm _ (GN (kD k))]; /-> ⊢ KD1 k r a = lf nKs (kGc k r) fun i => Iv (PG (kX k i) + PG a + GN (kD k)) -/ rfl
  have d2 : ∀ r q, KD2 k r q = ip mu (bG (GN (kD k)) * kg k r) (kg k q) := fun r q => by simp only [KD2, d1]; /-> r q : ℕ  ⊢ ∑ x ∈ range nKs, kGc k q x * ((ip mu) (bG (GN (kD k)) * kg k r)) (chi (kX k x)) = ((ip mu) (bG (GN (kD k)) * kg k r)) (kg k q) -/ exact (ip_cv' _ _ _ _).symm
  simp only [bf_add, bf_sub, bf_cmul, bf_sum, bf_mul]
  --> ⊢ (((lf nM c fun i => UQ i k) * lf nM c fun j => Kch k / 2 * UQ j k + KXQ j k) - 1 / 2 * ∑ x ∈ range (nKr + 2), KL1 k x * ((lf nM c fun i => KQQ i k x) * lf nM c fun i => KQQ i k x) + Kw2 k * ∑ x ∈ range nKr, (lf nM c fun i => KAQ i k x) * lf nM c fun j => KDX j k x) - Kw2 k * pot (cv nM c chi) (kD k) - Kw1 k * pot η (kD k) ≤ PhiC k f
  simp only [KDX, lf_add, lf_sub, lf_cmul, lf_sum, a, b, x, h.uu, d1, d2, ← ip_cv', PhiC]
  generalize hy : (fun r => ip mu (kal k r) f) = y
  --> y : ℕ → ℝ;  hy : (fun r => ((ip mu) (kal k r)) f) = y  ⊢ (long)
  simp only [show ∀ r, ip mu (kal k r) f = y r from congrFun hy]
  generalize cv nM c chi = φ at *
  --> φ : V;  hf : f = φ + η  ⊢ (long)
  have e : ∑ r ∈ range nKr, y r * (2 * ip mu (bG (GN (kD k)) * kg k r) φ - ∑ q ∈ range nKr, ip mu (bG (GN (kD k)) * kg k r) (kg k q) * y q)
      = pot φ (kD k) - pot (φ - cv nKr y (kg k)) (kD k) := by
    trans ip mu (bG (GN (kD k)) * cv nKr y (kg k)) ((2 : ℝ) • φ - cv nKr y (kg k))
    --> ⊢ … = ((ip mu) (bG (GN (kD k)) * cv nKr y (kg k))) (2 • φ - cv nKr y (kg k))
    · rw [mul_cv, ip_cv]; /-> ⊢ … = lf nKr y fun i => ((ip mu) (bG (GN (kD k)) * kg k i)) (2 • φ - cv nKr y (kg k)) -/ simp only [map_sub, map_smul, ip_cv', lf, smul_eq_mul, mul_comm (ip mu _ _) (y _)]
    --> ⊢ ((ip mu) (bG (GN (kD k)) * cv nKr y (kg k))) (2 • φ - cv nKr y (kg k)) = …
    · simp only [pot, ip_def, ← map_sub, two_smul]; congr 1; /-> ⊢ bG (GN (kD k)) * cv nKr y (kg k) * (φ + φ - cv nKr y (kg k)) = bG (GN (kD k)) * (φ * φ) - bG (GN (kD k)) * ((φ - cv nKr y (kg k)) * (φ - cv nKr y (kg k))) -/ ring
  rw [e, show f - ∑ r ∈ range nKr, y r • kg k r = η + (φ - cv nKr y (kg k)) by rw [hf, cv]; /-> ⊢ φ + η - ∑ r ∈ range nKr, y r • kg k r = η + (φ - ∑ i ∈ range nKr, y i • kg k i) -/ abel]
  generalize φ - cv nKr y (kg k) = w
  --> w : V  ⊢ (long)
  have p : 0 < kS k 1 := pp_pos _
  have := mul_le_mul_of_nonneg_left (ip_cs mu (bG (hwt (kD k)) * η) (-(bG (hwt (kD k)) * w)) (l := kS k 2) (pp_pos _)) (show 0 ≤ (2 * kS k 1)⁻¹ by positivity)
  --> this : (2 * kS k 1)⁻¹ * -(kS k 2 * ((ip mu) (bG (hwt (kD k)) * η)) (bG (hwt (kD k)) * η) + ((ip mu) (-(bG (hwt (kD k)) * w))) (-(bG (hwt (kD k)) * w)) / kS k 2) ≤ (2 * kS k 1)⁻¹ * (2 * ((ip mu) (bG (hwt (kD k)) * η)) (-(bG (hwt (kD k)) * w)))
  --> ⊢ (long)
  simp only [pot_half, Kw1, Kw2, mul_add (bG _), map_add, map_neg, LinearMap.neg_apply, LinearMap.add_apply, ip_comm mu (bG _ * w) (bG _ * η)] at this ⊢
  --> this : (2 * kS k 1)⁻¹ * -(… + - -((ip mu) (bG (hwt (kD k)) * w)) (bG (hwt (kD k)) * w) / kS k 2) ≤ (2 * kS k 1)⁻¹ * (2 * -((ip mu) (bG (hwt (kD k)) * η)) (bG (hwt (kD k)) * w))
  --> ⊢ (long)
  linear_combination this

end QC
end
end

section
open MeasureTheory Finset Numerics Filter Topology
open scoped BoundedContinuousFunction
noncomputable section
namespace QC

lemma hi_pot {v : V} {f : Space → ℝ} (e : ∀ x, v x * mm x = f x) (i) : HI volume (fun x => Gm i x * (f x * f x)) (pot v i) :=
  (hi_av _).cv (fun x => by simp [bGN, ← e]; ring) rfl
lemma int_chi {v : V} {f : Space → ℝ} (e : ∀ x, v x * mm x = f x) (p) : ∫ x, ga (al (cl (gi p))) (pt (gi p)) x * f x = ip mu (chi p) v := by
  simp only [← (hi_ip _ _).2, chi_mm, e]; /-> ⊢ ∫ (x : Space), ga (al (cl (gi p))) (pt (gi p)) x * f x = ∫ (x : Space), Gm (gi p) x * f x -/ rfl
lemma grn_comm (i j) : grn i j = grn j i := by
  rw [grn, grn, show red i j = red j i by unfold red; ring, show dsq i j = dsq j i by unfold dsq; ring]; /-> ⊢ mass i * mass j * √(red j i / PI) / PI * bo (red j i * dsq j i) = mass j * mass i * √(red j i / PI) / PI * bo (red j i * dsq j i) -/ ring
lemma GG_eq (a b) : GG a b = grn (gi a) (gi b) := symtab (f := GGf) (g := GGf) (fun _ _ => rfl) (fun _ _ => grn_comm _ _) a b
lemma GG_comm (a b) : GG a b = GG b a := by rw [GG_eq, GG_eq, grn_comm]
lemma greenV {v : V} {f f'} (n : Nice f f') (e : ∀ x, v x * mm x = f x) (x y : ℕ → ℝ) :
    2 * (lf nM x (fun a => ip mu (chi a) v) + lf nW y fun w => ip mu (chi (nM + w)) v)
    - (bf nM nM x x GG + 2 * bf nW nM y x (fun w a => GG (nM + w) a) + bf nW nW y y fun w u => GG (nM + w) (nM + u)) ≤ ∫ x, kd f' f' x := by
  have g := green1 n (nM + nW) (fun i => if i < nM then x i else y (i - nM)) (fun p => al (cl (gi p))) (fun p => pt (gi p)) fun _ => al_pos _
  rw [bf_congr (B := GG) fun i _ j _ => by rw [GG_eq, grn, mass_eq, mass_eq, bo_eq]; rfl, bf_lf] at g
  --> g : ((2 * lf (nM + nW) (fun i => if i < nM then x i else y (i - nM)) fun i => ∫ (x : Space), ga (al (cl (gi i))) (pt (gi i)) x * f x) - lf (nM + nW) (fun i => if i < nM then x i else y (i - nM)) fun i => lf (nM + nW) (fun i => if i < nM then x i else y (i - nM)) (GG i)) ≤ ∫ (x : Space), kd f' f' x
  have s : ∀ f, lf (nM + nW) (fun i => if i < nM then x i else y (i - nM)) f = lf nM x f + lf nW y fun w => f (nM + w) := fun f => by
    --> n : Nice f✝ f';  e : ∀ (x : Space), v x * mm x = f✝ x
    --> g : ((2 * lf (nM + nW) … fun i => ∫ (x : Space), ga (al (cl (gi i))) (pt (gi i)) x * f✝ x) - …) ≤ ∫ (x : Space), kd f' f' x
    --> f : ℕ → ℝ
    --> ⊢ lf (nM + nW) (fun i => if i < nM then x i else y (i - nM)) f = lf nM x f + lf nW y fun w => f (nM + w)
    rw [lf, sum_range_add]; /-> ⊢ ∑ x_1 ∈ range nM, (if x_1 < nM then x x_1 else y (x_1 - nM)) * f x_1 + ∑ x_1 ∈ range nW, (if nM + x_1 < nM then x (nM + x_1) else y (nM + x_1 - nM)) * f (nM + x_1) = … -/ congr 1 <;> exact rsum fun i hi => by simp [hi]
  simp only [int_chi e, s, lf_add] at g
  --> g : 2 * ((lf nM x fun i => ((ip mu) (chi i)) v) + lf nW y fun w => ((ip mu) (chi (nM + w))) v) - (((lf nM x fun i => lf nM x (GG i)) + lf nM x fun i => lf nW y fun w => GG i (nM + w)) + ((lf nW y fun i => lf nM x (GG (nM + i))) + lf nW y fun i => lf nW y fun w => GG (nM + i) (nM + w))) ≤ ∫ (x : Space), kd f' f' x
  simp only [bf_lf]
  --> ⊢ … - (((lf nM x fun i => lf nM x (GG i)) + 2 * lf nW y fun i => lf nM x fun a => GG (nM + i) a) + lf nW y fun i => lf nW y fun u => GG (nM + i) (nM + u)) ≤ ∫ (x : Space), kd f' f' x
  have := lf_swap nM nW x y fun a w => GG a (nM + w)
  --> this : (lf nM x fun i => lf nW y fun w => GG i (nM + w)) = lf nW y fun j => lf nM x fun i => GG i (nM + j)
  rw [lf_congr (n := nW) fun w _ => lf_congr (n := nM) (x := x) fun a _ => GG_comm a (nM + w)] at this
  --> this : (lf nM x fun i => lf nW y fun w => GG i (nM + w)) = lf nW y fun w => lf nM x (GG (nM + w))
  linarith

lemma poincV (F : FL) {v : V} {f f'} (n : Nice f f') (e : ∀ x, v x * mm x = f x) :
    ∑ w ∈ range nW, wU w * pot v (gi (nM + w)) ≤ ∑ w ∈ range nW, ip mu (chi (nM + w)) v ^ 2 / DI w + del3 * ∫ x, kd f' f' x := by
  have a := (HI.rsum (n := nW) fun w _ => ((dec_ga (al_pos (cl (gi (nM + w)))) (pt (gi (nM + w)))).mul (n.kd n)).hi.cmul (wU w / PG (nM + w) 0)).le
    ((n.kd n).hi.cmul del3) fun x => by
      --> x : Space
      --> ⊢ ∑ i ∈ range nW, wU i / PG (nM + i) 0 * (ga (al (cl (gi (nM + i)))) (pt (gi (nM + i))) x * kd f' f' x) ≤ del3 * kd f' f' x
      have p : ∑ i ∈ range nP, CB i * Gm i x ≤ del3 := pointwise F (q := 1) (by omega) x
      unfold CB at p
      --> p : ∑ i ∈ range nP, (∑ w ∈ range nW, if gi (nM + w) = i then wU w / PG (nM + w) 0 else 0) * Gm i x ≤ del3
      rw [scat _ _ _ _ fun w hw => F.w1 w (mem_range.1 hw)] at p
      --> p : ∑ l ∈ range nW, wU l / PG (nM + l) 0 * Gm (gi (nM + l)) x ≤ del3
      simp only [← mul_assoc, ← sum_mul]
      --> ⊢ (∑ i ∈ range nW, wU i / PG (nM + i) 0 * …) * kd f' f' x ≤ del3 * kd f' f' x
      exact mul_le_mul_of_nonneg_right p (kd_nn x)
  --> a : ∑ i ∈ range nW, wU i / PG (nM + i) 0 * ∫ (x : Space), ga (al (cl (gi (nM + i)))) (pt (gi (nM + i))) x * kd f' f' x ≤ del3 * ∫ (x : Space), kd f' f' x
  refine le_trans ?_ (add_le_add le_rfl a)
  --> ⊢ … ≤ … + ∑ i ∈ range nW, wU i / PG (nM + i) 0 * ∫ (x : Space), ga (al (cl (gi (nM + i)))) (pt (gi (nM + i))) x * kd f' f' x
  rw [← sum_add_distrib]
  --> ⊢ … ≤ ∑ x ∈ range nW, (((ip mu) (chi (nM + x))) v ^ 2 / DI x + wU x / PG (nM + x) 0 * ∫ (x_1 : Space), ga (al (cl (gi (nM + x)))) (pt (gi (nM + x))) x_1 * kd f' f' x_1)
  refine rle fun w _ => ?_
  --> w : ℕ;  x✝ : w < nW
  --> ⊢ wU w * pot v (gi (nM + w)) ≤ ((ip mu) (chi (nM + w))) v ^ 2 / DI w + wU w / PG (nM + w) 0 * ∫ (x : Space), ga (al (cl (gi (nM + w)))) (pt (gi (nM + w))) x * kd f' f' x
  rw [← (hi_pot e _).2]
  --> ⊢ wU w * ∫ (x : Space), (fun x => Gm (gi (nM + w)) x * (f x * f x)) x ≤ …
  refine (mul_le_mul_of_nonneg_left (poincare n (al_pos _) _) (pp_pos _).le).trans_eq ?_
  --> ⊢ pp (wU0 w) * ((∫ (x : Space), … * f x) ^ 2 / ms (al (cl (gi (nM + w)))) + (∫ (x : Space), ga (al (cl (gi (nM + w)))) (pt (gi (nM + w))) x * kd f' f' x) / al (cl (gi (nM + w)))) = ((ip mu) (chi (nM + w))) v ^ 2 / DI w + wU w / PG (nM + w) 0 * ∫ (x : Space), ga (al (cl (gi (nM + w)))) (pt (gi (nM + w))) x * kd f' f' x
  rw [int_chi e, DI, mass_eq, PG, GN0, div_div_eq_mul_div, wU]; /-> ⊢ pp (wU0 w) * (((ip mu) (chi (nM + w))) v ^ 2 / ms (al (cl (gi (nM + w)))) + …) = ((ip mu) (chi (nM + w))) v ^ 2 * pp (wU0 w) / ms (al (cl (gi (nM + w)))) + pp (wU0 w) / al (cl (gi (nM + w))) * … -/ ring

lemma sum_lt {n m : ℕ} (h : n ≤ m) (f g : ℕ → ℝ) : ∑ i ∈ range m, (if i < n then f i else 0) * g i = ∑ i ∈ range n, f i * g i := by
  obtain ⟨k, rfl⟩ := Nat.exists_eq_add_of_le h
  rw [sum_range_add, rsum fun i hi => by rw [if_pos hi]]; simp
lemma sum_TH (k : ℕ → ℝ) (v : V) : ∑ c ∈ range nC, k c * ThP v c
    = (∑ c ∈ range nC, k c * TC c) * ip mu v v + ∑ i ∈ range nU, (∑ c ∈ range nC, k c * TH c i) * pot v i := by
  simp only [ThP, mul_add, sum_add_distrib, sum_mul, mul_sum, mul_assoc]; /-> ⊢ ∑ x ∈ range nC, k x * (TC x * ((ip mu) v) v) + ∑ x ∈ range nC, ∑ i ∈ range nU, k x * (TH x i * pot v i) = ∑ x ∈ range nC, k x * (TC x * ((ip mu) v) v) + ∑ x ∈ range nU, ∑ x_1 ∈ range nC, k x_1 * (TH x_1 x * pot v x) -/ rw [sum_comm]
lemma potV (F : FL) (v : V) : ∑ t ∈ range nT, UC t * pot v t + ∑ j ∈ range nJ, jC j * pot v (jW j)
    + ∑ z ∈ range 23, ∑ h ∈ range (hN z), hC z h * pot v (hW z h) + 1 / 2 * ∑ c ∈ range nC, cLam c * (eeW (cK c) * ThP v c)
    + ∑ k ∈ range 6, Kw1 k * pot v (kD k) ≤ kap * ip mu v v + ∑ w ∈ range nW, wU w * pot v (gi (nM + w)) := by
  have a := (HI.rsum (n := nP) fun i _ => (hi_pot (v := v) (fun _ => rfl) i).cmul (CA i)).le ((hi_ip v v).cmul (QL 0)) fun x => by
    --> x : Space
    --> ⊢ ∑ i ∈ range nP, CA i * (Gm i x * (v x * mm x * (v x * mm x))) ≤ QL 0 * (v x * mm x * (v x * mm x))
    simp only [← mul_assoc (CA _), ← sum_mul]
    --> ⊢ (∑ i ∈ range nP, CA i * Gm i x) * (v x * mm x * (v x * mm x)) ≤ QL 0 * (v x * mm x * (v x * mm x))
    exact mul_le_mul_of_nonneg_right (pointwise F (q := 0) (by omega) x) (mul_self_nonneg _)
  --> a : ∑ i ∈ range nP, CA i * pot v i ≤ QL 0 * ((ip mu) v) v
  simp only [CA, QL, if_true, add_mul, sub_mul, sum_add_distrib, sum_sub_distrib] at a
  obtain ⟨s1, s2, -⟩ := F.sz
  --> s1 : nT ≤ nU;  s2 : nU ≤ nP
  rw [sum_lt (s1.trans s2), sum_lt s2, scat _ _ _ _ fun j hj => (F.j2 j (mem_range.1 hj)).1,
    scat2 _ _ _ _ _ fun z hz h hh => (F.s1 z (mem_range.1 hz) h (mem_range.1 hh)).1,
    scat _ _ _ _ fun c hc => (F.k1 c (mem_range.1 hc)).1.trans_le s2, scat _ _ _ _ fun w hw => F.w1 w (mem_range.1 hw)] at a
  --> a : ∑ i ∈ range nT, UC i * pot v i + ∑ l ∈ range nJ, jC l * pot v (jW l) + ∑ l ∈ range 23, ∑ k ∈ range (hN l), hC l k * pot v (hW l k) + ∑ i ∈ range nU, (∑ c ∈ range nC, cLam c * eeW (cK c) / 2 * TH c i) * pot v i + ∑ l ∈ range 6, Kw1 l * pot v (kD l) - ∑ l ∈ range nW, wU l * pot v (gi (nM + l)) ≤ kap * ((ip mu) v) v - (∑ c ∈ range nC, cLam c * eeW (cK c) / 2 * TC c) * ((ip mu) v) v
  have := sum_TH (fun c => cLam c * eeW (cK c) / 2) v
  --> this : ∑ c ∈ range nC, cLam c * eeW (cK c) / 2 * ThP v c = (∑ c ∈ range nC, cLam c * eeW (cK c) / 2 * TC c) * ((ip mu) v) v + ∑ i ∈ range nU, (∑ c ∈ range nC, cLam c * eeW (cK c) / 2 * TH c i) * pot v i
  rw [mul_sum (range nC), rsum (n := nC) (g := fun c => cLam c * eeW (cK c) / 2 * ThP v c) fun c _ => by ring]
  --> ⊢ … + ∑ i ∈ range nC, cLam i * eeW (cK i) / 2 * ThP v i + ∑ k ∈ range 6, Kw1 k * pot v (kD k) ≤ …
  linarith

lemma nice_comb (n : ℕ) (g : ℕ → ℕ) (c : ℕ → ℝ) : ∃ f', Nice (fun x => lf n c fun a => Gm (g a) x) f' ∧
    HI volume (kd f' f') (bf n n c c fun a b => kin (g a) (g b)) := by
  refine ⟨_, Nice.sum n fun a => (nice_ga (al_pos _) _).cmul (c a), ?_⟩
  --> ⊢ HI volume (kd (fun k x => ∑ i ∈ range n, c i * dga (al (cl (g i))) (pt (g i)) k x) fun k x => ∑ i ∈ range n, c i * dga (al (cl (g i))) (pt (g i)) k x) …
  refine (HI.rsum (n := n) fun a _ => HI.rsum (n := n) fun b _ => ((hi_kin (al_pos (cl (g a))) (al_pos (cl (g b))) (pt (g a)) (pt (g b))).cmul (c a)).mulc (c b)).cv (fun x => ?_) ?_
  --> x : Space
  --> ⊢ ∑ i ∈ range n, ∑ i_1 ∈ range n, c i * kd (dga (al (cl (g i))) (pt (g i))) (dga (al (cl (g i_1))) (pt (g i_1))) x * c i_1 = kd … (fun k x => …) x
  · simp only [kd, Fin.sum_univ_three, sum_mul_sum, ← sum_add_distrib]
    simp only [mul_sum]
    exact rsum fun _ _ => rsum fun _ _ => by ring
  --> ⊢ ∑ i ∈ range n, ∑ i_1 ∈ range n, c i * (ms (al (cl (g i)) + al (cl (g i_1))) * ga (al (cl (g i)) * al (cl (g i_1)) / (al (cl (g i)) + al (cl (g i_1)))) (pt (g i)) (pt (g i_1)) * (al (cl (g i)) * al (cl (g i_1)) / (al (cl (g i)) + al (cl (g i_1)))) * (3 - 2 * (al (cl (g i)) * al (cl (g i_1)) / (al (cl (g i)) + al (cl (g i_1)))) * r2 (pt (g i)) (pt (g i_1)))) * c i_1 = bf n n c c fun a b => kin (g a) (g b)
  · simp only [kin, ovl_eq]; /-> ⊢ … = bf n n c c fun a b => ms (al (cl (g a)) + al (cl (g b))) * ga (red (g a) (g b)) (pt (g a)) (pt (g b)) * red (g a) (g b) * (3 - 2 * red (g a) (g b) * dsq (g a) (g b)) -/ rfl

lemma gl_eq (k) (f : ℕ → ℝ) : ∑ a ∈ range (nM - k), gL k (k + a) * f (k + a) = ∑ a ∈ range nM, gLt k a * f a := by
  simp only [gLt, ite_mul, zero_mul]
  --> ⊢ ∑ a ∈ range (nM - k), gL k (k + a) * f (k + a) = ∑ a ∈ range nM, if k ≤ a then gL k a * f a else 0
  rw [← sum_filter, show (range nM).filter (k ≤ ·) = Ico k nM by ext a; simp [and_comm], sum_Ico_eq_sum_range]
lemma GV_eq (a k) : GV a k = ∑ b ∈ range nM, gLt k b * GO a b := gl_eq k _
def plw (k : ℕ) : V := cv nM (plD k) chi
theorem onebody (F : FL) {v : V} {f f'} (n : Nice f f') (e : ∀ x, v x * mm x = f x) :
    0 ≤ tau * (∫ x, kd f' f' x) - ∑ t ∈ range nT, UC t * pot v t + kap * ip mu v v + PhiR v + ∑ k ∈ range 6, PhiC k v
      + ∑ k ∈ range nPl, ip mu (plw k) v * ip mu (plw k) v := by
  obtain ⟨c, hc⟩ := exists_coef F v
  --> c : ℕ → ℝ;  hc : Coef c v
  obtain ⟨η, hf⟩ : ∃ η, v = cv nM c chi + η := ⟨v - cv nM c chi, by abel⟩
  obtain ⟨g', ng, kg⟩ := nice_comb nM gi c
  --> g' : Fin 3 → Space → ℝ;  ng : Nice (fun x => lf nM c fun a => Gm (gi a) x) g'
  --> kg : HI volume (kd g' g') (bf nM nM c c fun a b => kin (gi a) (gi b))
  have dp := F.dg
  --> dp : 0 < delG
  have ns := fun s => n.add (ng.cmul (s - 1))
  --> ns : ∀ (s : ℝ), Nice (fun x => f x + (s - 1) * lf nM c fun a => Gm (gi a) x) fun k x => f' k x + (s - 1) * g' k x
  have es : ∀ (s : ℝ) x, (η + s • cv nM c chi) x * mm x = f x + (s - 1) * lf nM c fun a => Gm (gi a) x := fun s x => by
    --> s : ℝ;  x : Space  ⊢ (η + s • cv nM c chi) x * mm x = f x + (s - 1) * lf nM c fun a => Gm (gi a) x
    simp only [← e, hf, ← chi_mm, lf_mulc]; simp [cv_apply]; /-> ⊢ (η x + s * lf nM c fun i => (chi i) x) * mm x = ((lf nM c fun i => (chi i) x) + η x) * mm x + (s - 1) * ((lf nM c fun i => (chi i) x) * mm x) -/ ring
  have T := (((n.kd n).hi.cmul tau)).eq (((((ns 0).kd (ns 0)).hi.cmul del3).add (((ns (tau / delG)).kd (ns (tau / delG))).hi.cmul delG)).add
    (kg.cmul (tau - tau * tau / delG))) fun x => by
      --> x : Space
      --> ⊢ tau * kd f' f' x = del3 * kd (fun k x => f' k x + (0 - 1) * g' k x) (fun k x => f' k x + (0 - 1) * g' k x) x + delG * kd (fun k x => f' k x + (tau / delG - 1) * g' k x) (fun k x => f' k x + (tau / delG - 1) * g' k x) x + (tau - tau * tau / delG) * kd g' g' x
      rw [show del3 = tau - delG by unfold delG; ring]; simp only [kd, Fin.sum_univ_three]; field_simp; /-> ⊢ tau * (f' 0 x ^ 2 + f' 1 x ^ 2 + f' 2 x ^ 2) * delG = delG * (tau - delG) * ((f' 0 x + (0 - 1) * g' 0 x) ^ 2 + (f' 1 x + (0 - 1) * g' 1 x) ^ 2 + (f' 2 x + (0 - 1) * g' 2 x) ^ 2) + ((f' 0 x * delG + (tau - delG) * g' 0 x) ^ 2 + (f' 1 x * delG + (tau - delG) * g' 1 x) ^ 2 + (f' 2 x * delG + (tau - delG) * g' 2 x) ^ 2) + tau * (delG - tau) * (g' 0 x ^ 2 + g' 1 x ^ 2 + g' 2 x ^ 2) -/ ring
  --> T : tau * ∫ (x : Space), kd f' f' x = ((del3 * ∫ (x : Space), kd (fun k x => f' k x + (0 - 1) * g' k x) (fun k x => f' k x + (0 - 1) * g' k x) x) + delG * ∫ (x : Space), kd (fun k x => f' k x + (tau / delG - 1) * g' k x) (fun k x => f' k x + (tau / delG - 1) * g' k x) x) + (tau - tau * tau / delG) * bf nM nM c c fun a b => kin (gi a) (gi b)
  have P := poincV F (ns 0) (es 0)
  --> P : ∑ w ∈ range nW, wU w * pot (η + 0 • cv nM c chi) (gi (nM + w)) ≤ ∑ w ∈ range nW, ((ip mu) (chi (nM + w))) (η + 0 • cv nM c chi) ^ 2 / DI w + del3 * ∫ (x : Space), kd (fun k x => f' k x + (0 - 1) * g' k x) (fun k x => f' k x + (0 - 1) * g' k x) x
  rw [show η + (0 : ℝ) • cv nM c chi = η by ext x; simp] at P
  --> P : ∑ w ∈ range nW, wU w * pot η (gi (nM + w)) ≤ ∑ w ∈ range nW, ((ip mu) (chi (nM + w))) η ^ 2 / DI w + …
  have eχ : ∀ b < nM, ip mu (chi b) η = lf nM c fun a => DL a b := fun b hb => by
    --> b : ℕ;  hb : b < nM  ⊢ ((ip mu) (chi b)) η = lf nM c fun a => DL a b
    have := hc b hb
    --> this : ((ip mu) (chi b)) v = lf nM c fun a => QQ a b
    simp only [hf, map_add, ip_cv', ip_chi, QQ, lf_add, SS_comm b] at this; /-> this : (lf nM c fun i => SS i b) + ((ip mu) (chi b)) η = (lf nM c fun i => SS i b) + lf nM c fun i => DL i b -/ linarith
  let l (w) := ip mu (chi (nM + w)) η / DI w + lf nM c fun a => FT a (nM + w)
  obtain ⟨u, hu⟩ : ∃ u : ℕ → ℝ, ∀ k, (lf nM c fun a => GV a k) = u k := ⟨_, fun _ => rfl⟩
  obtain ⟨y, hy⟩ : ∃ y : ℕ → ℝ, ∀ k, (lf nW l fun w => GY (nM + w) k) = y k := ⟨_, fun _ => rfl⟩
  let m (k) := u k - y k / delG
  have G := mul_le_mul_of_nonneg_left (greenV (ns (tau / delG)) (es _) (fun a => lf nM m fun k => gLt k a) fun w => l w / delG) dp.le
  have lm : ∀ f, lf nM (fun a => lf nM m fun k => gLt k a) f = lf nM m fun k => lf nM (gLt k) f := fun f => by
    --> n : Nice f✝ f';  e : ∀ (x : Space), v x * mm x = f✝ x
    --> ns : ∀ (s : ℝ), Nice (fun x => f✝ x + (s - 1) * lf nM c fun a => Gm (gi a) x) fun k x => f' k x + (s - 1) * g' k x
    --> es : ∀ (s : ℝ) (x : Space), (η + s • cv nM c chi) x * mm x = f✝ x + (s - 1) * lf nM c fun a => Gm (gi a) x
    --> f : ℕ → ℝ  ⊢ lf nM (fun a => lf nM m fun k => gLt k a) f = lf nM m fun k => lf nM (gLt k) f
    simp only [lf, sum_mul, mul_sum, mul_assoc]; /-> ⊢ ∑ x ∈ range nM, ∑ x_1 ∈ range nM, m x_1 * (gLt x_1 x * f x) = ∑ i ∈ range nM, ∑ i_1 ∈ range nM, m i * (gLt i i_1 * f i_1) -/ exact sum_comm
  have ld : ∀ f, lf nW (fun w => l w / delG) f = lf nW l f / delG := fun f => by simp only [lf, sum_div, div_mul_eq_mul_div]
  have gy : ∀ p k, lf nM (gLt k) (GG p) = GY p k := fun p k => (gl_eq k _).symm
  have gu : ∀ k, lf nM (gLt k) (fun a => ip mu (chi a) (η + (tau / delG) • cv nM c chi)) = u k := fun k => by
    --> k : ℕ  ⊢ (lf nM (gLt k) fun a => ((ip mu) (chi a)) (η + (tau / delG) • cv nM c chi)) = u k
    simp only [← hu, GV_eq, lf_sum, lf_cmul]
    --> ⊢ … = ∑ x ∈ range nM, gLt k x * lf nM c fun i => GO i x
    exact lf_congr fun b hb => by simp only [map_add, map_smul, eχ b hb, GO, lf_add, lf_cmul, ip_cv', ip_chi, SS_comm b, smul_eq_mul]
  simp only [bf_lf, lm, ld, gy, gu, lf_div] at G
  rw [lf_swap nW nM] at G
  simp only [hy, map_add, map_smul, smul_eq_mul, lf_add, lf_cmul, ip_cv', ip_chi] at G
  have gl : 0 ≤ bf nM nM m m _ := F.gl m
  --> gl : 0 ≤ bf nM nM m m fun r s => ↑(if r = s then 1 else 0) - ∑ a ∈ range (nM - r), gL r (r + a) * GY (r + a) s
  push_cast at gl
  --> gl : 0 ≤ bf nM nM m m fun r s => (if r = s then 1 else 0) - ∑ a ∈ range (nM - r), gL r (r + a) * GY (r + a) s
  simp only [fun r s => gl_eq r fun a => GY a s] at gl
  --> gl : 0 ≤ bf nM nM m m fun r s => (if r = s then 1 else 0) - ∑ a ∈ range nM, gLt r a * GY a s
  rw [bf_sub, bf_diag, show (bf nM nM m m fun r s => ∑ a ∈ range nM, gLt r a * GY a s) = lf nM m fun k => lf nM (gLt k) fun a => lf nM m (GY a) by
    rw [bf_lf]; exact lf_congr fun k _ => by simp only [lf_sum, lf_cmul]; rfl] at gl
  --> gl : 0 ≤ ∑ i ∈ range nM, m i * 1 * m i - lf nM m fun k => lf nM (gLt k) fun a => lf nM m (GY a)
  have gl := mul_nonneg dp.le gl
  --> gl : 0 ≤ delG * (∑ i ∈ range nM, m i * 1 * m i - lf nM m fun k => lf nM (gLt k) fun a => lf nM m (GY a))
  have id1 : ∑ k ∈ range nM, (delG * (2 * (m k * u k) - m k * 1 * m k) - 2 * (m k * y k)) = ∑ k ∈ range nM, (delG * (u k * u k) - 2 * (u k * y k) + y k * y k / delG) :=
    rsum fun k _ => by simp only [m]; field_simp; /-> k : ℕ;  x✝ : k < nM  ⊢ (delG * u k - y k) * (delG * 2 * u k - (delG * u k - y k) - 2 * y k) = delG * u k * (delG * u k - 2 * y k) + y k ^ 2 -/ ring
  have pD : ∀ w, 0 < DI w := fun w => div_pos (mass_eq _ ▸ ms_pos (al_pos _)) (pp_pos _)
  have id2 : ∑ w ∈ range nW, (2 * (l w * ip mu (chi (nM + w)) η) - 2 * ((lf nM c fun a => FT a (nM + w)) * ip mu (chi (nM + w)) η) - ip mu (chi (nM + w)) η ^ 2 / DI w)
      = ∑ w ∈ range nW, ((lf nM c fun a => FD a w) * (lf nM c fun a => FT a (nM + w)) - 2 * (l w * lf nM c fun a => FD a w) + l w * DI w * l w) :=
    rsum fun w _ => by have := pD w; simp only [l, FD, lf_cmul]; field_simp; ring
  simp only [sum_add_distrib, sum_sub_distrib, ← mul_sum, ← sum_div] at id1 id2
  --> id1 : delG * (2 * ∑ i ∈ range nM, m i * u i - ∑ x ∈ range nM, m x * 1 * m x) - 2 * ∑ i ∈ range nM, m i * y i = delG * ∑ i ∈ range nM, u i * u i - 2 * ∑ i ∈ range nM, u i * y i + (∑ i ∈ range nM, y i * y i) / delG
  --> id2 : 2 * ∑ i ∈ range nW, l i * ((ip mu) (chi (nM + i))) η - 2 * ∑ i ∈ range nW, (lf nM c fun a => FT a (nM + i)) * ((ip mu) (chi (nM + i))) η - ∑ x ∈ range nW, ((ip mu) (chi (nM + x))) η ^ 2 / DI x = ((∑ x ∈ range nW, (lf nM c fun a => FD a x) * lf nM c fun a => FT a (nM + x)) - 2 * ∑ i ∈ range nW, l i * lf nM c fun a => FD a i) + ∑ x ∈ range nW, l x * DI x * l x
  have ft : ∑ p ∈ range (nM + nW), (∑ i ∈ range (pN p), lf nM c (FC (pF p i))) * ip mu (chi p) η
      - (∑ z ∈ range 23, ip mu (uu z) v * ∑ p ∈ range (nM + nW), SF p z * ip mu (chi p) η) / 2
      = ∑ k ∈ range nD, (lf nM c fun a => FTD a k) * (lf nM c fun a => dD a k) + ∑ w ∈ range nW, (lf nM c fun a => FT a (nM + w)) * ip mu (chi (nM + w)) η := by
    trans ∑ p ∈ range (nM + nW), (lf nM c fun a => FT a p) * ip mu (chi p) η
    --> ⊢ … = ∑ p ∈ range (nM + nW), (lf nM c fun a => FT a p) * ((ip mu) (chi p)) η
    · simp only [mul_sum]
      --> ⊢ ∑ x ∈ range (nM + nW), (∑ i ∈ range (pN x), lf nM c (FC (pF x i))) * ((ip mu) (chi x)) η - (∑ x ∈ range 23, ∑ i ∈ range (nM + nW), ((ip mu) (uu x)) v * (SF i x * ((ip mu) (chi i)) η)) / 2 = ∑ x ∈ range (nM + nW), (lf nM c fun a => FT a x) * ((ip mu) (chi x)) η
      rw [sum_comm, sum_div, ← sum_sub_distrib]
      --> ⊢ ∑ x ∈ range (nM + nW), (… - (∑ x_1 ∈ range 23, ((ip mu) (uu x_1)) v * (SF x x_1 * ((ip mu) (chi x)) η)) / 2) = …
      refine rsum fun p _ => ?_
      --> p : ℕ;  x✝ : p < nM + nW
      --> ⊢ (∑ i ∈ range (pN p), lf nM c (FC (pF p i))) * ((ip mu) (chi p)) η - (∑ x ∈ range 23, ((ip mu) (uu x)) v * (SF p x * ((ip mu) (chi p)) η)) / 2 = (lf nM c fun a => FT a p) * ((ip mu) (chi p)) η
      simp only [FT, lf_sub, lf_div, lf_sum, lf_cmul, hc.uu, ← mul_assoc, ← sum_mul]
      --> ⊢ … - (∑ i ∈ range 23, ((ip mu) (uu i)) v * SF p i) * ((ip mu) (chi p)) η / 2 = ((∑ j ∈ range (pN p), lf nM c fun i => FC (pF p j) i) - (∑ x ∈ range 23, SF p x * ((ip mu) (uu x)) v) / 2) * ((ip mu) (chi p)) η
      simp only [mul_comm (SF _ _)]; /-> ⊢ … = (… - (∑ x ∈ range 23, ((ip mu) (uu x)) v * SF p x) / 2) * ((ip mu) (chi p)) η -/ ring
    --> ⊢ ∑ p ∈ range (nM + nW), (lf nM c fun a => FT a p) * ((ip mu) (chi p)) η = …
    · rw [sum_range_add, rsum fun p hp => by rw [eχ p hp]]
      --> ⊢ (∑ i ∈ range nM, (lf nM c fun a => FT a i) * lf nM c fun a => DL a i) + ∑ x ∈ range nW, (lf nM c fun a => FT a (nM + x)) * ((ip mu) (chi (nM + x))) η = …
      congr 1
      --> ⊢ … = ∑ k ∈ range nD, …
      simp only [FTD, DL, lf_sum, lf_mulc, mul_sum, sum_mul]
      --> ⊢ ∑ x ∈ range nM, ∑ i ∈ range nD, (lf nM c fun a => FT a x) * ((lf nM c fun i_1 => dD i_1 i) * dE x i) = ∑ x ∈ range nD, ∑ i ∈ range nM, (lf nM c fun i_1 => FT i_1 i) * dE i x * lf nM c fun a => dD a x
      rw [sum_comm]; /-> ⊢ ∑ y ∈ range nD, ∑ x ∈ range nM, (lf nM c fun a => FT a x) * ((lf nM c fun i => dD i y) * dE x y) = … -/ exact rsum fun _ _ => rsum fun _ _ => by ring
  have fin : 0 ≤ bf nM nM c c MM + bf nM nW c l MX + bf nW nW l l MW := by
    simpa only [bf, LinearMap.mul_apply', mul_left_comm _ (c _) (_ : ℝ), mul_left_comm _ (l _) (_ : ℝ), mul_assoc] using
      PSD.blk (LinearMap.mul ℝ ℝ) (fun v => mul_self_nonneg v) (fun v w => mul_comm v w) MM MX MW F.fin c l
  have mg : MG = MGf := funext₂ <| symtab (f := MGf) (fun _ _ => rfl) fun a b => by
    --> a b : ℕ  ⊢ MGf a b = MGf b a
    simp only [MGf, FD, mul_comm (GV a _), mul_comm (PQ a _), mul_right_comm _ (FT a _)]
  have hw : HW = HWf := funext₂ <| symtab (f := HWf) (fun _ _ => rfl) fun a b => by
    --> a b : ℕ  ⊢ HWf a b = HWf b a
    simp only [HWf, GG_comm (nM + a), mul_comm (GY (nM + a) _)]
  have pq : ∀ k, (lf nM c fun a => PQ a k) = ip mu (plw k) v := fun k => hc.cv _
  unfold MM MX MW at fin
  simp only [mg, hw, MGf, HWf, bf_add, bf_sub, bf_cmul, bf_div, bf_sum, bf_mul, bf_mul', bf_diag, hu, hy, pq, hc.uu] at fin
  rw [U1_eq F] at fin
  simp only [UM, add_mul, sum_add_distrib, bf_tr nM nW, bf_lf nW] at fin
  rw [sum_lt F.sz.1, scat _ _ _ _ fun c hc => (F.k1 c (mem_range.1 hc)).1] at fin
  have nv : ip mu v v = bf nM nM c c SS + 2 * bf nM nM c c DL + ip mu η η := by
    have : ip mu (cv nM c chi) η = bf nM nM c c DL := by rw [ip_cv, lf_congr eχ, bf_tr, bf_lf]
    simp only [hf, map_add, LinearMap.add_apply, ip_comm mu η (cv _ _ _), this, ip_cv2, ip_chi]; /-> ⊢ (bf nM nM c c fun i j => SS i j) + bf nM nM c c DL + (bf nM nM c c DL + ((ip mu) η) η) = … -/ ring
  have pv : ∑ t ∈ range nT, UC t * pot v t = ∑ t ∈ range nT, UC t * pot (cv nM c chi) t
      + 2 * ∑ t ∈ range nT, UC t * ip mu (bG (GN t) * cv nM c chi) η + ∑ t ∈ range nT, UC t * pot η t := by
    simp only [mul_sum, ← sum_add_distrib]
    --> ⊢ ∑ t ∈ range nT, UC t * pot v t = ∑ x ∈ range nT, (UC x * pot (cv nM c chi) x + 2 * (UC x * ((ip mu) (bG (GN x) * cv nM c chi)) η) + UC x * pot η x)
    refine rsum fun t _ => ?_
    --> t : ℕ;  x✝ : t < nT
    --> ⊢ UC t * pot v t = UC t * pot (cv nM c chi) t + 2 * (UC t * ((ip mu) (bG (GN t) * cv nM c chi)) η) + UC t * pot η t
    simp only [pot_ip, hf, mul_add, map_add, LinearMap.add_apply, ip_mul _ η (cv _ _ _), ip_comm mu η]; /-> ⊢ UC t * ((ip mu) (bG (GN t) * cv nM c chi)) (cv nM c chi) + UC t * … + (UC t * ((ip mu) (bG (GN t) * cv nM c chi)) η + UC t * ((ip mu) (bG (GN t) * η)) η) = UC t * ((ip mu) (bG (GN t) * cv nM c chi)) (cv nM c chi) + 2 * (UC t * ((ip mu) (bG (GN t) * cv nM c chi)) η) + UC t * ((ip mu) (bG (GN t) * η)) η -/ ring
  have r1 := phiR_ge F hc hf
  --> r1 : bf nM nM c c MR - ∑ z ∈ range 23, (∑ h ∈ range (hN z), hC z h * pot η (hW z h) + SR z / 4 * (((ip mu) (uu z)) v * ((ip mu) (uu z)) v) - ((ip mu) (uu z)) v * ∑ p ∈ range (nM + nW), SF p z * ((ip mu) (chi p)) η) - 1 / 2 * ∑ c ∈ range nC, cLam c * (eeW (cK c) * ThP η c) ≤ PhiR v
  rw [sum_sub_distrib, sum_add_distrib] at r1
  --> r1 : bf nM nM c c MR - (∑ x ∈ range 23, ∑ h ∈ range (hN x), hC x h * pot η (hW x h) + ∑ x ∈ range 23, SR x / 4 * (((ip mu) (uu x)) v * ((ip mu) (uu x)) v) - ∑ x ∈ range 23, ((ip mu) (uu x)) v * ∑ p ∈ range (nM + nW), SF p x * ((ip mu) (chi p)) η) - … ≤ PhiR v
  have cn : ∀ a b c d e : ℝ, delG * (2 * (a + b / delG) - (c + 2 * (d / delG) + e / delG / delG)) = delG * (2 * a - c) + 2 * b - 2 * d - e / delG :=
    fun _ _ _ _ _ => by field_simp; /-> x✝⁴ x✝³ x✝² x✝¹ x✝ : ℝ  ⊢ delG * 2 * (delG * x✝⁴ + x✝³) - (delG * (delG * x✝² + 2 * x✝¹) + x✝) = delG * (delG * (2 * x✝⁴ - x✝²) + 2 * x✝³ - 2 * x✝¹) - x✝ -/ ring
  rw [cn] at G
  rw [nv, pv]
  --> ⊢ 0 ≤ (tau * ∫ (x : Space), kd f' f' x) - (∑ t ∈ range nT, UC t * pot (cv nM c chi) t + 2 * ∑ t ∈ range nT, UC t * ((ip mu) (bG (GN t) * cv nM c chi)) η + ∑ t ∈ range nT, UC t * pot η t) + kap * (bf nM nM c c SS + 2 * bf nM nM c c DL + ((ip mu) η) η) + PhiR v + ∑ k ∈ range 6, PhiC k v + …
  simp only [lf.eq_1 nM m, lf.eq_1 nW l] at G gl fin
  --> gl : 0 ≤ delG * (∑ i ∈ range nM, m i * 1 * m i - ∑ i ∈ range nM, m i * lf nM (gLt i) fun a => ∑ i ∈ range nM, m i * GY a i)
  linear_combination fin + G + gl + P + potV F η + r1 + phiC_ge F hc hf + ujobs F c η - T + 2 * ft - id1 - id2

def Vn (y : Space) : ℝ := ∑ i ∈ range 16, chg i / ‖y - pt3 (nuc i)‖
lemma Dec.coul {g} (d : Dec g) (z : Space) : Integrable fun x => g x / ‖x - z‖ := by
  obtain ⟨c, e, he, C, b⟩ := d
  --> c : Continuous g;  e : ℝ;  he : e > 0;  C : ℝ;  b : ∀ (x : Space), |g x| ≤ C * ga e 0 x
  refine ((hi_nuc he 0 z).1.const_mul C).mono' (Measurable.aestronglyMeasurable (by fun_prop)) (ae_of_all _ fun x => ?_)
  --> x : Space  ⊢ ‖g x / ‖x - z‖‖ ≤ C * (ga e 0 x / ‖x - z‖)
  rw [norm_div, norm_norm, ← mul_div_assoc]; /-> ⊢ ‖g x‖ / ‖x - z‖ ≤ C * ga e 0 x / ‖x - z‖ -/ exact div_le_div_of_nonneg_right (b x) (norm_nonneg _)
lemma nuc_le (F : FL) {v : V} {f f'} (n : Nice f f') (e : ∀ x, v x * mm x = f x) {i} (hi : i < 16) :
    ∫ x, f x * f x / ‖x - pt3 (nuc i)‖ ≤ ∑ k ∈ range (enN i), enW i k * pot v (enI i k) + enE i * (8 * ∫ x, kd f' f' x) + enC i * ip mu v v := by
  set z := pt3 (nuc i)
  --> ⊢ ∫ (x : Space), f x * f x / ‖x - z‖ ≤ …
  have ne : ∀ᵐ x : Space, 0 < ‖x - z‖ := (Measure.ae_ne volume z).mono fun x h => norm_pos_iff.2 (sub_ne_zero.2 h)
  refine le_of_tendsto' (tendsto_integral_of_dominated_convergence (F := fun (m : ℕ) x => f x * f x / √(r2 x z + 1 / (m + 1))) _
    (fun m => Measurable.aestronglyMeasurable (by have := n.d.1; unfold r2; fun_prop)) ((n.d.mul n.d).coul z) (fun m => ne.mono fun x h => ?_) (ne.mono fun x h => ?_)) fun m => ?_
  --> m : ℕ;  x : Space;  h : 0 < ‖x - z‖  ⊢ ‖f x * f x / √(r2 x z + 1 / (↑m + 1))‖ ≤ f x * f x / ‖x - z‖
  · rw [Real.norm_of_nonneg (div_nonneg (mul_self_nonneg _) (Real.sqrt_nonneg _))]
    --> ⊢ f x * f x / √(r2 x z + 1 / (↑m + 1)) ≤ f x * f x / ‖x - z‖
    exact div_le_div_of_nonneg_left (mul_self_nonneg _) h (by rw [← sqrt_r2]; /-> ⊢ √(r2 x z) ≤ √(r2 x z + 1 / (↑m + 1)) -/ exact Real.sqrt_le_sqrt (le_add_of_nonneg_right (by positivity)))
  --> x : Space;  h : 0 < ‖x - z‖
  --> ⊢ Tendsto (fun n => f x * f x / √(r2 x z + 1 / (↑n + 1))) atTop (𝓝 (f x * f x / ‖x - z‖))
  · refine tendsto_const_nhds.div ?_ h.ne'
    --> ⊢ Tendsto (fun n => √(r2 x z + 1 / (↑n + 1))) atTop (𝓝 ‖x - z‖)
    simpa only [add_zero, sqrt_r2] using (tendsto_one_div_add_atTop_nhds_zero_nat.const_add (r2 x z)).sqrt
  --> m : ℕ  ⊢ ∫ (a : Space), f a * f a / √(r2 a z + 1 / (↑m + 1)) ≤ …
  have p : (0 : ℝ) < 1 / (m + 1) := by positivity
  generalize (1 : ℝ) / (m + 1) = d at *
  --> d : ℝ;  p : 0 < d  ⊢ ∫ (a : Space), f a * f a / √(r2 a z + d) ≤ …
  obtain ⟨h1, h2⟩ := n.hardy z p
  --> h1 : Dec fun x => (r2 x z + d)⁻¹ * (f x * f x)
  --> h2 : ∫ (x : Space), (r2 x z + d)⁻¹ * (f x * f x) ≤ 8 * ∫ (x : Space), kd f' f' x
  have I := ((HI.rsum (n := enN i) fun k _ => (hi_pot e (enI i k)).cmul (enW i k)).add (h1.hi.cmul (enE i))).add ((hi_ip v v).cmul (enC i))
  --> I : HI volume (fun x => ∑ i_1 ∈ range (enN i), enW i i_1 * (Gm (enI i i_1) x * (f x * f x)) + enE i * ((r2 x z + d)⁻¹ * (f x * f x)) + enC i * (v x * mm x * (v x * mm x))) ((∑ i_1 ∈ range (enN i), enW i i_1 * pot v (enI i i_1) + enE i * ∫ (x : Space), (r2 x z + d)⁻¹ * (f x * f x)) + enC i * ((ip mu) v) v)
  refine le_trans (le_of_le_of_eq (integral_mono_of_nonneg (ae_of_all _ fun x => div_nonneg (mul_self_nonneg _) (Real.sqrt_nonneg _)) I.1
    (ae_of_all _ fun x => ?_)) I.2) (by have : 0 < enE i := pp_pos _; /-> ⊢ (∑ i_1 ∈ range (enN i), enW i i_1 * pot v (enI i i_1) + enE i * ∫ (x : Space), (r2 x z + d)⁻¹ * (f x * f x)) + enC i * ((ip mu) v) v ≤ … -/ nlinarith)
  --> x : Space
  --> ⊢ (fun a => f a * f a / √(r2 a z + d)) x ≤ (fun x => ∑ i_1 ∈ range (enN i), enW i i_1 * (Gm (enI i i_1) x * (f x * f x)) + enE i * ((r2 x z + d)⁻¹ * (f x * f x)) + enC i * (v x * mm x * (v x * mm x))) x
  have q : 0 < r2 x z + d := by linarith [r2_nn x z]
  have b := en_bound F hi (Real.sqrt_pos.2 q)
  --> b : 1 / √(r2 x z + d) ≤ ∑ k ∈ range (enN i), enW i k * Real.exp (-al (cl (enI i k)) * √(r2 x z + d) ^ 2) + enE i / √(r2 x z + d) ^ 2 + enC i
  rw [Real.sq_sqrt q.le] at b
  --> b : 1 / √(r2 x z + d) ≤ ∑ k ∈ range (enN i), enW i k * Real.exp (-al (cl (enI i k)) * (r2 x z + d)) + enE i / (r2 x z + d) + enC i
  have s : ∑ k ∈ range (enN i), enW i k * Real.exp (-al (cl (enI i k)) * (r2 x z + d)) ≤ ∑ k ∈ range (enN i), enW i k * Gm (enI i k) x :=
    rle fun k hk => mul_le_mul_of_nonneg_left (Real.exp_le_exp.2 (by
      --> k : ℕ;  hk : k < enN i
      --> ⊢ -al (cl (enI i k)) * (r2 x z + d) ≤ -al (cl (enI i k)) * r2 x (pt (enI i k))
      rw [pt_site ((F.en1 i hi).2.2 k hk).1 hi]; nlinarith [al_pos (cl (enI i k))])) (pp_pos _).le
  have := mul_le_mul_of_nonneg_right (b.trans (add_le_add (add_le_add s le_rfl) le_rfl)) (mul_self_nonneg (f x))
  --> this : 1 / √(r2 x z + d) * (f x * f x) ≤ (∑ k ∈ range (enN i), enW i k * Gm (enI i k) x + enE i / (r2 x z + d) + enC i) * (f x * f x)
  simp only [e, ← mul_assoc (enW _ _) (Gm _ _), ← sum_mul]
  --> ⊢ f x * f x / √(r2 x z + d) ≤ (∑ i_1 ∈ range (enN i), enW i i_1 * Gm (enI i i_1) x) * (f x * f x) + … + enC i * (f x * f x)
  linear_combination this

def hartV : V := cv nB hart fun b => bG (GN (aI b))
def selfV : V := ∑ c ∈ range nC, (eeW (cK c) / 2) • (TC c • 1 + ∑ i ∈ range nU, TH c i • bG (GN i))
def shiftE : ℝ := kap + ∑ c ∈ range nC, eeW (cK c) / 2 * TC c + ∑ i ∈ range 16, chg i * enC i
theorem onebody2 (F : FL) {v : V} {f f'} (n : Nice f f') (e : ∀ x, v x * mm x = f x) :
    0 ≤ (∫ x, kd f' f' x - Vn x * (f x * f x)) + (av mu ((hartV - selfV + shiftE • 1) * (v * v)) + (PhiR v + ∑ k ∈ range 6, PhiC k v)
      + ∑ k ∈ range nPl, ip mu (plw k) v * ip mu (plw k) v) := by
  rw [(((n.kd n).hi.sub (HI.rsum (n := 16) fun i _ => HI.cmul ⟨(n.d.mul n.d).coul (pt3 (nuc i)), rfl⟩ (chg i))).cv
    (g := fun x => kd f' f' x - Vn x * (f x * f x)) (fun x => by rw [Vn, sum_mul]; congr 1; exact rsum fun _ _ => by ring) rfl).2]
  --> ⊢ 0 ≤ ((∫ (x : Space), kd f' f' x) - ∑ i ∈ range 16, chg i * ∫ (x : Space), f x * f x / ‖x - pt3 (nuc i)‖) + …
  have a := rle fun i hi => mul_le_mul_of_nonneg_left (nuc_le F n e hi) (show 0 ≤ chg i from Nat.cast_nonneg _)
  --> a : ∑ i ∈ range 16, chg i * ∫ (x : Space), f x * f x / ‖x - pt3 (nuc i)‖ ≤ ∑ i ∈ range 16, chg i * (∑ k ∈ range (enN i), enW i k * pot v (enI i k) + enE i * (8 * ∫ (x : Space), kd f' f' x) + enC i * ((ip mu) v) v)
  simp only [mul_add, sum_add_distrib, mul_sum, ← mul_assoc (chg _), ← sum_mul] at a
  --> a : … ≤ ∑ x ∈ range 16, ∑ x_1 ∈ range (enN x), chg x * enW x x_1 * pot v (enI x x_1) + (∑ i ∈ range 16, chg i * enE i) * (8 * ∫ (x : Space), kd f' f' x) + (∑ i ∈ range 16, chg i * enC i) * ((ip mu) v) v
  obtain ⟨s1, s2, s3⟩ := F.sz
  --> s1 : nT ≤ nU;  s2 : nU ≤ nP;  s3 : nP ≤ nG
  have b : ∑ i ∈ range nG, UC i * pot v i ≤ ∑ t ∈ range nT, UC t * pot v t := by
    rw [show nG = nT + (nG - nT) by omega, sum_range_add]
    --> ⊢ ∑ x ∈ range nT, UC x * pot v x + ∑ x ∈ range (nG - nT), UC (nT + x) * pot v (nT + x) ≤ ∑ t ∈ range nT, UC t * pot v t
    exact add_le_of_nonpos_right (sum_nonpos fun i hi => mul_nonpos_of_nonpos_of_nonneg (F.uc i (mem_range.1 hi)) (pot_half _ _ ▸ ip_nn _ _))
  conv_lhs at b => simp only [UC, add_mul, sub_mul, sum_add_distrib, sum_sub_distrib]
  --> b : ∑ x ∈ range nG, (∑ j ∈ range 16, ∑ k ∈ range (enN j), if enI j k = x then chg j * enW j k else 0) * pot v x + ∑ x ∈ range nG, (if x < nU then ∑ c ∈ range nC, eeW (cK c) / 2 * TH c x else 0) * pot v x - ∑ x ∈ range nG, (∑ b ∈ range nB, if aI b = x then hart b else 0) * pot v x ≤ ∑ t ∈ range nT, UC t * pot v t
  rw [sum_lt (s2.trans s3), scat2 _ _ _ _ _ fun i hi k hk => ((F.en1 i (mem_range.1 hi)).2.2 k (mem_range.1 hk)).2,
    scat _ _ _ _ fun b hb => (F.c2 b (mem_range.1 hb)).2.1] at b
  --> b : ∑ l ∈ range 16, ∑ k ∈ range (enN l), chg l * enW l k * pot v (enI l k) + ∑ i ∈ range nU, (∑ c ∈ range nC, eeW (cK c) / 2 * TH c i) * pot v i - ∑ l ∈ range nB, hart l * pot v (aI l) ≤ ∑ t ∈ range nT, UC t * pot v t
  have c : av mu ((hartV - selfV + shiftE • 1) * (v * v)) = ∑ b ∈ range nB, hart b * pot v (aI b) - ∑ c ∈ range nC, eeW (cK c) / 2 * ThP v c + shiftE * ip mu v v := by
    simp only [hartV, selfV, cv, sub_mul, map_sub, map_smul, map_sum, map_add, sum_mul, bsmul_mul, add_mul, one_mul, smul_eq_mul, ip_def, ThP, pot]
  rw [c, sum_TH, shiftE]
  --> ⊢ 0 ≤ … + (∑ b ∈ range nB, hart b * pot v (aI b) - ((∑ c ∈ range nC, eeW (cK c) / 2 * TC c) * ((ip mu) v) v + ∑ i ∈ range nU, (∑ c ∈ range nC, eeW (cK c) / 2 * TH c i) * pot v i) + (kap + ∑ c ∈ range nC, eeW (cK c) / 2 * TC c + ∑ i ∈ range 16, chg i * enC i) * ((ip mu) v) v + (PhiR v + ∑ k ∈ range 6, PhiC k v) + …)
  have o := onebody F n e
  --> o : 0 ≤ (tau * ∫ (x : Space), kd f' f' x) - ∑ t ∈ range nT, UC t * pot v t + kap * ((ip mu) v) v + PhiR v + ∑ k ∈ range 6, PhiC k v + ∑ k ∈ range nPl, ((ip mu) (plw k)) v * ((ip mu) (plw k)) v
  rw [tau] at o
  --> o : 0 ≤ ((1 - 8 * ∑ i ∈ range 16, chg i * enE i) * ∫ (x : Space), kd f' f' x) - ∑ t ∈ range nT, UC t * pot v t + kap * ((ip mu) v) v + PhiR v + ∑ k ∈ range 6, PhiC k v + …
  linarith

end QC
end
end

section
open MeasureTheory Finset Numerics Filter Topology Function
open scoped BoundedContinuousFunction
noncomputable section
namespace QC

lemma nuclei_eq : nuclei = (List.range 16).map fun i => (chg i, pt3 (nuc i)) := by
  simp [nuclei, List.range, List.range.loop, chg, nuc, pt3]
lemma enn_eq : nuclearRepulsion nuclei = Enn := by
  have a : ∀ (l : List (ℝ × Space)) m, nuclearRepulsion (l ++ [m]) = nuclearRepulsion l + (l.map fun n => m.1 * n.1 / ‖n.2 - m.2‖).sum := fun l m => by
    --> l : List (ℝ × Space);  m : ℝ × Space
    --> ⊢ nuclearRepulsion (l ++ [m]) = nuclearRepulsion l + (List.map (fun n => m.1 * n.1 / ‖n.2 - m.2‖) l).sum
    induction l with
    --> ⊢ nuclearRepulsion ([] ++ [m]) = nuclearRepulsion [] + (List.map (fun n => m.1 * n.1 / ‖n.2 - m.2‖) []).sum
    | nil => simp [nuclearRepulsion]
    --> n : ℝ × Space
    --> ih : nuclearRepulsion (l ++ [m]) = nuclearRepulsion l + (List.map (fun n => m.1 * n.1 / ‖n.2 - m.2‖) l).sum
    --> ⊢ nuclearRepulsion (n :: l ++ [m]) = nuclearRepulsion (n :: l) + (List.map (fun n => m.1 * n.1 / ‖n.2 - m.2‖) (n :: l)).sum
    | cons n l ih => simp [nuclearRepulsion, ih]; /-> ⊢ (List.map (fun m => n.1 * m.1 / ‖n.2 - m.2‖) l).sum + n.1 * m.1 / ‖n.2 - m.2‖ + (nuclearRepulsion l + (List.map (fun n => m.1 * n.1 / ‖n.2 - m.2‖) l).sum) = (List.map (fun m => n.1 * m.1 / ‖n.2 - m.2‖) l).sum + nuclearRepulsion l + (m.1 * n.1 / ‖n.2 - m.2‖ + (List.map (fun n => m.1 * n.1 / ‖n.2 - m.2‖) l).sum) -/ ring
  have b : ∀ n, nuclearRepulsion ((List.range n).map fun i => (chg i, pt3 (nuc i)))
      = ∑ i ∈ range n, ∑ j ∈ range i, chg i * chg j / √(r2 (pt3 (nuc j)) (pt3 (nuc i))) := fun n => by
    --> n : ℕ
    --> ⊢ nuclearRepulsion (List.map (fun i => (chg i, pt3 (nuc i))) (List.range n)) = ∑ i ∈ range n, ∑ j ∈ range i, chg i * chg j / √(r2 (pt3 (nuc j)) (pt3 (nuc i)))
    induction n with
    --> ⊢ nuclearRepulsion (List.map (fun i => (chg i, pt3 (nuc i))) (List.range 0)) = ∑ i ∈ range 0, …
    | zero => rfl
    --> ih : nuclearRepulsion (List.map (fun i => (chg i, pt3 (nuc i))) (List.range n)) = ∑ i ∈ range n, ∑ j ∈ range i, chg i * chg j / √(r2 (pt3 (nuc j)) (pt3 (nuc i)))
    --> ⊢ nuclearRepulsion (List.map (fun i => (chg i, pt3 (nuc i))) (List.range (n + 1))) = ∑ i ∈ range (n + 1), …
    | succ n ih => rw [List.range_succ, List.map_append, List.map_singleton, a, ih, sum_range_succ, List.map_map]; simp only [sqrt_r2]; /-> ⊢ ∑ x ∈ range n, ∑ x_1 ∈ range x, chg x * chg x_1 / ‖pt3 (nuc x_1) - pt3 (nuc x)‖ + (List.map ((fun n_1 => chg n * n_1.1 / ‖n_1.2 - pt3 (nuc n)‖) ∘ fun i => (chg i, pt3 (nuc i))) (List.range n)).sum = ∑ x ∈ range n, ∑ x_1 ∈ range x, chg x * chg x_1 / ‖pt3 (nuc x_1) - pt3 (nuc x)‖ + ∑ x ∈ range n, chg n * chg x / ‖pt3 (nuc x) - pt3 (nuc n)‖ -/ rfl
  rw [nuclei_eq, b]; /-> ⊢ ∑ i ∈ range 16, ∑ j ∈ range i, chg i * chg j / √(r2 (pt3 (nuc j)) (pt3 (nuc i))) = Enn -/ rfl
lemma coulomb_eq {N} (x : Fin N → Space) : coulomb nuclei x = 1 / 2 * ∑ j, ∑ k, 1 / ‖x j - x k‖ - ∑ j, Vn (x j) := by
  rw [coulomb, sum_sub_distrib]
  --> ⊢ ∑ x_1, ∑ j < x_1, 1 / ‖x x_1 - x j‖ - ∑ x_1, (List.map (fun n => n.1 / ‖x x_1 - n.2‖) nuclei).sum = …
  congr 1
  --> ⊢ ∑ x_1, ∑ j < x_1, 1 / ‖x x_1 - x j‖ = 1 / 2 * ∑ j, ∑ k, 1 / ‖x j - x k‖
  · have e : ∀ j k, 1 / ‖x j - x k‖ = (if k < j then 1 / ‖x j - x k‖ else 0) + if j < k then 1 / ‖x k - x j‖ else 0 := fun j k => by
      --> j k : Fin N
      --> ⊢ 1 / ‖x j - x k‖ = (if k < j then 1 / ‖x j - x k‖ else 0) + if j < k then 1 / ‖x k - x j‖ else 0
      rcases lt_trichotomy j k with h | rfl | h
      --> h : j < k
      · simp [h, h.not_gt, norm_sub_rev]
      --> ⊢ 1 / ‖x j - x j‖ = (if j < j then 1 / ‖x j - x j‖ else 0) + if j < j then 1 / ‖x j - x j‖ else 0
      · simp
      --> h : k < j
      · simp [h, h.not_gt]
    rw [sum_congr rfl fun j _ => sum_congr (s₁ := univ) rfl fun k _ => e j k]
    --> ⊢ ∑ x_1, ∑ j < x_1, 1 / ‖x x_1 - x j‖ = 1 / 2 * ∑ j, ∑ k, ((if k < j then 1 / ‖x j - x k‖ else 0) + if j < k then 1 / ‖x k - x j‖ else 0)
    simp only [sum_add_distrib]
    --> ⊢ ∑ x_1, ∑ j < x_1, 1 / ‖x x_1 - x j‖ = 1 / 2 * ((∑ x_1, ∑ x_2, if x_2 < x_1 then 1 / ‖x x_1 - x x_2‖ else 0) + ∑ x_1, ∑ x_2, if x_1 < x_2 then 1 / ‖x x_2 - x x_1‖ else 0)
    rw [sum_comm (f := fun j k => if j < k then 1 / ‖x k - x j‖ else 0)]
    --> ⊢ ∑ x_1, ∑ j < x_1, 1 / ‖x x_1 - x j‖ = 1 / 2 * (… + ∑ y, ∑ x_1, if x_1 < y then 1 / ‖x y - x x_1‖ else 0)
    simp only [← sum_filter, filter_gt_eq_Iio]; /-> ⊢ ∑ x_1, ∑ j < x_1, 1 / ‖x x_1 - x j‖ = 1 / 2 * (∑ x_1, ∑ j < x_1, 1 / ‖x x_1 - x j‖ + ∑ x_1, ∑ j < x_1, 1 / ‖x x_1 - x j‖) -/ ring
  --> ⊢ ∑ x_1, (List.map (fun n => n.1 / ‖x x_1 - n.2‖) nuclei).sum = ∑ j, Vn (x j)
  · refine sum_congr rfl fun j _ => ?_
    --> j : Fin N;  x✝ : j ∈ univ  ⊢ (List.map (fun n => n.1 / ‖x j - n.2‖) nuclei).sum = Vn (x j)
    rw [nuclei_eq, List.map_map]; /-> ⊢ (List.map ((fun n => n.1 / ‖x j - n.2‖) ∘ fun i => (chg i, pt3 (nuc i))) (List.range 16)).sum = Vn (x j) -/ rfl

section
variable {N : ℕ}
def MM0 (x : Fin N → Space) : ℝ := ∏ j, mm (x j)
lemma MM0_pos (x : Fin N → Space) : 0 < MM0 x := prod_pos fun _ _ => mm_pos _
lemma nu_hi (f : (Fin N → Space) → ℝ) (r) : HI (nu mu N) f r ↔ HI volume (fun x => MM0 x * MM0 x * f x) r := by
  simp only [nu, mu, wm_pi volume (fun _ => mul_self_nonneg _) mm_hi]
  --> ⊢ HI (wm (Measure.pi fun x => volume) fun x => ∏ j, mm (x j) * mm (x j)) f r ↔ …
  rw [wm_hi _ (by fun_prop) fun x => prod_nonneg fun _ _ => mul_self_nonneg _]
  --> ⊢ HI (Measure.pi fun x => volume) (fun x => (∏ i, mm (x i) * mm (x i)) * f x) r ↔ …
  simp only [prod_mul_distrib]; /-> ⊢ HI (Measure.pi fun x => volume) (fun x => ((∏ x_1, mm (x x_1)) * ∏ x_1, mm (x x_1)) * f x) r ↔ … -/ rfl
lemma mm_sq (x) : mm x * mm x = (√(ms (em + em)))⁻¹ ^ 2 * ga (em + em) 0 x := by
  rw [mm, mul_mul_mul_comm, ga, ga, ← Real.exp_add]; /-> ⊢ (√(ms (em + em)))⁻¹ * (√(ms (em + em)))⁻¹ * Real.exp (-em * r2 x 0 + -em * r2 x 0) = (√(ms (em + em)))⁻¹ ^ 2 * Real.exp (-(em + em) * r2 x 0) -/ ring_nf
lemma int_ee : Integrable (fun p : Space × Space => 1 / ‖p.1 - p.2‖) (mu.prod mu) :=
  ((mu2_hi _ _).2 (((hi_eri (add_pos em_pos em_pos) (add_pos em_pos em_pos) 0 0).cmul ((√(ms (em + em)))⁻¹ ^ 4)).cv
    (fun x => by simp only [mm_sq]; ring) rfl)).1
lemma int_Vn : Integrable Vn mu := integrable_finsetSum _ fun i _ =>
  ((mu_hi _ _).2 (((hi_nuc (add_pos em_pos em_pos) 0 (pt3 (nuc i))).cmul ((√(ms (em + em)))⁻¹ ^ 2 * chg i)).cv
    (fun x => by simp only [mm_sq]; ring) rfl)).1
lemma int_bcf {f : (Fin N → Space) → ℝ} (h : Integrable f (nu mu N)) (B : (Fin N → Space) →ᵇ ℝ) : Integrable (fun x => f x * B x) (nu mu N) :=
  h.mul_bdd (B.integrable _).1 (ae_of_all _ B.norm_coe_le_norm)
lemma int_jk (j k : Fin N) : Integrable (fun x : Fin N → Space => 1 / ‖x j - x k‖) (nu mu N) := by
  by_cases h : j = k
  --> h : j = k
  · simp [h]
  --> h : ¬j = k
  · exact (mp_pair mu h).integrable_comp_of_integrable int_ee

def kinj (ψ : (Fin N → Space) → ℝ) (j : Fin N) (x : Fin N → Space) : ℝ :=
  ∑ k, fderiv ℝ ψ x (Pi.single j (EuclideanSpace.single k 1)) ^ 2 / (2 * 1)
lemma kinj_nn (ψ : (Fin N → Space) → ℝ) (j x) : 0 ≤ kinj ψ j x := by unfold kinj; /-> ⊢ 0 ≤ ∑ k, (fderiv ℝ ψ x) (Pi.single j (EuclideanSpace.single k 1)) ^ 2 / (2 * 1) -/ positivity
lemma kinj_cont {ψ : (Fin N → Space) → ℝ} (c : ContDiff ℝ 1 ψ) (j) : Continuous (kinj ψ j) := by
  have := c.continuous_fderiv one_ne_zero; unfold kinj; /-> this : Continuous (fderiv ℝ ψ)  ⊢ Continuous fun x => ∑ k, (fderiv ℝ ψ x) (Pi.single j (EuclideanSpace.single k 1)) ^ 2 / (2 * 1) -/ fun_prop
lemma slice_kin {ψ : (Fin N → Space) → ℝ} (c : ContDiff ℝ 1 ψ) {Ψ : (Fin N → Space) →ᵇ ℝ} (e : ∀ x, ψ x = Ψ x * MM0 x) (j x) :
    ∃ C, (fun y => slice j Ψ x y * mm y) = (fun y => C * ψ (update x j y)) ∧ ∀ y, kd (pd fun y => slice j Ψ x y * mm y) (pd fun y => slice j Ψ x y * mm y) y
      = mm y * mm y * (kinj ψ j (update x j y) / (MM0 (update x j y) * MM0 (update x j y))) := by
  obtain ⟨C, p, m⟩ : ∃ C, 0 < C ∧ ∀ y, MM0 (update x j y) = C * mm y := ⟨∏ i ∈ univ.erase j, mm (x i), prod_pos fun _ _ => mm_pos _, fun y => by
    --> y : Space  ⊢ MM0 (update x j y) = (∏ i ∈ univ.erase j, mm (x i)) * mm y
    rw [MM0, ← prod_erase_mul _ _ (mem_univ j), update_self]
    --> ⊢ (∏ x_1 ∈ univ.erase j, mm (update x j y x_1)) * mm y = (∏ i ∈ univ.erase j, mm (x i)) * mm y
    congr 1; /-> ⊢ ∏ x_1 ∈ univ.erase j, mm (update x j y x_1) = ∏ i ∈ univ.erase j, mm (x i) -/ exact prod_congr rfl fun i hi => by rw [update_of_ne (ne_of_mem_erase hi)]⟩
  have s : (fun y => slice j Ψ x y * mm y) = fun y => C⁻¹ * ψ (update x j y) := by
    ext y; rw [e, m]; change Ψ (update x j y) * _ = _; /-> y : Space  ⊢ Ψ (update x j y) * mm y = C⁻¹ * (Ψ (update x j y) * (C * mm y)) -/ field_simp
  refine ⟨_, s, fun y => ?_⟩
  --> y : Space
  have d : ∀ k, pd (fun y => C⁻¹ * ψ (update x j y)) k y = C⁻¹ * fderiv ℝ ψ (update x j y) (Pi.single j (EuclideanSpace.single k 1)) := fun k => by
    --> k : Fin 3
    --> ⊢ pd (fun y => C⁻¹ * ψ (update x j y)) k y = C⁻¹ * (fderiv ℝ ψ (update x j y)) (Pi.single j (EuclideanSpace.single k 1))
    have : HasFDerivAt (fun y => C⁻¹ * ψ (update x j y)) _ y := ((c.differentiable one_ne_zero _).hasFDerivAt.comp y (hasFDerivAt_update x y)).const_mul C⁻¹
    --> this : HasFDerivAt (fun y => C⁻¹ * ψ (update x j y)) (C⁻¹ • fderiv ℝ ψ (update x j y) ∘SL ContinuousLinearMap.pi (Pi.single j (ContinuousLinearMap.id ℝ Space))) y
    rw [pd, this.fderiv]
    --> ⊢ (C⁻¹ • fderiv ℝ ψ (update x j y) ∘SL ContinuousLinearMap.pi (Pi.single j (ContinuousLinearMap.id ℝ Space))) (EuclideanSpace.single k 1) = …
    refine congrArg (fun v => C⁻¹ * fderiv ℝ ψ (update x j y) v) (funext fun i => ?_)
    --> i : Fin N
    --> ⊢ ↑(ContinuousLinearMap.pi …) (EuclideanSpace.single k 1) i = Pi.single j (EuclideanSpace.single k 1) i
    by_cases h : i = j
    --> h : i = j
    · subst h; simp
    --> h : ¬i = j
    · simp [h]
  have := mm_pos y
  --> this : 0 < mm y
  simp only [s, kd, kinj, d, m, Fin.sum_univ_three]; field_simp

lemma energy_hi {ψ : (Fin N → Space) → ℝ} {Ψ : (Fin N → Space) →ᵇ ℝ} (e : ∀ x, ψ x = Ψ x * MM0 x)
    (k : ∀ j, Integrable (fun x => kinj ψ j x / (MM0 x * MM0 x)) (nu mu N)) (up) :
    (∀ j, Integrable (fun x => kinj ψ j x / (MM0 x * MM0 x) - Vn (x j) * (Ψ * Ψ) x) (nu mu N)) ∧ HI volume (fun x => ψ x ^ 2) (ip (nu mu N) Ψ Ψ) ∧
    HI volume (fun x => kinetic (molecule N up nuclei).mass ψ x + (molecule N up nuclei).potential x * ψ x ^ 2)
      (∑ j, ∫ x, kinj ψ j x / (MM0 x * MM0 x) - Vn (x j) * (Ψ * Ψ) x ∂nu mu N
        + 1 / 2 * ∑ j, ∑ k, ∫ x, 1 / ‖x j - x k‖ * (Ψ * Ψ) x ∂nu mu N + Enn * ip (nu mu N) Ψ Ψ) := by
  have i : ∀ j, Integrable (fun x => kinj ψ j x / (MM0 x * MM0 x) - Vn (x j) * (Ψ * Ψ) x) (nu mu N) := fun j =>
    (k j).sub (int_bcf ((measurePreserving_eval (fun _ => mu) j).integrable_comp_of_integrable int_Vn) _)
  have n : HI (nu mu N) (Ψ * Ψ) (ip (nu mu N) Ψ Ψ) := ⟨(Ψ * Ψ).integrable _, rfl⟩
  refine ⟨i, ((nu_hi _ _).1 n).cv (fun x => by simp [e]; ring) rfl, ((nu_hi _ _).1 (((HI.sum fun j _ => ⟨i j, rfl⟩).add
    ((HI.sum fun j _ => HI.sum fun k _ => ⟨int_bcf (int_jk j k) _, rfl⟩).cmul _)).add (n.cmul _))).cv (fun x => ?_) rfl⟩
  --> x : Fin N → Space
  --> ⊢ MM0 x * MM0 x * (∑ i, (kinj ψ i x / (MM0 x * MM0 x) - Vn (x i) * (Ψ * Ψ) x) + 1 / 2 * ∑ i, ∑ i_1, 1 / ‖x i - x i_1‖ * (Ψ * Ψ) x + Enn * (⇑Ψ * ⇑Ψ) x) = …
  change _ = ∑ j, kinj ψ j x + (coulomb nuclei x + nuclearRepulsion nuclei) * _
  --> ⊢ … = ∑ j, kinj ψ j x + (coulomb nuclei x + nuclearRepulsion nuclei) * ψ x ^ 2
  have := MM0_pos x
  --> this : 0 < MM0 x
  simp only [coulomb_eq, enn_eq, sum_sub_distrib, ← sum_div, ← sum_mul, e, BoundedContinuousFunction.mul_apply, Pi.mul_apply]
  --> ⊢ MM0 x * MM0 x * ((∑ i, kinj ψ i x) / (MM0 x * MM0 x) - (∑ i, Vn (x i)) * (Ψ x * Ψ x) + 1 / 2 * ((∑ i, ∑ i_1, 1 / ‖x i - x i_1‖) * (Ψ x * Ψ x)) + Enn * (Ψ x * Ψ x)) = ∑ i, kinj ψ i x + (1 / 2 * ∑ j, ∑ k, 1 / ‖x j - x k‖ - ∑ i, Vn (x i) + Enn) * (Ψ x * MM0 x) ^ 2
  field_simp; /-> ⊢ (∑ i, kinj ψ i x - (MM0 x ^ 2 * ∑ i, Vn (x i)) * Ψ x ^ 2) * 2 + MM0 x ^ 2 * Ψ x ^ 2 * ∑ x_1, ∑ x_2, 1 / ‖x x_1 - x x_2‖ + MM0 x ^ 2 * Ψ x ^ 2 * 2 * Enn = (∑ i, kinj ψ i x) * 2 + MM0 x ^ 2 * Ψ x ^ 2 * (∑ x_1, ∑ x_2, 1 / ‖x x_1 - x x_2‖ - (∑ i, Vn (x i)) * 2 + 2 * Enn) -/ ring

lemma pair_le (F : FL) {x y : Space} (h : x ≠ y) : ∑ c ∈ range nC, Kc c x y + ∑ c ∈ range 6, wC c (x, y) ≤ 1 / ‖x - y‖ := by
  refine le_trans ?_ (ee_bound F (norm_pos_iff.2 (sub_ne_zero.2 h)))
  --> ⊢ … ≤ ∑ k ∈ range nLv, eeW k * Real.exp (-eeA k * ‖x - y‖ ^ 2)
  trans ∑ k ∈ range nLv, ((∑ c ∈ range nC, if cK c = k then Th c (mid x y) else 0)
    + ∑ c ∈ range 6, ∑ t ∈ range (nKw * 2), if kL t = k then kW c t * Gm (kI c t) (mid x y) else 0) * (eeW k * ga (eeA k) y x)
  --> ⊢ … ≤ ∑ k ∈ range nLv, ((∑ c ∈ range nC, if cK c = k then Th c (mid x y) else 0) + ∑ c ∈ range 6, ∑ t ∈ range (nKw * 2), if kL t = k then kW c t * Gm (kI c t) (mid x y) else 0) * (eeW k * ga (eeA k) y x)
  · simp only [add_mul, sum_add_distrib]
    --> ⊢ … ≤ ∑ x_1 ∈ range nLv, (∑ c ∈ range nC, if cK c = x_1 then Th c (mid x y) else 0) * (eeW x_1 * ga (eeA x_1) y x) + ∑ x_1 ∈ range nLv, (∑ c ∈ range 6, ∑ t ∈ range (nKw * 2), if kL t = x_1 then kW c t * Gm (kI c t) (mid x y) else 0) * (eeW x_1 * ga (eeA x_1) y x)
    rw [scat _ _ _ _ fun c hc => (F.c1 c (mem_range.1 hc)).1, scat2 _ _ (fun _ t => kL t) _ _ fun c hc t ht => ((F.k1 c (mem_range.1 hc)).2.1 t (mem_range.1 ht)).2]
    --> ⊢ … ≤ ∑ l ∈ range nC, Th l (mid x y) * (eeW (cK l) * ga (eeA (cK l)) y x) + ∑ l ∈ range 6, ∑ k ∈ range (nKw * 2), kW l k * Gm (kI l k) (mid x y) * (eeW (kL k) * ga (eeA (kL k)) y x)
    refine add_le_add (rsum fun c _ => by rw [Kc]; ring).le (rsum fun c _ => ?_).le
    --> c : ℕ;  x✝ : c < 6
    --> ⊢ (wC c) (x, y) = ∑ k ∈ range (nKw * 2), kW c k * Gm (kI c k) (mid x y) * (eeW (kL k) * ga (eeA (kL k)) y x)
    rw [wC, BoundedContinuousFunction.sum_apply]
    --> ⊢ ∑ i ∈ range (nKw * 2), ((eeW (kL i) * kW c i) • wB c i) (x, y) = …
    exact rsum fun t _ => by simp [wB_apply]; /-> t : ℕ;  x✝ : t < nKw * 2  ⊢ eeW (kL t) * kW c t * (ga (eeA (kL t)) y x * Gm (kI c t) (mid x y)) = kW c t * Gm (kI c t) (mid x y) * (eeW (kL t) * ga (eeA (kL t)) y x) -/ ring
  --> ⊢ ∑ k ∈ range nLv, ((∑ c ∈ range nC, if cK c = k then Th c (mid x y) else 0) + ∑ c ∈ range 6, ∑ t ∈ range (nKw * 2), if kL t = k then kW c t * Gm (kI c t) (mid x y) else 0) * (eeW k * ga (eeA k) y x) ≤ …
  refine rle fun k hk => (mul_le_of_le_one_left (mul_pos (pp_pos _) (ga_pos _ _ _)).le ?_).trans_eq (by rw [← r2_eq]; /-> k : ℕ;  hk : k < nLv  ⊢ pp (eeW0 k) * ga (eeA k) y x = eeW k * Real.exp (-eeA k * r2 x y) -/ rfl)
  --> k : ℕ;  hk : k < nLv
  --> ⊢ ((∑ c ∈ range nC, if cK c = k then Th c (mid x y) else 0) + ∑ c ∈ range 6, ∑ t ∈ range (nKw * 2), if kL t = k then kW c t * Gm (kI c t) (mid x y) else 0) ≤ 1
  have p := pointwise F (q := k + 2) (by omega) (mid x y)
  --> p : ∑ i ∈ range (QN (k + 2)), QCf (k + 2) i * Gm i (mid x y) ≤ QL (k + 2)
  rw [show QN (k + 2) = nU by simp [QN]] at p
  --> p : ∑ i ∈ range nU, QCf (k + 2) i * Gm i (mid x y) ≤ QL (k + 2)
  change ∑ i ∈ range nU, CL k i * _ ≤ 1 - ∑ c ∈ range nC, if cK c = k then TC c else 0 at p
  --> p : ∑ i ∈ range nU, CL k i * Gm i (mid x y) ≤ 1 - ∑ c ∈ range nC, if cK c = k then TC c else 0
  simp only [CL, add_mul, sum_add_distrib] at p
  --> p : ∑ x_1 ∈ range nU, (∑ c ∈ range nC, if cK c = k then TH c x_1 else 0) * Gm x_1 (mid x y) + ∑ x_1 ∈ range nU, (∑ c ∈ range 6, ∑ t ∈ range (nKw * 2), if kI c t = x_1 then if kL t = k then kW c t else 0 else 0) * Gm x_1 (mid x y) ≤ …
  rw [scat2 _ _ _ _ _ fun c hc t ht => ((F.k1 c (mem_range.1 hc)).2.1 t (mem_range.1 ht)).1] at p
  --> p : … + ∑ l ∈ range 6, ∑ k_1 ∈ range (nKw * 2), (if kL k_1 = k then kW l k_1 else 0) * Gm (kI l k_1) (mid x y) ≤ …
  simp only [sum_mul, ite_mul, zero_mul] at p
  --> p : ((∑ x_1 ∈ range nU, ∑ x_2 ∈ range nC, if cK x_2 = k then TH x_2 x_1 * Gm x_1 (mid x y) else 0) + ∑ x_1 ∈ range 6, ∑ x_2 ∈ range (nKw * 2), if kL x_2 = k then kW x_1 x_2 * Gm (kI x_1 x_2) (mid x y) else 0) ≤ …
  rw [sum_comm] at p
  --> p : ((∑ y_1 ∈ range nC, ∑ x_1 ∈ range nU, if cK y_1 = k then TH y_1 x_1 * Gm x_1 (mid x y) else 0) + …) ≤ …
  simp only [sum_ite_irrel, sum_const_zero] at p
  --> p : ((∑ x_1 ∈ range nC, if cK x_1 = k then ∑ x_2 ∈ range nU, TH x_1 x_2 * Gm x_2 (mid x y) else 0) + …) ≤ …
  simp only [Th, ite_add_zero, sum_add_distrib]
  --> ⊢ (((∑ x ∈ range nC, if cK x = k then TC x else 0) + ∑ x_1 ∈ range nC, if cK x_1 = k then ∑ i ∈ range nU, TH x_1 i * Gm i (mid x y) else 0) + …) ≤ 1
  linarith

lemma LBd.add {Ψ : (Fin N → Space) →ᵇ ℝ} {W W' Φ Φ' C C'} (a : LBd Ψ W Φ C) (b : LBd Ψ W' Φ' C') :
    LBd Ψ (fun x => W x + W' x) (fun f => Φ f + Φ' f) (C + C') := by
  obtain ⟨r, L, a1, a2, a3⟩ := a; obtain ⟨r', L', b1, b2, b3⟩ := b
  --> r : ℝ;  L : (Fin N → Space) →ᵇ ℝ;  a1 : Rep mu Ψ Φ r
  --> a2 : ∀ (x : Fin N → Space), L x ≤ W x * (Ψ x * Ψ x);  a3 : C + r ≤ (av (nu mu N)) L;  r' : ℝ
  --> L' : (Fin N → Space) →ᵇ ℝ;  b1 : Rep mu Ψ Φ' r'
  --> b2 : ∀ (x : Fin N → Space), L' x ≤ W' x * (Ψ x * Ψ x);  b3 : C' + r' ≤ (av (nu mu N)) L'
  exact ⟨_, L + L', a1.add b1, fun x => by rw [add_mul]; exact add_le_add (a2 x) (b2 x), by rw [map_add]; /-> ⊢ C + C' + (r + r') ≤ (av (nu mu N)) L + (av (nu mu N)) L' -/ linarith⟩
end

def ups : Finset (Fin 46) := univ.filter fun j => j.val < 23
lemma anti_of {ψ : (Fin 46 → Space) → ℝ} {Ψ : (Fin 46 → Space) →ᵇ ℝ} (e : ∀ x, ψ x = Ψ x * MM0 x) (p : Pauli 23 ψ) : Anti Ψ ups ∧ Anti Ψ upsᶜ := by
  have : ∀ j k : Fin 46, j ≠ k → (j.val < 23 ↔ k.val < 23) → ∀ x, Ψ (x ∘ Equiv.swap j k) = -Ψ x := fun j k n h x => by
    --> j k : Fin 46;  n : j ≠ k;  h : ↑j < 23 ↔ ↑k < 23;  x : Fin 46 → Space
    --> ⊢ Ψ (x ∘ ⇑(Equiv.swap j k)) = -Ψ x
    have := p j k n h x
    --> this : ψ (x ∘ ⇑(Equiv.swap j k)) = -ψ x
    rw [e, e, show MM0 (x ∘ Equiv.swap j k) = MM0 x from Equiv.prod_comp (Equiv.swap j k) fun i => mm (x i), ← neg_mul] at this
    --> this : Ψ (x ∘ ⇑(Equiv.swap j k)) * MM0 x = -Ψ x * MM0 x
    exact mul_right_cancel₀ (MM0_pos x).ne' this
  constructor <;> refine fun j hj k hk n => this j k n ?_ <;> simp only [ups, Finset.mem_compl, mem_filter, mem_univ, true_and] at hj hk <;> tauto

theorem lower (F : FL) {ψ} (h : (molecule 46 23 nuclei).IsState ψ) : Elow ≤ (molecule 46 23 nuclei).energy ψ := by
  obtain ⟨c, s, p, n⟩ := h
  --> c : ContDiff ℝ (↑⊤) ψ;  s : HasCompactSupport ψ;  p : (molecule 46 23 nuclei).Allowed ψ
  --> n : ∫ (x : Fin 46 → Space), ψ x ^ 2 = 1
  have c : ContDiff ℝ 1 ψ := c.of_le (by simp)
  obtain ⟨Ψ, e⟩ : ∃ Ψ : (Fin 46 → Space) →ᵇ ℝ, ∀ x, ψ x = Ψ x * MM0 x := by
    have k : Continuous fun x => ψ x * (MM0 x)⁻¹ := c.continuous.mul (Continuous.inv₀ (by unfold MM0; fun_prop) fun x => (MM0_pos x).ne')
    obtain ⟨C, hC⟩ := k.bounded_above_of_compact_support s.mul_right
    --> C : ℝ;  hC : ∀ (x : Fin 46 → Space), ‖ψ x * (MM0 x)⁻¹‖ ≤ C
    exact ⟨.ofNormedAddCommGroup _ k C hC, fun x => (inv_mul_cancel_right₀ (MM0_pos x).ne' _).symm⟩
  obtain ⟨I, h1, E⟩ := energy_hi e (fun j => ((nu_hi _ _).2 (HI.cv ⟨(kinj_cont c j).integrable_of_hasCompactSupport
    ((s.fderiv ℝ).mono fun x hx z => hx (by simp [kinj, z])), rfl⟩ (fun x => by have := MM0_pos x; field_simp) rfl)).1) 23
  --> I : ∀ (j : Fin 46), Integrable (fun x => kinj ψ j x / (MM0 x * MM0 x) - Vn (x j) * (Ψ * Ψ) x) (nu mu 46)
  --> h1 : HI volume (fun x => ψ x ^ 2) (((ip (nu mu 46)) Ψ) Ψ)
  --> E : HI volume (fun x => kinetic (molecule 46 23 nuclei).mass ψ x + (molecule 46 23 nuclei).potential x * ψ x ^ 2) (∑ j, ∫ (x : Fin 46 → Space), kinj ψ j x / (MM0 x * MM0 x) - Vn (x j) * (Ψ * Ψ) x ∂nu mu 46 + 1 / 2 * ∑ j, ∑ k, ∫ (x : Fin 46 → Space), 1 / ‖x j - x k‖ * (Ψ * Ψ) x ∂nu mu 46 + Enn * ((ip (nu mu 46)) Ψ) Ψ)
  have h1 := h1.2.symm.trans n
  --> h1 : ((ip (nu mu 46)) Ψ) Ψ = 1
  obtain ⟨a, a'⟩ := anti_of e p
  --> a : Anti Ψ ups;  a' : Anti Ψ upsᶜ
  have K : ∀ n ≤ 6, LBd Ψ (fun x => (1 / 2 * ∑ c ∈ range nC, ∑ j, ∑ k, Kc c (x j) (x k) - ∑ j, lf nB hart fun b => Gm (aI b) (x j))
      + ∑ c ∈ range n, 1 / 2 * ∑ j, ∑ k, if j = k then 0 else wC c (x j, x k)) (fun f => PhiR f + ∑ c ∈ range n, PhiC c f)
      (-Ehart / 2 + ∑ c ∈ range n, (Kc0 c - Kch c)) := fun n hn => by
    --> n : ℕ;  hn : n ≤ 6
    --> ⊢ LBd Ψ (fun x => (1 / 2 * ∑ c ∈ range nC, ∑ j, ∑ k, Kc c (x j) (x k) - ∑ j, lf nB hart fun b => Gm (aI b) (x j)) + ∑ c ∈ range n, 1 / 2 * ∑ j, ∑ k, if j = k then 0 else (wC c) (x j, x k)) (fun f => PhiR f + ∑ c ∈ range n, PhiC c f) (-Ehart / 2 + ∑ c ∈ range n, (Kc0 c - Kch c))
    induction n with
    --> n : ∫ (x : Fin 46 → Space), ψ x ^ 2 = 1;  hn : 0 ≤ 6
    --> ⊢ LBd Ψ (fun x => … + ∑ c ∈ range 0, …) (fun f => PhiR f + ∑ c ∈ range 0, PhiC c f) (-Ehart / 2 + ∑ c ∈ range 0, (Kc0 c - Kch c))
    | zero => simpa only [sum_range_zero, add_zero] using lbd_K F a a' h1
    --> ih : n ≤ 6 → LBd Ψ (fun x => (1 / 2 * ∑ c ∈ range nC, ∑ j, ∑ k, Kc c (x j) (x k) - ∑ j, lf nB hart fun b => Gm (aI b) (x j)) + ∑ c ∈ range n, 1 / 2 * ∑ j, ∑ k, if j = k then 0 else (wC c) (x j, x k)) (fun f => PhiR f + ∑ c ∈ range n, PhiC c f) (-Ehart / 2 + ∑ c ∈ range n, (Kc0 c - Kch c))
    --> hn : n + 1 ≤ 6
    --> ⊢ LBd Ψ (fun x => … + ∑ c ∈ range (n + 1), …) (fun f => PhiR f + ∑ c ∈ range (n + 1), PhiC c f) (-Ehart / 2 + ∑ c ∈ range (n + 1), (Kc0 c - Kch c))
    | succ n ih => simpa only [sum_range_succ _ n, add_assoc] using (ih (by omega)).add (lbd_core F a a' h1 hn)
  obtain ⟨r, L, R, l1, l2⟩ := K 6 le_rfl
  --> r : ℝ;  L : (Fin 46 → Space) →ᵇ ℝ;  R : Rep mu Ψ (fun f => PhiR f + ∑ c ∈ range 6, PhiC c f) r
  --> l1 : ∀ (x : Fin 46 → Space), L x ≤ (fun x => (1 / 2 * ∑ c ∈ range nC, ∑ j, ∑ k, Kc c (x j) (x k) - ∑ j, lf nB hart fun b => Gm (aI b) (x j)) + ∑ c ∈ range 6, 1 / 2 * ∑ j, ∑ k, if j = k then 0 else (wC c) (x j, x k)) x * (Ψ x * Ψ x)
  --> l2 : -Ehart / 2 + ∑ c ∈ range 6, (Kc0 c - Kch c) + r ≤ (av (nu mu 46)) L
  obtain ⟨Θ, t1, t2⟩ := ((rep_pot mu Ψ (hartV - selfV + shiftE • 1)).add R).add (Rep.sum nPl fun k => rep_gam mu Ψ (plw k) (plw k))
  --> Θ : Fin 46 → (Fin 46 → Space) →ᵇ ℝ
  --> t1 : ∀ (j : Fin 46) (x : Fin 46 → Space), (Θ j) x = (fun f => (av mu) ((hartV - selfV + shiftE • 1) * (f * f)) + (PhiR f + ∑ c ∈ range 6, PhiC c f) + ∑ i ∈ range nPl, ((ip mu) (plw i)) f * ((ip mu) (plw i)) f) (slice j Ψ x)
  --> t2 : ∑ j, (av (nu mu 46)) (Θ j) = (av (nu mu 46)) (Fm (hartV - selfV + shiftE • 1) * (Ψ * Ψ)) + r + ∑ i ∈ range nPl, ((gam mu Ψ univ) (plw i)) (plw i)
  have one : ∀ j, 0 ≤ (∫ x, kinj ψ j x / (MM0 x * MM0 x) - Vn (x j) * (Ψ * Ψ) x ∂nu mu 46) + av (nu mu 46) (Θ j) := fun j => by
    --> j : Fin 46
    --> ⊢ 0 ≤ ∫ (x : Fin 46 → Space), kinj ψ j x / (MM0 x * MM0 x) - Vn (x j) * (Ψ * Ψ) x ∂nu mu 46 + (av (nu mu 46)) (Θ j)
    rw [← (HI.add (int_update mu j (I j)) ⟨(Θ j).integrable _, (av_apply _ _).symm⟩).2]
    --> ⊢ 0 ≤ ∫ (x : Fin 46 → Space), (fun x => ∫ (y : Space), kinj ψ j (update x j y) / (MM0 (update x j y) * MM0 (update x j y)) - Vn (update x j y j) * (Ψ * Ψ) (update x j y) ∂mu + (Θ j) x) x ∂nu mu 46
    refine integral_nonneg fun x => ?_
    --> x : Fin 46 → Space
    --> ⊢ 0 x ≤ ∫ (y : Space), kinj ψ j (update x j y) / (MM0 (update x j y) * MM0 (update x j y)) - Vn (update x j y j) * (Ψ * Ψ) (update x j y) ∂mu + (Θ j) x
    obtain ⟨C, s1, s2⟩ := slice_kin c e j x
    --> C : ℝ;  s1 : (fun y => (slice j Ψ x) y * mm y) = fun y => C * ψ (update x j y)
    --> s2 : ∀ (y : Space), kd (pd fun y => (slice j Ψ x) y * mm y) (pd fun y => (slice j Ψ x) y * mm y) y = mm y * mm y * (kinj ψ j (update x j y) / (MM0 (update x j y) * MM0 (update x j y)))
    have := onebody2 F (v := slice j Ψ x) (nice_cs (f := fun y => slice j Ψ x y * mm y) (s1 ▸ contDiff_const.mul (c.comp (contDiff_update 1 x j)))
      (s1 ▸ (s.comp_isClosedEmbedding (isClosedEmbedding_update x j)).mul_left)) fun _ => rfl
    --> this : 0 ≤ (∫ (x_1 : Space), kd (pd fun y => (slice j Ψ x) y * mm y) (pd fun y => (slice j Ψ x) y * mm y) x_1 - Vn x_1 * ((slice j Ψ x) x_1 * mm x_1 * ((slice j Ψ x) x_1 * mm x_1))) + ((av mu) ((hartV - selfV + shiftE • 1) * (slice j Ψ x * slice j Ψ x)) + (PhiR (slice j Ψ x) + ∑ k ∈ range 6, PhiC k (slice j Ψ x)) + ∑ k ∈ range nPl, ((ip mu) (plw k)) (slice j Ψ x) * ((ip mu) (plw k)) (slice j Ψ x))
    refine this.trans_eq (congrArg₂ (· + ·) ?_ (t1 j x).symm)
    --> ⊢ ∫ (x_1 : Space), kd (pd fun y => (slice j Ψ x) y * mm y) (pd fun y => (slice j Ψ x) y * mm y) x_1 - Vn x_1 * ((slice j Ψ x) x_1 * mm x_1 * ((slice j Ψ x) x_1 * mm x_1)) = …
    rw [mu, wm_int _ (by fun_prop) fun _ => mul_self_nonneg _]
    --> ⊢ … = ∫ (x_1 : Space), mm x_1 * mm x_1 * (kinj ψ j (update x j x_1) / (MM0 (update x j x_1) * MM0 (update x j x_1)) - Vn (update x j x_1 j) * (Ψ * Ψ) (update x j x_1)) ∂volume
    congr 1; ext y
    --> y : Space
    --> ⊢ kd … … y - Vn y * ((slice j Ψ x) y * mm y * ((slice j Ψ x) y * mm y)) = mm y * mm y * (kinj ψ j (update x j y) / (MM0 (update x j y) * MM0 (update x j y)) - Vn (update x j y j) * (Ψ * Ψ) (update x j y))
    rw [s2]; simp [slice]; /-> ⊢ mm y * mm y * (kinj ψ j (update x j y) / …) - Vn y * (Ψ (update x j y) * mm y * (Ψ (update x j y) * mm y)) = mm y * mm y * (kinj ψ j (update x j y) / (MM0 (update x j y) * MM0 (update x j y)) - Vn y * (Ψ (update x j y) * Ψ (update x j y))) -/ ring
  have one := sum_nonneg fun j (_ : j ∈ univ) => one j
  --> one : 0 ≤ ∑ i, (∫ (x : Fin 46 → Space), kinj ψ i x / (MM0 x * MM0 x) - Vn (x i) * (Ψ * Ψ) x ∂nu mu 46 + (av (nu mu 46)) (Θ i))
  rw [sum_add_distrib, t2] at one
  --> one : 0 ≤ ∑ x, ∫ (x_1 : Fin 46 → Space), kinj ψ x x_1 / (MM0 x_1 * MM0 x_1) - Vn (x_1 x) * (Ψ * Ψ) x_1 ∂nu mu 46 + ((av (nu mu 46)) (Fm (hartV - selfV + shiftE • 1) * (Ψ * Ψ)) + r + ∑ i ∈ range nPl, ((gam mu Ψ univ) (plw i)) (plw i))
  have pl : ∑ k ∈ range nPl, gam mu Ψ univ (plw k) (plw k) ≤ 2 * ∑ k ∈ range nPl, ∑ a ∈ range nM, plD k a * ∑ b ∈ range nM, plD k b * SS a b := by
    rw [mul_sum]
    --> ⊢ … ≤ ∑ i ∈ range nPl, 2 * ∑ a ∈ range nM, plD i a * ∑ b ∈ range nM, plD i b * SS a b
    refine rle fun k _ => ?_
    --> k : ℕ;  x✝ : k < nPl
    --> ⊢ ((gam mu Ψ univ) (plw k)) (plw k) ≤ 2 * ∑ a ∈ range nM, plD k a * ∑ b ∈ range nM, plD k b * SS a b
    rw [gam_split mu Ψ ups]
    --> ⊢ ((gam mu Ψ ups) (plw k)) (plw k) + ((gam mu Ψ upsᶜ) (plw k)) (plw k) ≤ …
    refine (add_le_add (pauli mu a _) (pauli mu a' _)).trans_eq ?_
    --> ⊢ ((ip mu) (plw k)) (plw k) * ((ip (nu mu 46)) Ψ) Ψ + ((ip mu) (plw k)) (plw k) * ((ip (nu mu 46)) Ψ) Ψ = …
    simp only [h1, mul_one, plw, ip_cv, ip_chi_cv, lf]; /-> ⊢ ∑ x ∈ range nM, plD k x * ∑ b ∈ range nM, plD k b * SS x b + ∑ x ∈ range nM, plD k x * ∑ b ∈ range nM, plD k b * SS x b = 2 * ∑ x ∈ range nM, plD k x * ∑ b ∈ range nM, plD k b * SS x b -/ ring
  have ne : ∀ᵐ x ∂nu mu 46, ∀ j k, j ≠ k → x j ≠ x k := by
    simp only [ae_all_iff]
    --> ⊢ ∀ (i i_1 : Fin 46), i ≠ i_1 → ∀ᵐ (a : Fin 46 → Space) ∂nu mu 46, a i ≠ a i_1
    intro j k h
    --> j k : Fin 46;  h : j ≠ k  ⊢ ∀ᵐ (a : Fin 46 → Space) ∂nu mu 46, a j ≠ a k
    refine (mp_pair mu h).quasiMeasurePreserving.ae (p := fun p => p.1 ≠ p.2) ((Measure.ae_prod_iff_ae_ae (measurableSet_eq_fun measurable_fst measurable_snd).compl).2
      (ae_of_all _ fun x => (withDensity_absolutelyContinuous _ _).ae_le ((Measure.ae_ne volume x).mono fun y h => h.symm)))
  have W := (HI.sum (t := univ) fun j _ => HI.sum (t := univ) fun k _ => ⟨int_bcf (int_jk j k) (Ψ * Ψ), rfl⟩).cmul (1 / 2)
  --> W : HI (nu mu 46) (fun x => 1 / 2 * ∑ i, ∑ i_1, 1 / ‖x i - x i_1‖ * (Ψ * Ψ) x) (1 / 2 * ∑ i, ∑ i_1, ∫ (x : Fin 46 → Space), 1 / ‖x i - x i_1‖ * (Ψ * Ψ) x ∂nu mu 46)
  have two : av (nu mu 46) (L + Fm (hartV - selfV + shiftE • 1) * (Ψ * Ψ) - (46 * shiftE) • (Ψ * Ψ)) ≤ _ :=
    le_of_le_of_eq (integral_mono_ae (BoundedContinuousFunction.integrable _ _) W.1 (ne.mono fun x hx => ?_)) W.2
  --> two : (av (nu mu 46)) (L + Fm (hartV - selfV + shiftE • 1) * (Ψ * Ψ) - (46 * shiftE) • (Ψ * Ψ)) ≤ 1 / 2 * ∑ i, ∑ i_1, ∫ (x : Fin 46 → Space), 1 / ‖x i - x i_1‖ * (Ψ * Ψ) x ∂nu mu 46
  · rw [map_sub, map_add, map_smul, ← ip_def _ Ψ, h1, smul_eq_mul] at two
    --> two : (av (nu mu 46)) L + (av (nu mu 46)) (Fm (hartV - selfV + shiftE • 1) * (Ψ * Ψ)) - 46 * shiftE * 1 ≤ …
    rw [Particles.energy, E.2, h1, Elow, ← shiftE]
    --> ⊢ Enn - Ehart / 2 - 46 * shiftE + ∑ c ∈ range 6, (Kc0 c - Kch c) - 2 * ∑ k ∈ range nPl, ∑ a ∈ range nM, plD k a * ∑ b ∈ range nM, plD k b * SS a b ≤ ∑ j, ∫ (x : Fin 46 → Space), kinj ψ j x / (MM0 x * MM0 x) - Vn (x j) * (Ψ * Ψ) x ∂nu mu 46 + 1 / 2 * ∑ j, ∑ k, ∫ (x : Fin 46 → Space), 1 / ‖x j - x k‖ * (Ψ * Ψ) x ∂nu mu 46 + Enn * 1
    linarith
  --> x : Fin 46 → Space;  hx : ∀ (j k : Fin 46), j ≠ k → x j ≠ x k
  --> ⊢ (L + Fm (hartV - selfV + shiftE • 1) * (Ψ * Ψ) - (46 * shiftE) • (Ψ * Ψ)) x ≤ (fun x => 1 / 2 * ∑ i, ∑ i_1, 1 / ‖x i - x i_1‖ * (Ψ * Ψ) x) x
  have q : ∀ j k, ∑ c ∈ range nC, Kc c (x j) (x k) + ∑ c ∈ range 6, (if j = k then 0 else wC c (x j, x k)) ≤ 1 / ‖x j - x k‖ + if j = k then 2 * selfV (x j) else 0 := fun j k => by
    --> j k : Fin 46
    --> ⊢ (∑ c ∈ range nC, Kc c (x j) (x k) + ∑ c ∈ range 6, if j = k then 0 else (wC c) (x j, x k)) ≤ 1 / ‖x j - x k‖ + if j = k then 2 * selfV (x j) else 0
    by_cases h : j = k
    --> h : j = k
    · subst h
      --> ⊢ (∑ c ∈ range nC, Kc c (x j) (x j) + ∑ c ∈ range 6, if j = j then 0 else (wC c) (x j, x j)) ≤ 1 / ‖x j - x j‖ + if j = j then 2 * selfV (x j) else 0
      simp only [if_true, sum_const_zero, sub_self, norm_zero, div_zero, add_zero, zero_add, selfV, BoundedContinuousFunction.sum_apply, mul_sum]
      --> ⊢ ∑ c ∈ range nC, Kc c (x j) (x j) ≤ ∑ i ∈ range nC, 2 * ((eeW (cK i) / 2) • (TC i • 1 + ∑ i_1 ∈ range nU, TH i i_1 • bG (GN i_1))) (x j)
      exact (rsum fun c _ => by simp [Kc, Th, bGN, ga, r2]; ring).le
    --> h : ¬j = k
    · simpa only [if_neg h, add_zero] using pair_le F (hx j k h)
  have q := mul_le_mul_of_nonneg_right (sum_le_sum fun j (_ : j ∈ univ) => sum_le_sum fun k (_ : k ∈ univ) => q j k) (mul_self_nonneg (Ψ x))
  --> q : (∑ i, ∑ i_1, (∑ c ∈ range nC, Kc c (x i) (x i_1) + ∑ c ∈ range 6, if i = i_1 then 0 else (wC c) (x i, x i_1))) * (Ψ x * Ψ x) ≤ (∑ i, ∑ i_1, (1 / ‖x i - x i_1‖ + if i = i_1 then 2 * selfV (x i) else 0)) * (Ψ x * Ψ x)
  simp only [sum_add_distrib, sum_ite_eq, mem_univ, if_true, ← mul_sum, sum_comm (s := (univ : Finset (Fin 46))) (t := range _)] at q
  --> q : (∑ y ∈ range nC, ∑ x_1, ∑ x_2, Kc y (x x_1) (x x_2) + ∑ y ∈ range 6, ∑ x_1, ∑ x_2, if x_1 = x_2 then 0 else (wC y) (x x_1, x x_2)) * (Ψ x * Ψ x) ≤ (∑ x_1, ∑ x_2, 1 / ‖x x_1 - x x_2‖ + 2 * ∑ i, selfV (x i)) * (Ψ x * Ψ x)
  have l := l1 x
  --> l : L x ≤ (fun x => (1 / 2 * ∑ c ∈ range nC, ∑ j, ∑ k, Kc c (x j) (x k) - ∑ j, lf nB hart fun b => Gm (aI b) (x j)) + ∑ c ∈ range 6, 1 / 2 * ∑ j, ∑ k, if j = k then 0 else (wC c) (x j, x k)) x * (Ψ x * Ψ x)
  simp only [← mul_sum] at l
  --> l : L x ≤ (… + 1 / 2 * ∑ i ∈ range 6, ∑ j, ∑ k, if j = k then 0 else (wC i) (x j, x k)) * (Ψ x * Ψ x)
  simp only [BoundedContinuousFunction.sub_apply, BoundedContinuousFunction.add_apply, BoundedContinuousFunction.smul_apply, BoundedContinuousFunction.coe_one, Pi.one_apply,
    BoundedContinuousFunction.mul_apply, smul_eq_mul, Fm_apply, ← sum_mul, hartV, cv_apply, bGN, sum_add_distrib, sum_sub_distrib, sum_const, card_univ, Fintype.card_fin, nsmul_eq_mul]
  --> ⊢ L x + ((∑ x_1, lf nB hart fun i => Gm (aI i) (x x_1)) - ∑ x_1, selfV (x x_1) + ↑46 * shiftE * 1) * (Ψ x * Ψ x) - 46 * shiftE * (Ψ x * Ψ x) ≤ 1 / 2 * ((∑ i, ∑ i_1, 1 / ‖x i - x i_1‖) * (Ψ x * Ψ x))
  push_cast
  --> ⊢ L x + (… + 46 * shiftE * 1) * (Ψ x * Ψ x) - 46 * shiftE * (Ψ x * Ψ x) ≤ …
  linarith

end QC
end
end

section
open MeasureTheory Finset Numerics Filter Topology Function
open scoped BoundedContinuousFunction
noncomputable section
namespace QC

lemma cutoff {N : ℕ} (S : Particles N) (hm : ∀ i, S.mass i = 1) {ψ : (Fin N → Space) → ℝ} (c : ContDiff ℝ (⊤ : ℕ∞) ψ)
    (al : ∀ χ : (Fin N → Space) → ℝ, (∀ (σ : Equiv.Perm (Fin N)) x, χ (x ∘ σ) = χ x) → S.Allowed fun x => χ x * ψ x)
    (n : HI volume (fun x => ψ x ^ 2) 1) (k : Integrable (kinetic S.mass ψ)) {E B : ℝ}
    (e : HI volume (fun x => kinetic S.mass ψ x + S.potential x * ψ x ^ 2) E) (h : E < B) : ∃ φ, S.IsState φ ∧ S.energy φ < B := by
  let b0 : ContDiffBump (0 : Space) := ⟨1, 2, one_pos, one_lt_two⟩
  let b (x : Fin N → Space) := ∏ j, b0 (x j)
  have cb : ContDiff ℝ (⊤ : ℕ∞) b := contDiff_prod fun j _ => b0.contDiff.comp (contDiff_apply ℝ Space j)
  have sb : HasCompactSupport b := HasCompactSupport.intro (isCompact_univ_pi fun _ => b0.hasCompactSupport) fun x hx => by
    --> x : Fin N → Space;  hx : x ∉ Set.univ.pi fun x => tsupport ↑b0  ⊢ b x = 0
    obtain ⟨j, hj⟩ := not_forall.1 (mt Set.mem_univ_pi.2 hx)
    --> j : Fin N;  hj : x j ∉ tsupport ↑b0
    exact prod_eq_zero (mem_univ j) (image_eq_zero_of_notMem_tsupport hj)
  have b1 : b 0 = 1 := prod_eq_one fun j _ => b0.one_of_mem_closedBall (by simp [b0])
  have bs : ∀ (σ : Equiv.Perm (Fin N)) x, b (x ∘ σ) = b x := fun σ x => Equiv.prod_comp σ fun i => b0 (x i)
  clear_value b
  have cd := cb.continuous_fderiv (by simp)
  --> cd : Continuous (fderiv ℝ b)
  have cc := cb.continuous
  --> cc : Continuous b
  obtain ⟨C, hC⟩ := cc.bounded_above_of_compact_support sb
  --> C : ℝ;  hC : ∀ (x : Fin N → Space), ‖b x‖ ≤ C
  obtain ⟨D, hD⟩ := cd.bounded_above_of_compact_support (sb.fderiv ℝ)
  --> D : ℝ;  hD : ∀ (x : Fin N → Space), ‖fderiv ℝ b x‖ ≤ D
  let v (i : Fin N) (k : Fin 3) : Fin N → Space := Pi.single i (EuclideanSpace.single k 1)
  let T (t : ℝ) (x) := ∑ i, ∑ k, (b (t • x) * fderiv ℝ ψ x (v i k) + ψ x * (t * fderiv ℝ b (t • x) (v i k))) ^ 2 / 2
    + b (t • x) ^ 2 * (S.potential x * ψ x ^ 2)
  have iV : Integrable fun x => S.potential x * ψ x ^ 2 := (e.1.sub k).congr (ae_of_all _ fun x => by simp)
  have C2 : ∀ x, b x ^ 2 ≤ C ^ 2 := fun x => sq_le_sq' (abs_le.1 (hC x)).1 (abs_le.1 (hC x)).2
  have c0 := c.continuous
  --> c0 : Continuous ψ
  have c1 := c.continuous_fderiv (by simp)
  --> c1 : Continuous (fderiv ℝ ψ)
  have l1 : ContinuousAt (fun t : ℝ => ∫ x, b (t • x) ^ 2 * ψ x ^ 2) 0 :=
    continuousAt_of_dominated (.of_forall fun t => Continuous.aestronglyMeasurable (by fun_prop))
      (.of_forall fun t => ae_of_all _ fun x => (Real.norm_of_nonneg (by positivity)).trans_le (mul_le_mul_of_nonneg_right (C2 _) (sq_nonneg _)))
      (n.1.const_mul _) (ae_of_all _ fun x => by fun_prop)
  have l2 : ContinuousAt (fun t : ℝ => ∫ x, T t x) 0 := by
    refine continuousAt_of_dominated (.of_forall fun t => AEStronglyMeasurable.add (Continuous.aestronglyMeasurable (by fun_prop))
      (AEStronglyMeasurable.mul (Continuous.aestronglyMeasurable (by fun_prop)) iV.1)) ?_
      (((k.const_mul (2 * C ^ 2)).add (n.1.mul_const (∑ i, ∑ k, (D * ‖v i k‖) ^ 2))).add (iV.norm.const_mul (C ^ 2))) (ae_of_all _ fun x => by simp only [T]; /-> x : Fin N → Space  ⊢ ContinuousAt (fun x_1 => ∑ i, ∑ k, (b (x_1 • x) * (fderiv ℝ ψ x) (v i k) + ψ x * (x_1 * (fderiv ℝ b (x_1 • x)) (v i k))) ^ 2 / 2 + b (x_1 • x) ^ 2 * (S.potential x * ψ x ^ 2)) 0 -/ fun_prop)
    --> ⊢ ∀ᶠ (x : ℝ) in 𝓝 0, ∀ᵐ (a : Fin N → Space), ‖T x a‖ ≤ (((fun x => 2 * C ^ 2 * kinetic S.mass ψ x) + fun x => ψ x ^ 2 * ∑ i, ∑ k, (D * ‖v i k‖) ^ 2) + fun x => C ^ 2 * ‖S.potential x * ψ x ^ 2‖) a
    filter_upwards [Metric.closedBall_mem_nhds (0 : ℝ) one_pos] with t ht
    --> t : ℝ;  ht : t ∈ Metric.closedBall 0 1  ⊢ ∀ᵐ (a : Fin N → Space), ‖T t a‖ ≤ …
    refine ae_of_all _ fun x => (norm_add_le _ _).trans (add_le_add ?_ ?_)
    --> x : Fin N → Space
    --> ⊢ ‖∑ i, ∑ k, (b (t • x) * (fderiv ℝ ψ x) (v i k) + ψ x * (t * (fderiv ℝ b (t • x)) (v i k))) ^ 2 / 2‖ ≤ … x
    · rw [Real.norm_of_nonneg (by positivity)]
      --> ⊢ ∑ i, ∑ k, (b (t • x) * (fderiv ℝ ψ x) (v i k) + ψ x * (t * (fderiv ℝ b (t • x)) (v i k))) ^ 2 / 2 ≤ ((fun x => 2 * C ^ 2 * kinetic S.mass ψ x) + fun x => ψ x ^ 2 * ∑ i, ∑ k, (D * ‖v i k‖) ^ 2) x
      simp only [Pi.add_apply, kinetic, hm, mul_sum, ← sum_add_distrib]
      --> ⊢ … ≤ ∑ x_1, ∑ x_2, (2 * C ^ 2 * ((fderiv ℝ ψ x) (Pi.single x_1 (EuclideanSpace.single x_2 1)) ^ 2 / (2 * 1)) + ψ x ^ 2 * (D * ‖v x_1 x_2‖) ^ 2)
      refine sum_le_sum fun i _ => sum_le_sum fun k _ => ?_
      --> i : Fin N;  x✝¹ : i ∈ univ;  k : Fin 3;  x✝ : k ∈ univ
      --> ⊢ … ≤ 2 * C ^ 2 * ((fderiv ℝ ψ x) (Pi.single i (EuclideanSpace.single k 1)) ^ 2 / (2 * 1)) + ψ x ^ 2 * (D * ‖v i k‖) ^ 2
      have a : ‖t * fderiv ℝ b (t • x) (v i k)‖ ≤ D * ‖v i k‖ := by
        rw [norm_mul]
        --> ⊢ ‖t‖ * ‖(fderiv ℝ b (t • x)) (v i k)‖ ≤ D * ‖v i k‖
        exact (mul_le_of_le_one_left (norm_nonneg _) (by simpa using ht)).trans ((fderiv ℝ b _).le_of_opNorm_le (hD _) _)
      have a := mul_le_mul_of_nonneg_left (sq_le_sq' (abs_le.1 a).1 (abs_le.1 a).2) (sq_nonneg (ψ x))
      --> a : ψ x ^ 2 * (t * (fderiv ℝ b (t • x)) (v i k)) ^ 2 ≤ ψ x ^ 2 * (D * ‖v i k‖) ^ 2
      have a' := mul_le_mul_of_nonneg_right (C2 (t • x)) (sq_nonneg (fderiv ℝ ψ x (v i k)))
      --> a' : b (t • x) ^ 2 * (fderiv ℝ ψ x) (v i k) ^ 2 ≤ C ^ 2 * (fderiv ℝ ψ x) (v i k) ^ 2
      have := sq_nonneg (b (t • x) * fderiv ℝ ψ x (v i k) - ψ x * (t * fderiv ℝ b (t • x) (v i k)))
      --> this : 0 ≤ (b (t • x) * (fderiv ℝ ψ x) (v i k) - ψ x * (t * (fderiv ℝ b (t • x)) (v i k))) ^ 2
      simp only [v] at *
      --> a✝ : ‖t * (fderiv ℝ b (t • x)) (Pi.single i (EuclideanSpace.single k 1))‖ ≤ D * ‖Pi.single i (EuclideanSpace.single k 1)‖
      --> a : ψ x ^ 2 * (t * (fderiv ℝ b (t • x)) (Pi.single i (EuclideanSpace.single k 1))) ^ 2 ≤ ψ x ^ 2 * (D * ‖Pi.single i (EuclideanSpace.single k 1)‖) ^ 2
      --> a' : b (t • x) ^ 2 * (fderiv ℝ ψ x) (Pi.single i (EuclideanSpace.single k 1)) ^ 2 ≤ C ^ 2 * (fderiv ℝ ψ x) (Pi.single i (EuclideanSpace.single k 1)) ^ 2
      --> this : 0 ≤ (b (t • x) * (fderiv ℝ ψ x) (Pi.single i (EuclideanSpace.single k 1)) - ψ x * (t * (fderiv ℝ b (t • x)) (Pi.single i (EuclideanSpace.single k 1)))) ^ 2
      --> ⊢ (b (t • x) * … + ψ x * (t * (fderiv ℝ b (t • x)) (Pi.single i (EuclideanSpace.single k 1)))) ^ 2 / 2 ≤ 2 * C ^ 2 * ((fderiv ℝ ψ x) (Pi.single i (EuclideanSpace.single k 1)) ^ 2 / (2 * 1)) + ψ x ^ 2 * (D * ‖Pi.single i (EuclideanSpace.single k 1)‖) ^ 2
      linarith
    --> x : Fin N → Space
    --> ⊢ ‖b (t • x) ^ 2 * (S.potential x * ψ x ^ 2)‖ ≤ (fun x => C ^ 2 * ‖S.potential x * ψ x ^ 2‖) x
    · rw [norm_mul, Real.norm_of_nonneg (sq_nonneg _)]; /-> ⊢ b (t • x) ^ 2 * ‖S.potential x * ψ x ^ 2‖ ≤ (fun x => C ^ 2 * ‖S.potential x * ψ x ^ 2‖) x -/ exact mul_le_mul_of_nonneg_right (C2 _) (norm_nonneg _)
  have l1 : Tendsto (fun t : ℝ => ∫ x, b (t • x) ^ 2 * ψ x ^ 2) (𝓝 0) (𝓝 1) := by simpa [ContinuousAt, b1, n.2] using l1
  have l2 : Tendsto (fun t : ℝ => ∫ x, T t x) (𝓝 0) (𝓝 E) := by
    convert l2.tendsto; rw [← e.2]; /-> ⊢ ∫ (x : Fin N → Space), (fun x => kinetic S.mass ψ x + S.potential x * ψ x ^ 2) x = ∫ (x : Fin N → Space), T 0 x -/ simp [T, b1, kinetic, hm, v]
  obtain ⟨t, ⟨p, q⟩, t0⟩ := ((((l1.eventually (lt_mem_nhds one_pos)).and ((l2.div l1 one_ne_zero).eventually
    (gt_mem_nhds (show E / 1 < B by simpa)))).filter_mono nhdsWithin_le_nhds).and (self_mem_nhdsWithin (s := {(0 : ℝ)}ᶜ))).exists
  --> t : ℝ;  t0 : t ∉ {0};  p : 0 < ∫ (x : Fin N → Space), b (t • x) ^ 2 * ψ x ^ 2
  --> q : ((fun t => ∫ (x : Fin N → Space), T t x) / fun t => ∫ (x : Fin N → Space), b (t • x) ^ 2 * ψ x ^ 2) t < B
  obtain ⟨a, ha⟩ : ∃ a : ℝ, a ^ 2 = (∫ x, b (t • x) ^ 2 * ψ x ^ 2)⁻¹ := ⟨_, Real.sq_sqrt (inv_pos.2 p).le⟩
  refine ⟨fun x => a * b (t • x) * ψ x, ⟨by fun_prop, (sb.comp_smul t0).mul_left.mul_right, al _ fun σ x => congrArg _ (bs σ (t • x)), ?_⟩, lt_of_eq_of_lt ?_ q⟩
  --> ⊢ ∫ (x : Fin N → Space), (fun x => a * b (t • x) * ψ x) x ^ 2 = 1
  · simp only [mul_pow, mul_assoc, integral_const_mul, ha]; /-> ⊢ (∫ (x : Fin N → Space), b (t • x) ^ 2 * ψ x ^ 2)⁻¹ * ∫ (a : Fin N → Space), b (t • a) ^ 2 * ψ a ^ 2 = 1 -/ exact inv_mul_cancel₀ p.ne'
  --> ⊢ (S.energy fun x => a * b (t • x) * ψ x) = ((fun t => ∫ (x : Fin N → Space), T t x) / fun t => ∫ (x : Fin N → Space), b (t • x) ^ 2 * ψ x ^ 2) t
  · rw [Pi.div_apply, div_eq_inv_mul, ← ha, ← integral_const_mul, Particles.energy]
    --> ⊢ ∫ (x : Fin N → Space), kinetic S.mass (fun x => a * b (t • x) * ψ x) x + S.potential x * (a * b (t • x) * ψ x) ^ 2 = ∫ (a_1 : Fin N → Space), a ^ 2 * T t a_1
    congr 1; ext x
    --> x : Fin N → Space
    --> ⊢ kinetic S.mass (fun x => a * b (t • x) * ψ x) x + S.potential x * (a * b (t • x) * ψ x) ^ 2 = a ^ 2 * T t x
    have : HasFDerivAt (fun x => a * b (t • x) * ψ x) _ x :=
      (((cb.differentiable (by simp) _).hasFDerivAt.comp x ((hasFDerivAt_id x).const_smul t)).const_mul a).mul (c.differentiable (by simp) x).hasFDerivAt
    --> this : HasFDerivAt (fun x => a * b (t • x) * ψ x) ((a * (b ∘ (t • id)) x) • fderiv ℝ ψ x + ψ x • a • fderiv ℝ b ((t • id) x) ∘SL (t • ContinuousLinearMap.id ℝ (Fin N → Space))) x
    simp only [kinetic, this.fderiv, hm, T, mul_add, mul_sum]
    --> ⊢ ∑ x_1, ∑ x_2, ((a * (b ∘ (t • id)) x) • fderiv ℝ ψ x + ψ x • a • fderiv ℝ b ((t • id) x) ∘SL (t • ContinuousLinearMap.id ℝ (Fin N → Space))) (Pi.single x_1 (EuclideanSpace.single x_2 1)) ^ 2 / (2 * 1) + … = ∑ x_1, ∑ i, a ^ 2 * ((b (t • x) * (fderiv ℝ ψ x) (v x_1 i) + ψ x * (t * (fderiv ℝ b (t • x)) (v x_1 i))) ^ 2 / 2) + a ^ 2 * (b (t • x) ^ 2 * (S.potential x * ψ x ^ 2))
    congr 1
    --> ⊢ ∑ x_1, ∑ x_2, ((a * (b ∘ (t • id)) x) • fderiv ℝ ψ x + ψ x • a • fderiv ℝ b ((t • id) x) ∘SL (t • ContinuousLinearMap.id ℝ (Fin N → Space))) (Pi.single x_1 (EuclideanSpace.single x_2 1)) ^ 2 / (2 * 1) = ∑ x_1, ∑ i, a ^ 2 * ((b (t • x) * (fderiv ℝ ψ x) (v x_1 i) + ψ x * (t * (fderiv ℝ b (t • x)) (v x_1 i))) ^ 2 / 2)
    · refine sum_congr rfl fun i _ => sum_congr rfl fun k _ => ?_
      --> i : Fin N;  x✝¹ : i ∈ univ;  k : Fin 3;  x✝ : k ∈ univ
      --> ⊢ … (Pi.single i (EuclideanSpace.single k 1)) ^ 2 / (2 * 1) = a ^ 2 * ((b (t • x) * (fderiv ℝ ψ x) (v i k) + ψ x * (t * (fderiv ℝ b (t • x)) (v i k))) ^ 2 / 2)
      simp [v]; /-> ⊢ (a * b (t • x) * (fderiv ℝ ψ x) … + ψ x * (a * (t * (fderiv ℝ b (t • x)) (Pi.single i (EuclideanSpace.single k 1))))) ^ 2 / 2 = a ^ 2 * ((b (t • x) * (fderiv ℝ ψ x) (Pi.single i (EuclideanSpace.single k 1)) + ψ x * (t * (fderiv ℝ b (t • x)) (Pi.single i (EuclideanSpace.single k 1)))) ^ 2 / 2) -/ ring
    --> ⊢ S.potential x * (a * b (t • x) * ψ x) ^ 2 = a ^ 2 * (b (t • x) ^ 2 * (S.potential x * ψ x ^ 2))
    · ring

def InSpan (u : ℕ → V) (Ψ : (Fin 46 → Space) →ᵇ ℝ) : Prop := ∀ j x, slice j Ψ x = cv 23 (fun z => ct mu j (u z) Ψ x) u
lemma slater (u : ℕ → V) (hon : ∀ z < 23, ∀ y < 23, ip mu (u z) (u y) = if z = y then 1 else 0)
    (sm : ∀ z, ContDiff ℝ (⊤ : ℕ∞) fun x => u z x * mm x) : ∃ Ψ : (Fin 46 → Space) →ᵇ ℝ, ip (nu mu 46) Ψ Ψ = 1 ∧
    ContDiff ℝ (⊤ : ℕ∞) (fun x => Ψ x * MM0 x) ∧ Pauli 23 (fun x => Ψ x * MM0 x) ∧ InSpan u Ψ := by
  let w (j i : Fin 46) : V := if (j.val < 23 ↔ i.val < 23) then u (i % 23) else 0
  have gen : ∀ N (w : Fin N → Fin N → V), ∃ Φ : (Fin N → Space) →ᵇ ℝ, (∀ x, Φ x = (Matrix.of fun i j => w j i (x j)).det) ∧
      ip (nu mu N) (∏ j, sl j (w j j)) Φ = (Matrix.of fun i j => ip mu (w j j) (w j i)).det ∧
      ((∀ j i, ContDiff ℝ (⊤ : ℕ∞) fun x => w j i x * mm x) → ContDiff ℝ (⊤ : ℕ∞) fun x => Φ x * MM0 x) ∧
      ∀ j x (M : Submodule ℝ V), (∀ i, w j i ∈ M) → slice j Φ x ∈ M := fun N w => by
    --> N : ℕ;  w : Fin N → Fin N → V
    --> ⊢ ∃ Φ, (∀ (x : Fin N → Space), Φ x = (Matrix.of fun i j => (w j i) (x j)).det) ∧ ((ip (nu mu N)) (∏ j, (sl j) (w j j))) Φ = (Matrix.of fun i j => ((ip mu) (w j j)) (w j i)).det ∧ ((∀ (j i : Fin N), ContDiff ℝ ↑⊤ fun x => (w j i) x * mm x) → ContDiff ℝ ↑⊤ fun x => Φ x * MM0 x) ∧ ∀ (j : Fin N) (x : Fin N → Space) (M : Submodule ℝ V), (∀ (i : Fin N), w j i ∈ M) → slice j Φ x ∈ M
    obtain ⟨Φ, e⟩ : ∃ Φ : (Fin N → Space) →ᵇ ℝ, ∀ x, Φ x = ∑ σ : Equiv.Perm (Fin N), ((Equiv.Perm.sign σ : ℤ) : ℝ) * ∏ j, w j (σ j) (x j) :=
      ⟨∑ σ : Equiv.Perm (Fin N), ((Equiv.Perm.sign σ : ℤ) : ℝ) • ∏ j, sl j (w j (σ j)), fun x => by simp⟩
    refine ⟨Φ, fun x => by rw [e, Matrix.det_apply']; rfl, ?_, fun h => ?_, fun j x M h => ?_⟩
    --> ⊢ ((ip (nu mu N)) (∏ j, (sl j) (w j j))) Φ = (Matrix.of fun i j => ((ip mu) (w j j)) (w j i)).det
    · rw [Matrix.det_apply']
      --> ⊢ … = ∑ σ, ↑↑(Equiv.Perm.sign σ) * ∏ i, Matrix.of (fun i j => ((ip mu) (w j j)) (w j i)) (σ i) i
      refine ((HI.sum (t := univ) fun (σ : Equiv.Perm (Fin N)) _ => HI.cmul ⟨Integrable.fintype_prod fun j => (w j j * w j (σ j)).integrable mu,
        integral_fintype_prod_eq_prod _⟩ ((Equiv.Perm.sign σ : ℤ) : ℝ)).cv (fun x => ?_) rfl).2
      --> x : Fin N → Space
      --> ⊢ ∑ i, ↑↑(Equiv.Perm.sign i) * ∏ i_1, (w i_1 i_1 * w i_1 (i i_1)) (x i_1) = (((LinearMap.mul ℝ ((Fin N → Space) →ᵇ ℝ)) (∏ j, (sl j) (w j j))) Φ) x
      simp [e, mul_sum, prod_mul_distrib, mul_left_comm]
    --> h : ∀ (j i : Fin N), ContDiff ℝ ↑⊤ fun x => (w j i) x * mm x  ⊢ ContDiff ℝ ↑⊤ fun x => Φ x * MM0 x
    · simp only [e, sum_mul, MM0, mul_assoc, ← prod_mul_distrib]
      --> ⊢ ContDiff ℝ ↑⊤ fun x => ∑ x_1, ↑↑(Equiv.Perm.sign x_1) * ∏ x_2, (w x_2 (x_1 x_2)) (x x_2) * mm (x x_2)
      exact ContDiff.sum fun σ _ => contDiff_const.mul (contDiff_prod fun j _ => (h j (σ j)).comp (contDiff_apply ℝ Space j))
    --> j : Fin N;  x : Fin N → Space;  M : Submodule ℝ V;  h : ∀ (i : Fin N), w j i ∈ M
    · convert M.sum_mem (t := univ) fun (σ : Equiv.Perm (Fin N)) _ => M.smul_mem (((Equiv.Perm.sign σ : ℤ) : ℝ) * ∏ i ∈ univ.erase j, w i (σ i) (x i)) (h (σ j))
      --> ⊢ slice j Φ x = ∑ i, (↑↑(Equiv.Perm.sign i) * ∏ i_1 ∈ univ.erase j, (w i_1 (i i_1)) (x i_1)) • w j (i j)
      ext y
      --> y : Space
      --> ⊢ (slice j Φ x) y = (∑ i, (↑↑(Equiv.Perm.sign i) * ∏ i_1 ∈ univ.erase j, (w i_1 (i i_1)) (x i_1)) • w j (i j)) y
      refine (e _).trans ?_
      --> ⊢ ∑ σ, ↑↑(Equiv.Perm.sign σ) * ∏ j_1, (w j_1 (σ j_1)) ({ toFun := fun y => update x j y, continuous_toFun := ⋯ } y j_1) = …
      rw [BoundedContinuousFunction.sum_apply]
      --> ⊢ … = ∑ i, (… • w j (i j)) y
      refine sum_congr rfl fun σ _ => ?_
      --> σ : Equiv.Perm (Fin N);  x✝ : σ ∈ univ
      --> ⊢ … = ((↑↑(Equiv.Perm.sign σ) * ∏ i ∈ univ.erase j, (w i (σ i)) (x i)) • w j (σ j)) y
      rw [← prod_erase_mul _ _ (mem_univ j), prod_congr rfl (g := fun i => w i (σ i) (x i)) fun i hi => by simp [ne_of_mem_erase hi]]
      --> ⊢ ↑↑(Equiv.Perm.sign σ) * ((∏ i ∈ univ.erase j, (w i (σ i)) (x i)) * (w j (σ j)) (… y j)) = …
      simp [mul_assoc]
  obtain ⟨Φ, e, n, c, s⟩ := gen 46 w
  --> Φ : (Fin 46 → Space) →ᵇ ℝ;  e : ∀ (x : Fin 46 → Space), Φ x = (Matrix.of fun i j => (w j i) (x j)).det
  --> n : ((ip (nu mu 46)) (∏ j, (sl j) (w j j))) Φ = (Matrix.of fun i j => ((ip mu) (w j j)) (w j i)).det
  --> c : (∀ (j i : Fin 46), ContDiff ℝ ↑⊤ fun x => (w j i) x * mm x) → ContDiff ℝ ↑⊤ fun x => Φ x * MM0 x
  --> s : ∀ (j : Fin 46) (x : Fin 46 → Space) (M : Submodule ℝ V), (∀ (i : Fin 46), w j i ∈ M) → slice j Φ x ∈ M
  clear gen
  rw [show (Matrix.of fun i j => ip mu (w j j) (w j i)) = 1 by
    ext i j
    --> i j : Fin 46  ⊢ Matrix.of (fun i j => ((ip mu) (w j j)) (w j i)) i j = 1 i j
    simp only [Matrix.of_apply, w, iff_self, if_true, Matrix.one_apply, Fin.ext_iff, apply_ite (ip mu _), map_zero, hon (j % 23) (by omega) (i % 23) (by omega)]
    --> ⊢ (if ↑j < 23 ↔ ↑i < 23 then if ↑j % 23 = ↑i % 23 then 1 else 0 else 0) = if ↑i = ↑j then 1 else 0
    split_ifs <;> first | rfl | omega, Matrix.det_one] at n
  --> n : ((ip (nu mu 46)) (∏ j, (sl j) (w j j))) Φ = 1
  have p : 0 < ip (nu mu 46) Φ Φ := (ip_nn _ _).lt_of_ne fun z => by
    --> z : 0 = ((ip (nu mu 46)) Φ) Φ  ⊢ False
    have := LinearMap.BilinForm.apply_mul_apply_le_of_forall_zero_le (ip (nu mu 46)) (ip_nn _) (∏ j, sl j (w j j)) Φ
    --> this : ((ip (nu mu 46)) (∏ j, (sl j) (w j j))) Φ * ((ip (nu mu 46)) Φ) (∏ j, (sl j) (w j j)) ≤ ((ip (nu mu 46)) (∏ j, (sl j) (w j j))) (∏ j, (sl j) (w j j)) * ((ip (nu mu 46)) Φ) Φ
    rw [ip_comm _ Φ (∏ _, _), n, ← z] at this; /-> this : 1 * 1 ≤ ((ip (nu mu 46)) (∏ j, (sl j) (w j j))) (∏ j, (sl j) (w j j)) * 0 -/ linarith
  obtain ⟨a, ha⟩ : ∃ a : ℝ, a * a = (ip (nu mu 46) Φ Φ)⁻¹ := ⟨_, Real.mul_self_sqrt (inv_pos.2 p).le⟩
  refine ⟨a • Φ, by simp [← mul_assoc, ha, p.ne'], ?_, fun j k ne h x => ?_, fun j x => ?_⟩
  --> ⊢ ContDiff ℝ ↑⊤ fun x => (a • Φ) x * MM0 x
  · simpa [mul_assoc] using (contDiff_const (c := a)).mul (c fun j i => by simp only [w]; split_ifs; /-> j i : Fin 46;  h✝ : ↑j < 23 ↔ ↑i < 23  ⊢ ContDiff ℝ ↑⊤ fun x => (u (↑i % 23)) x * mm x -/ exacts [sm _, by simpa using contDiff_const])
  --> j k : Fin 46;  ne : j ≠ k;  h : ↑j < 23 ↔ ↑k < 23;  x : Fin 46 → Space
  --> ⊢ (fun x => (a • Φ) x * MM0 x) (x ∘ ⇑(Equiv.swap j k)) = -(fun x => (a • Φ) x * MM0 x) x
  · have d := Matrix.det_permute' (Equiv.swap j k) (Matrix.of fun i j => w j i (x j))
    --> d : ((Matrix.of fun i j => (w j i) (x j)).submatrix id ⇑(Equiv.swap j k)).det = ↑↑(Equiv.Perm.sign (Equiv.swap j k)) * (Matrix.of fun i j => (w j i) (x j)).det
    have ww : ∀ l, w (Equiv.swap j k l) = w l := fun l => by
      --> l : Fin 46  ⊢ w ((Equiv.swap j k) l) = w l
      have : (Equiv.swap j k l).val < 23 ↔ l.val < 23 := by rw [Equiv.swap_apply_def]; /-> ⊢ ↑(if l = j then k else if l = k then j else l) < 23 ↔ ↑l < 23 -/ split_ifs <;> subst_vars <;> tauto
      simp only [w, this]
    rw [← e, Equiv.Perm.sign_swap ne, show Matrix.submatrix _ _ _ = Matrix.of fun i l => w l i ((x ∘ Equiv.swap j k) l) by ext i l; simp [ww], ← e] at d
    --> d : Φ (x ∘ ⇑(Equiv.swap j k)) = ↑↑(-1) * Φ x
    simp [d, show MM0 (x ∘ Equiv.swap j k) = MM0 x from Equiv.prod_comp (Equiv.swap j k) fun i => mm (x i)]
  --> j : Fin 46;  x : Fin 46 → Space
  --> ⊢ slice j (a • Φ) x = cv 23 (fun z => (((ct mu j) (u z)) (a • Φ)) x) u
  · let P : V →ₗ[ℝ] V := ∑ z ∈ range 23, (ip mu (u z)).smulRight (u z)
    have hP : ∀ v, P v = cv 23 (fun z => ip mu (u z) v) u := fun v => by simp only [P, LinearMap.sum_apply]; /-> v : V  ⊢ ∑ d ∈ range 23, (((ip mu) (u d)).smulRight (u d)) v = cv 23 (fun z => ((ip mu) (u z)) v) u -/ rfl
    simp only [ct_slice, ← hP]
    --> ⊢ slice j (a • Φ) x = P (slice j (a • Φ) x)
    refine (LinearMap.eqLocus LinearMap.id P).smul_mem a (s j x _ fun i => ?_)
    --> i : Fin 46  ⊢ w j i ∈ LinearMap.id.eqLocus P
    simp only [w]; split_ifs
    --> h✝ : ↑j < 23 ↔ ↑i < 23  ⊢ u (↑i % 23) ∈ LinearMap.id.eqLocus P
    · change u _ = P _
      --> ⊢ u (↑i % 23) = P (u (↑i % 23))
      ext y
      --> y : Space  ⊢ (u (↑i % 23)) y = (P (u (↑i % 23))) y
      rw [hP, cv_apply, lf, rsum fun z hz => by rw [hon z hz (i % 23) (by omega)]]
      --> ⊢ (u (↑i % 23)) y = ∑ i_1 ∈ range 23, (if i_1 = ↑i % 23 then 1 else 0) * (u i_1) y
      simp only [ite_mul, one_mul, zero_mul, sum_ite_eq', mem_range, Nat.mod_lt _ (show 0 < 23 by omega), if_true]
    --> h✝ : ¬(↑j < 23 ↔ ↑i < 23)  ⊢ 0 ∈ LinearMap.id.eqLocus P
    · exact Submodule.zero_mem _

section
variable {u : ℕ → V} {Ψ : (Fin 46 → Space) →ᵇ ℝ} (hon : ∀ z < 23, ∀ y < 23, ip mu (u z) (u y) = if z = y then 1 else 0)
lemma InSpan.eq (sp : InSpan u Ψ) (j) : ∑ z ∈ range 23, sl j (u z) * ct mu j (u z) Ψ = Ψ := by
  ext x
  --> x : Fin 46 → Space  ⊢ (∑ z ∈ range 23, (sl j) (u z) * ((ct mu j) (u z)) Ψ) x = Ψ x
  have := DFunLike.congr_fun (sp j x) (x j)
  --> this : (slice j Ψ x) (x j) = (cv 23 (fun z => (((ct mu j) (u z)) Ψ) x) u) (x j)
  simp only [cv_apply, lf, slice, BoundedContinuousFunction.compContinuous_apply, ContinuousMap.coe_mk, update_eq_self] at this
  --> this : Ψ x = ∑ x_1 ∈ range 23, (((ct mu j) (u x_1)) Ψ) x * (u x_1) (x j)
  rw [this, BoundedContinuousFunction.sum_apply]; /-> ⊢ ∑ i ∈ range 23, ((sl j) (u i) * ((ct mu j) (u i)) Ψ) x = ∑ x_1 ∈ range 23, (((ct mu j) (u x_1)) Ψ) x * (u x_1) (x j) -/ exact rsum fun _ _ => mul_comm _ _
include hon in
lemma InSpan.op (sp : InSpan u Ψ) (h1 : ip (nu mu 46) Ψ Ψ = 1) {s} (a : Anti Ψ s) (c : s.card = 23) (G) {z y} (hz : z < 23) (hy : y < 23) :
    ip (nu mu 46) G (Op mu Ψ s (u z) (u y)) = (if z = y then 1 else 0) * ip (nu mu 46) G Ψ := by
  have u1 : ∀ z < 23, ip mu (u z) (u z) = 1 := fun z hz => by simp [hon z hz z hz]
  have g := (sum_eq_sum_iff_of_le (s := range 23) (f := fun z => gam mu Ψ s (u z) (u z)) (g := fun _ => 1)
    fun z hz => by simpa [u1 z (mem_range.1 hz), h1] using pauli mu a (u z)).1 (by
      --> ⊢ ∑ i ∈ range 23, ((gam mu Ψ s) (u i)) (u i) = ∑ i ∈ range 23, 1
      simp only [gam_def, Op_def]
      --> ⊢ ∑ i ∈ range 23, ((ip (nu mu 46)) Ψ) (∑ j ∈ s, (sl j) (u i) * ((ct mu j) (u i)) Ψ) = ∑ i ∈ range 23, 1
      rw [← map_sum, sum_comm, map_sum]; simp only [sp.eq, h1, sum_const, c, card_range]) z (mem_range.2 hz)
  --> g : ((gam mu Ψ s) (u z)) (u z) = 1
  have cs : ∀ H, ip (nu mu 46) H H ≤ 0 → ip (nu mu 46) G H = 0 := fun H h => by
    --> H : (Fin 46 → Space) →ᵇ ℝ;  h : ((ip (nu mu 46)) H) H ≤ 0  ⊢ ((ip (nu mu 46)) G) H = 0
    have := LinearMap.BilinForm.apply_mul_apply_le_of_forall_zero_le (ip (nu mu 46)) (ip_nn _) G H
    --> this : ((ip (nu mu 46)) G) H * ((ip (nu mu 46)) H) G ≤ ((ip (nu mu 46)) G) G * ((ip (nu mu 46)) H) H
    rw [ip_comm _ H G] at this
    --> this : ((ip (nu mu 46)) G) H * ((ip (nu mu 46)) G) H ≤ ((ip (nu mu 46)) G) G * ((ip (nu mu 46)) H) H
    exact mul_self_eq_zero.1 (le_antisymm (this.trans (mul_nonpos_of_nonneg_of_nonpos (ip_nn _ _) h)) (mul_self_nonneg _))
  split_ifs with e
  --> e : z = y  ⊢ ((ip (nu mu 46)) G) (((Op mu Ψ s) (u z)) (u y)) = 1 * ((ip (nu mu 46)) G) Ψ
  · subst e
    --> hy : z < 23  ⊢ ((ip (nu mu 46)) G) (((Op mu Ψ s) (u z)) (u z)) = 1 * ((ip (nu mu 46)) G) Ψ
    rw [one_mul, ← sub_eq_zero, ← map_sub]
    --> ⊢ ((ip (nu mu 46)) G) (((Op mu Ψ s) (u z)) (u z) - Ψ) = 0
    apply cs
    --> ⊢ ((ip (nu mu 46)) (((Op mu Ψ s) (u z)) (u z) - Ψ)) (((Op mu Ψ s) (u z)) (u z) - Ψ) ≤ 0
    simp [ip_Op, ip_comm _ (Op mu Ψ s _ _) Ψ, ← gam_def, h1, u1 z hz, DD_zero mu a, g]
  --> e : ¬z = y  ⊢ ((ip (nu mu 46)) G) (((Op mu Ψ s) (u z)) (u y)) = 0 * ((ip (nu mu 46)) G) Ψ
  · rw [zero_mul]
    --> ⊢ ((ip (nu mu 46)) G) (((Op mu Ψ s) (u z)) (u y)) = 0
    exact cs _ (by simpa [g] using Op_hole mu a h1 (u1 z hz) (v := u y) (by simp [hon y hy z hz, Ne.symm e]))
end

def CE : V2 →ₗ[ℝ] ℝ where
  toFun G := ∫ p, 1 / ‖p.1 - p.2‖ * G p ∂mu.prod mu
  map_add' G H := by
    --> ⊢ ∫ (p : Space × Space), 1 / ‖p.1 - p.2‖ * (G + H) p ∂mu.prod mu = ∫ (p : Space × Space), 1 / ‖p.1 - p.2‖ * G p ∂mu.prod mu + ∫ (p : Space × Space), 1 / ‖p.1 - p.2‖ * H p ∂mu.prod mu
    simp only [BoundedContinuousFunction.add_apply, mul_add]
    --> ⊢ ∫ (p : Space × Space), 1 / ‖p.1 - p.2‖ * G p + 1 / ‖p.1 - p.2‖ * H p ∂mu.prod mu = …
    exact integral_add (int_ee.mul_bdd (G.integrable _).1 (ae_of_all _ G.norm_coe_le_norm)) (int_ee.mul_bdd (H.integrable _).1 (ae_of_all _ H.norm_coe_le_norm))
  map_smul' c G := by simp [mul_left_comm _ c, integral_const_mul]

lemma InSpan.two {u Ψ} (sp : InSpan u Ψ) : ∑ j, ∑ k, ∫ x, 1 / ‖x j - x k‖ * (Ψ * Ψ) x ∂nu mu 46 =
    ∑ a ∈ range 23, ∑ b ∈ range 23, ∑ c ∈ range 23, ∑ d ∈ range 23, CE (tens (u a * u b) (u c * u d)) * DD mu Ψ univ univ (u a) (u b) (u c) (u d) := by
  simp only [DD, mul_sum, sum_comm (s := range 23) (t := (univ : Finset (Fin 46)))]
  --> ⊢ … = ∑ x, ∑ y, ∑ x_1 ∈ range 23, ∑ x_2 ∈ range 23, ∑ x_3 ∈ range 23, ∑ x_4 ∈ range 23, CE (tens (u x_1 * u x_2) (u x_3 * u x_4)) * if x = y then 0 else ((ip (nu mu 46)) (((ct mu x) (u x_1)) (((ct mu y) (u x_3)) Ψ))) (((ct mu x) (u x_2)) (((ct mu y) (u x_4)) Ψ))
  refine sum_congr rfl fun j _ => sum_congr rfl fun k _ => ?_
  --> j : Fin 46;  x✝¹ : j ∈ univ;  k : Fin 46;  x✝ : k ∈ univ
  --> ⊢ … = ∑ x ∈ range 23, ∑ x_1 ∈ range 23, ∑ x_2 ∈ range 23, ∑ x_3 ∈ range 23, CE (tens (u x * u x_1) (u x_2 * u x_3)) * if j = k then 0 else ((ip (nu mu 46)) (((ct mu j) (u x)) (((ct mu k) (u x_2)) Ψ))) (((ct mu j) (u x_1)) (((ct mu k) (u x_3)) Ψ))
  by_cases h : j = k
  --> h : j = k
  · simp [h]
  --> h : ¬j = k
  simp only [if_neg h]
  --> ⊢ … = ∑ x ∈ range 23, ∑ x_1 ∈ range 23, ∑ x_2 ∈ range 23, ∑ x_3 ∈ range 23, … * …
  have e : Ψ = ∑ a ∈ range 23, ∑ c ∈ range 23, sl j (u a) * (sl k (u c) * ct mu j (u a) (ct mu k (u c) Ψ)) := by
    simp only [← ct_mul mu (ind_sl (Ne.symm h) _), ← mul_sum, ← map_sum, sp.eq]
  refine ((HI.rsum fun a _ => HI.rsum fun b _ => HI.rsum fun c _ => HI.rsum fun d _ =>
    ⟨int_bcf (int_bcf (int_jk j k) (sl2 j k (tens (u a * u b) (u c * u d)))) (ct mu j (u a) (ct mu k (u c) Ψ) * ct mu j (u b) (ct mu k (u d) Ψ)),
    int_pair mu h (int_ee.mul_bdd ((tens (u a * u b) (u c * u d)).integrable _).1 (ae_of_all _ (BoundedContinuousFunction.norm_coe_le_norm _)))
      ((ind_ct mu _ _ _).mul (ind_ct mu _ _ _)) ((ind_ct2 mu h _ _ _).mul (ind_ct2 mu h _ _ _))⟩).cv (fun x => ?_) rfl).2
  --> x : Fin 46 → Space
  --> ⊢ ∑ i ∈ range 23, ∑ i_1 ∈ range 23, ∑ i_2 ∈ range 23, ∑ i_3 ∈ range 23, 1 / ‖x j - x k‖ * (sl2 j k (tens (u i * u i_1) (u i_2 * u i_3))) x * (((ct mu j) (u i)) (((ct mu k) (u i_2)) Ψ) * ((ct mu j) (u i_1)) (((ct mu k) (u i_3)) Ψ)) x = 1 / ‖x j - x k‖ * (Ψ * Ψ) x
  conv_rhs => rw [e]
  --> ⊢ … = 1 / ‖x j - x k‖ * ((∑ a ∈ range 23, ∑ c ∈ range 23, (sl j) (u a) * ((sl k) (u c) * ((ct mu j) (u a)) (((ct mu k) (u c)) Ψ))) * ∑ a ∈ range 23, ∑ c ∈ range 23, (sl j) (u a) * ((sl k) (u c) * ((ct mu j) (u a)) (((ct mu k) (u c)) Ψ))) x
  simp only [sum_mul_sum, BoundedContinuousFunction.sum_apply]
  simp only [mul_sum]
  exact rsum fun _ _ => rsum fun _ _ => rsum fun _ _ => rsum fun _ _ => by simp; ring

def ob (a : ℕ) : V := gV (GN (ui a))
def ou (z : ℕ) : V := cv nV (OU z) ob
lemma ob_mm (a x) : ob a x * mm x = Gm (ui a) x := by rw [ob, gV_mm (GN_em _), gn_GN]
lemma ou_on (U : FU) : ∀ z < 23, ∀ y < 23, ip mu (ou z) (ou y) = if z = y then 1 else 0 := by
  have e : ∀ z, ou z = (√(ON z))⁻¹ • cv 23 (OT z) fun k => cv nV (ODat k) ob := fun z => by
    --> z : ℕ  ⊢ ou z = (√(ON z))⁻¹ • cv 23 (OT z) fun k => cv nV (ODat k) ob
    unfold ou OU; simp only [div_eq_inv_mul, cv_cmul, cv_sum]; /-> ⊢ (√(ON z))⁻¹ • ∑ x ∈ range 23, OT z x • cv nV (ODat x) ob = … -/ rfl
  simp only [e]
  --> ⊢ ∀ z < 23, ∀ y < 23, ((ip mu) ((√(ON z))⁻¹ • cv 23 (OT z) fun k => cv nV (ODat k) ob)) ((√(ON y))⁻¹ • cv 23 (OT y) fun k => cv nV (ODat k) ob) = if z = y then 1 else 0
  exact gram_schmidt _ OG OT (fun z y => by rw [ip_cv]; simp only [ip_cv', ob, ip_gV (GN_em _) (GN_em _)]; rfl) (fun z k => by rw [OT]; push_cast; rfl) U.u0
lemma pex_pos (a b) : 0 < pex a b := add_pos (al_pos _) (al_pos _)
lemma ob_ob (a b x) : Gm (ui a) x * Gm (ui b) x = OS a b / ms (pex a b) * ga (pex a b) (pt3 (pce a b)) x := by
  rw [OS, ovl_eq, ← pex, mul_div_cancel_left₀ _ (ms_pos (pex_pos a b)).ne', mul_comm (ga _ _ _)]
  --> ⊢ Gm (ui a) x * Gm (ui b) x = ga (pex a b) (pt3 (pce a b)) x * ga (red (ui a) (ui b)) (pt (ui a)) (pt (ui b))
  exact ga_mul (pex_pos a b).ne' _ _ _
lemma ms_key {p : ℝ} (h : 0 < p) : 2 * Real.pi / p = ms p * (√p / HSP) := by
  have := Real.sqrt_pos.2 h; have := Real.sqrt_pos.2 Real.pi_pos
  --> this✝ : 0 < √p;  this : 0 < √Real.pi
  rw [ms_eq h.le, HSP]; /-> ⊢ 2 * Real.pi / p = Real.pi * √Real.pi / (p * √p) * (√p / (√Real.pi / 2)) -/ field_simp
lemma hi_OH (a b) : HI volume (fun x => Vn x * (Gm (ui a) x * Gm (ui b) x)) (kin (ui a) (ui b) - OH a b) := by
  refine (HI.rsum (n := 16) fun i _ => ((hi_nuc (pex_pos a b) (pt3 (pce a b)) (pt3 (nuc i))).cmul (OS a b / ms (pex a b))).cmul (chg i)).cv (fun x => ?_) ?_
  --> x : Space
  --> ⊢ ∑ i ∈ range 16, chg i * (OS a b / ms (pex a b) * (ga (pex a b) (pt3 (pce a b)) x / ‖x - pt3 (nuc i)‖)) = Vn x * (Gm (ui a) x * Gm (ui b) x)
  · rw [ob_ob, Vn, sum_mul]; /-> ⊢ … = ∑ i ∈ range 16, chg i / ‖x - pt3 (nuc i)‖ * (OS a b / ms (pex a b) * ga (pex a b) (pt3 (pce a b)) x) -/ exact rsum fun _ _ => by ring
  --> ⊢ ∑ i ∈ range 16, chg i * (OS a b / ms (pex a b) * (2 * Real.pi / pex a b * Er (pex a b * r2 (pt3 (nuc i)) (pt3 (pce a b))) 1)) = kin (ui a) (ui b) - OH a b
  · rw [OH, sub_sub_cancel]
    --> ⊢ … = ∑ i ∈ range 16, chg i * (OS a b / HSP * (√(pex a b) * bo (pex a b * ((nuc i 0 - pce a b 0) ^ 2 + (nuc i 1 - pce a b 1) ^ 2 + (nuc i 2 - pce a b 2) ^ 2))))
    refine lf_congr fun i _ => ?_
    --> i : ℕ;  x✝ : i < 16  ⊢ OS a b / ms (pex a b) * … = OS a b / HSP * …
    have := ms_pos (pex_pos a b)
    --> this : 0 < ms (pex a b)
    change _ = _ * (_ * bo (pex a b * r2 (pt3 (nuc i)) (pt3 (pce a b))))
    --> ⊢ … = OS a b / HSP * (√(pex a b) * bo (pex a b * r2 (pt3 (nuc i)) (pt3 (pce a b))))
    rw [ms_key (pex_pos a b), bo_eq]; /-> ⊢ OS a b / ms (pex a b) * (ms (pex a b) * (√(pex a b) / HSP) * …) = OS a b / HSP * (√(pex a b) * Er … 1) -/ field_simp
def ERI (a b c d : ℕ) : ℝ := CE (tens (ob a * ob b) (ob c * ob d))
lemma ERI_eq (a b c d) : ERI a b c d = OS a b * OS c d / √(1 / pex a b + 1 / pex c d) *
    Er (r2 (pt3 (pce c d)) (pt3 (pce a b)) / (1 / pex a b + 1 / pex c d)) 1 / HSP := by
  have p := pex_pos a b; have q := pex_pos c d
  --> p : 0 < pex a b;  q : 0 < pex c d
  refine ((mu2_hi _ _).2 (((hi_eri p q (pt3 (pce a b)) (pt3 (pce c d))).cmul (OS a b * OS c d / (ms (pex a b) * ms (pex c d)))).cv (fun x => ?_) ?_)).2
  --> x : Space × Space
  --> ⊢ OS a b * OS c d / (ms (pex a b) * ms (pex c d)) * (ga (pex a b) (pt3 (pce a b)) x.1 * ga (pex c d) (pt3 (pce c d)) x.2 / ‖x.1 - x.2‖) = mm x.1 * mm x.1 * (mm x.2 * mm x.2) * (1 / ‖x.1 - x.2‖ * (tens (ob a * ob b) (ob c * ob d)) x)
  · trans Gm (ui a) x.1 * Gm (ui b) x.1 * (Gm (ui c) x.2 * Gm (ui d) x.2) / ‖x.1 - x.2‖
    --> ⊢ … = Gm (ui a) x.1 * Gm (ui b) x.1 * (Gm (ui c) x.2 * Gm (ui d) x.2) / ‖x.1 - x.2‖
    · rw [ob_ob a b, ob_ob c d]; /-> ⊢ … = OS a b / ms (pex a b) * ga (pex a b) (pt3 (pce a b)) x.1 * (OS c d / ms (pex c d) * ga (pex c d) (pt3 (pce c d)) x.2) / ‖x.1 - x.2‖ -/ ring
    --> ⊢ Gm (ui a) x.1 * Gm (ui b) x.1 * (Gm (ui c) x.2 * Gm (ui d) x.2) / ‖x.1 - x.2‖ = …
    · simp [← ob_mm]; /-> ⊢ (ob a) x.1 * mm x.1 * ((ob b) x.1 * mm x.1) * ((ob c) x.2 * mm x.2 * ((ob d) x.2 * mm x.2)) / ‖x.1 - x.2‖ = mm x.1 * mm x.1 * (mm x.2 * mm x.2) * (‖x.1 - x.2‖⁻¹ * ((ob a) x.1 * (ob b) x.1 * ((ob c) x.2 * (ob d) x.2))) -/ ring
  --> ⊢ OS a b * OS c d / (ms (pex a b) * ms (pex c d)) * (ms (pex a b + pex c d) * (2 * Real.pi / (pex a b * pex c d / (pex a b + pex c d)) * Er (pex a b * pex c d / (pex a b + pex c d) * r2 (pt3 (pce c d)) (pt3 (pce a b))) 1)) = …
  · generalize pex a b = P at *; generalize pex c d = Q at *
    --> P : ℝ;  p : 0 < P;  Q : ℝ;  q : 0 < Q
    --> ⊢ OS a b * OS c d / (ms P * ms Q) * (ms (P + Q) * (2 * Real.pi / (P * Q / (P + Q)) * Er (P * Q / (P + Q) * r2 (pt3 (pce c d)) (pt3 (pce a b))) 1)) = OS a b * OS c d / √(1 / P + 1 / Q) * Er (r2 (pt3 (pce c d)) (pt3 (pce a b)) / (1 / P + 1 / Q)) 1 / HSP
    have m : 0 < P * Q / (P + Q) := by positivity
    have := ms_pos m; have := ms_pos (add_pos p q)
    --> this✝ : 0 < ms (P * Q / (P + Q));  this : 0 < ms (P + Q)
    rw [ms_key m, ms_mul p q (add_pos p q) m (by field_simp), show 1 / P + 1 / Q = (P * Q / (P + Q))⁻¹ by field_simp; ring, Real.sqrt_inv, div_inv_eq_mul, div_inv_eq_mul, mul_comm (r2 _ _)]
    --> ⊢ OS a b * OS c d / (ms (P + Q) * ms (P * Q / (P + Q))) * (ms (P + Q) * (ms (P * Q / (P + Q)) * (√(P * Q / (P + Q)) / HSP) * …)) = OS a b * OS c d * √(P * Q / (P + Q)) * Er (P * Q / (P + Q) * r2 (pt3 (pce c d)) (pt3 (pce a b))) 1 / HSP
    generalize P * Q / (P + Q) = t at *
    --> t : ℝ;  m : 0 < t;  this : 0 < ms t
    --> ⊢ OS a b * OS c d / (ms (P + Q) * ms t) * (ms (P + Q) * (ms t * (√t / HSP) * Er (t * r2 (pt3 (pce c d)) (pt3 (pce a b))) 1)) = OS a b * OS c d * √t * Er (t * r2 (pt3 (pce c d)) (pt3 (pce a b))) 1 / HSP
    field_simp

lemma bapp_err (U : FU) (x) : |Er x 1 - bapp x| ≤ Beps := by
  unfold bapp; split_ifs with h
  --> h : x < Bt 256  ⊢ |Er x 1 - bnear x (bidx x)| ≤ Beps
  · generalize bidx x = k
    --> k : ℕ  ⊢ |Er x 1 - bnear x k| ≤ Beps
    simp only [bnear]; split_ifs with d
    swap
    --> d : ¬|Bx k - x| < Bd  ⊢ |Er x 1 - bo x| ≤ Beps
    · rw [bo_eq, Beps]; /-> ⊢ |Er x 1 - Er x 1| ≤ 14e-10 -/ norm_num
    --> d : |Bx k - x| < Bd
    --> ⊢ |Er x 1 - (Bc k 0 + (Bx k - x) * (Bc k 1 + (Bx k - x) * (Bc k 2 + (Bx k - x) * (Bc k 3 + (Bx k - x) * Bc k 4))))| ≤ Beps
    have I : ∀ f : ℝ → ℝ, Continuous f → HI (volume.restrict (Set.Ioc 0 1)) f (∫ t in (0)..1, f t) :=
      fun f c => ⟨c.integrableOn_Ioc, (intervalIntegral.integral_of_le zero_le_one).symm⟩
    have e := (I (fun t => Real.exp (-x * t ^ 2)) (by fun_prop)).sub (HI.rsum (n := 5) fun n _ =>
      (I (fun t => t ^ (2 * n) * Real.exp (-Bx k * t ^ 2)) (by fun_prop)).cmul ((Bx k - x) ^ n / n.factorial))
    have := norm_setIntegral_le_of_norm_le_const (μ := volume) (s := Set.Ioc (0 : ℝ) 1) (C := Beps) (f := fun t => Real.exp (-Bx k * t ^ 2) *
      (Real.exp ((Bx k - x) * t ^ 2) - ∑ n ∈ range 5, ((Bx k - x) * t ^ 2) ^ n / n.factorial)) (by simp) fun t ht => by
        --> t : ℝ;  ht : t ∈ Set.Ioc 0 1
        --> ⊢ ‖Real.exp (-Bx k * t ^ 2) * (Real.exp ((Bx k - x) * t ^ 2) - ∑ n ∈ range 5, ((Bx k - x) * t ^ 2) ^ n / ↑n.factorial)‖ ≤ Beps
        have a : |(Bx k - x) * t ^ 2| ≤ 0.042 := by
          rw [abs_mul, abs_sq]; /-> ⊢ |Bx k - x| * t ^ 2 ≤ 42e-3 -/ exact (mul_le_of_le_one_right (abs_nonneg _) (pow_le_one₀ ht.1.le ht.2)).trans d.le
        rw [Real.norm_eq_abs, abs_mul, Real.abs_exp]
        --> ⊢ Real.exp (-Bx k * t ^ 2) * |Real.exp ((Bx k - x) * t ^ 2) - …| ≤ Beps
        refine (mul_le_of_le_one_left (abs_nonneg _) (Real.exp_le_one_iff.2 (by rw [neg_mul, neg_nonpos, Bx]; positivity))).trans
          ((Real.exp_bound (a.trans (by norm_num)) (by norm_num)).trans ?_)
        --> ⊢ |(Bx k - x) * t ^ 2| ^ 5 * (↑(Nat.succ 5) / (↑(Nat.factorial 5) * ↑5)) ≤ Beps
        exact (mul_le_mul_of_nonneg_right (pow_le_pow_left₀ (abs_nonneg _) a 5) (by positivity)).trans (by norm_num [Beps, Nat.factorial])
    --> this : ‖∫ (x_1 : ℝ) in Set.Ioc 0 1, Real.exp (-Bx k * x_1 ^ 2) * (Real.exp ((Bx k - x) * x_1 ^ 2) - ∑ n ∈ range 5, ((Bx k - x) * x_1 ^ 2) ^ n / ↑n.factorial)‖ ≤ Beps * volume.real (Set.Ioc 0 1)
    rw [(e.cv (fun t => ?_) rfl).2] at this
    · refine le_of_eq_of_le (congrArg abs ?_) (this.trans_eq (by simp))
      simp only [sum_range_succ, sum_range_zero, Bc, boys, Er]; ring
    --> t : ℝ
    --> ⊢ Real.exp (-x * t ^ 2) - ∑ i ∈ range 5, (Bx k - x) ^ i / ↑i.factorial * (t ^ (2 * i) * Real.exp (-Bx k * t ^ 2)) = Real.exp (-Bx k * t ^ 2) * (Real.exp ((Bx k - x) * t ^ 2) - ∑ n ∈ range 5, ((Bx k - x) * t ^ 2) ^ n / ↑n.factorial)
    · rw [mul_sub, ← Real.exp_add, mul_sum]
      --> ⊢ … = Real.exp (-Bx k * t ^ 2 + (Bx k - x) * t ^ 2) - ∑ i ∈ range 5, Real.exp (-Bx k * t ^ 2) * (((Bx k - x) * t ^ 2) ^ i / ↑i.factorial)
      congr 1
      --> ⊢ Real.exp (-x * t ^ 2) = Real.exp (-Bx k * t ^ 2 + (Bx k - x) * t ^ 2)
      · congr 1; /-> ⊢ -x * t ^ 2 = -Bx k * t ^ 2 + (Bx k - x) * t ^ 2 -/ ring
      --> ⊢ ∑ i ∈ range 5, (Bx k - x) ^ i / ↑i.factorial * (t ^ (2 * i) * Real.exp (-Bx k * t ^ 2)) = ∑ i ∈ range 5, Real.exp (-Bx k * t ^ 2) * (((Bx k - x) * t ^ 2) ^ i / ↑i.factorial)
      · exact rsum fun n _ => by rw [mul_pow, pow_mul]; /-> n : ℕ;  x✝ : n < 5  ⊢ (Bx k - x) ^ n / ↑n.factorial * ((t ^ 2) ^ n * Real.exp (-Bx k * t ^ 2)) = Real.exp (-Bx k * t ^ 2) * ((Bx k - x) ^ n * (t ^ 2) ^ n / ↑n.factorial) -/ ring
  --> h : ¬x < Bt 256  ⊢ |Er x 1 - HSP / √x| ≤ Beps
  · have h : 20.25 ≤ x := by norm_num [Bt] at h; /-> h : 6400000003703701 / 300000000000000 ≤ x -/ linarith
    have s : 4.5 ≤ √x := Real.le_sqrt_of_sq_le (le_trans (by norm_num) h)
    have e := Er_scale 1 √x
    --> e : Er 1 √x = √x * Er (1 * √x ^ 2) 1
    rw [Real.sq_sqrt (by linarith), one_mul] at e
    --> e : Er 1 √x = √x * Er x 1
    have m := monotone_of_hasDerivAt_nonneg (Er_deriv 1) (fun _ => (Real.exp_pos _).le) s
    --> m : Er 1 4.5 ≤ Er 1 √x
    have b : Er 1 √x ≤ HSP := by
      rw [Er, intervalIntegral.integral_of_le (Real.sqrt_nonneg x), HSP, ← div_one Real.pi, ← integral_gaussian_Ioi]
      --> ⊢ ∫ (x : ℝ) in Set.Ioc 0 √x, Real.exp (-1 * x ^ 2) ∂volume ≤ ∫ (x : ℝ) in Set.Ioi 0, Real.exp (-1 * x ^ 2)
      exact setIntegral_mono_set (integrable_exp_neg_mul_sq one_pos).integrableOn (ae_of_all _ fun _ => (Real.exp_pos _).le) (.of_forall fun _ h => h.1)
    have f := U.u3
    --> f : HSP - 4.5 * bo 20.25 ≤ 4.5 * Beps
    rw [Er_scale, show (1 : ℝ) * 4.5 ^ 2 = 20.25 by norm_num, ← bo_eq] at m
    --> m : 4.5 * bo 20.25 ≤ Er 1 √x
    have p : 0 < √x := by linarith
    rw [abs_sub_comm, div_sub' p.ne', ← e, abs_of_nonneg (div_nonneg (sub_nonneg.2 b) p.le), div_le_iff₀ p]
    --> ⊢ HSP - Er 1 √x ≤ Beps * √x
    generalize bo 20.25 = bb at *
    --> bb : ℝ;  m : 4.5 * bb ≤ Er 1 √x;  f : HSP - 4.5 * bb ≤ 4.5 * Beps
    unfold Beps at *; /-> f : HSP - 4.5 * bb ≤ 4.5 * 14e-10  ⊢ HSP - Er 1 √x ≤ 14e-10 * √x -/ linarith

lemma Er_le {x : ℝ} (h : 0 ≤ x) : |Er x 1| ≤ 1 :=
  (intervalIntegral.norm_integral_le_of_norm_le_const (a := 0) (b := 1) (C := 1) (f := fun t => Real.exp (-x * t ^ 2)) fun t _ => by
    --> ⊢ ‖Real.exp (-x * t ^ 2)‖ ≤ 1
    rw [Real.norm_eq_abs, Real.abs_exp, Real.exp_le_one_iff]; nlinarith [sq_nonneg t]).trans_eq (by simp)
lemma two_le (U : FU) : ∑ a ∈ range 23, ∑ c ∈ range 23, (2 * CE (tens (ou a * ou a) (ou c * ou c)) - CE (tens (ou a * ou c) (ou c * ou a)))
    ≤ (∑ x ∈ range nPr, erow x) / (2 * HSP) := by
  have g : ∀ x y, ∑ z ∈ range 23, ou z x * ou z y = ∑ a ∈ range nV, ∑ b ∈ range nV, OP a b * (ob a x * ob b y) := fun x y => by
    --> x y : Space
    --> ⊢ ∑ z ∈ range 23, (ou z) x * (ou z) y = ∑ a ∈ range nV, ∑ b ∈ range nV, OP a b * ((ob a) x * (ob b) y)
    simp only [ou, cv_apply, lf, sum_mul_sum]
    --> ⊢ ∑ x_1 ∈ range 23, ∑ i ∈ range nV, ∑ j ∈ range nV, OU x_1 i * (ob i) x * (OU x_1 j * (ob j) y) = …
    simp only [OP, sum_mul, sum_comm (s := range 23) (t := range nV)]
    --> ⊢ ∑ x_1 ∈ range nV, ∑ y_1 ∈ range nV, ∑ x_2 ∈ range 23, OU x_2 x_1 * (ob x_1) x * (OU x_2 y_1 * (ob y_1) y) = ∑ x_1 ∈ range nV, ∑ b ∈ range nV, ∑ i ∈ range 23, OU i x_1 * OU i b * ((ob x_1) x * (ob b) y)
    exact rsum fun _ _ => rsum fun _ _ => rsum fun _ _ => by ring
  let f (a b c d) := (4 * OP a b * OP c d - OP a c * OP b d - OP a d * OP b c) * ERI a b c d
  have e : ∑ a ∈ range 23, ∑ c ∈ range 23, (2 : ℝ) • ((2 : ℝ) • tens (ou a * ou a) (ou c * ou c) - tens (ou a * ou c) (ou c * ou a)) = ∑ a ∈ range nV, ∑ b ∈ range nV,
      ∑ c ∈ range nV, ∑ d ∈ range nV, (4 * OP a b * OP c d - OP a c * OP b d - OP a d * OP b c) • tens (ob a * ob b) (ob c * ob d) := by
    ext ⟨x, y⟩
    --> x y : Space  ⊢ (∑ a ∈ range 23, …) (x, y) = (∑ a ∈ range nV, …) (x, y)
    simp only [BoundedContinuousFunction.sum_apply, BoundedContinuousFunction.smul_apply, BoundedContinuousFunction.sub_apply, tens_apply, BoundedContinuousFunction.mul_apply, smul_eq_mul]
    --> ⊢ ∑ i ∈ range 23, ∑ i_1 ∈ range 23, 2 * (2 * ((ou i) x * (ou i) x * ((ou i_1) y * (ou i_1) y)) - (ou i) x * (ou i_1) x * ((ou i_1) y * (ou i) y)) = ∑ x_1 ∈ range nV, ∑ x_2 ∈ range nV, ∑ i ∈ range nV, ∑ i_1 ∈ range nV, (4 * OP x_1 x_2 * OP i i_1 - OP x_1 i * OP x_2 i_1 - OP x_1 i_1 * OP x_2 i) * ((ob x_1) x * (ob x_2) x * ((ob i) y * (ob i_1) y))
    trans 4 * ((∑ z ∈ range 23, ou z x * ou z x) * ∑ z ∈ range 23, ou z y * ou z y) - (∑ z ∈ range 23, ou z x * ou z y) * (∑ z ∈ range 23, ou z x * ou z y)
      - (∑ z ∈ range 23, ou z x * ou z y) * (∑ z ∈ range 23, ou z x * ou z y)
    --> ⊢ … = 4 * ((∑ z ∈ range 23, (ou z) x * (ou z) x) * ∑ z ∈ range 23, (ou z) y * (ou z) y) - (∑ z ∈ range 23, (ou z) x * (ou z) y) * ∑ z ∈ range 23, (ou z) x * (ou z) y - (∑ z ∈ range 23, (ou z) x * (ou z) y) * ∑ z ∈ range 23, (ou z) x * (ou z) y
    · simp only [sum_mul_sum]; simp only [mul_sum, ← sum_sub_distrib]; /-> ⊢ … = ∑ x_1 ∈ range 23, ∑ x_2 ∈ range 23, (4 * ((ou x_1) x * (ou x_1) x * ((ou x_2) y * (ou x_2) y)) - (ou x_1) x * (ou x_1) y * ((ou x_2) x * (ou x_2) y) - (ou x_1) x * (ou x_1) y * ((ou x_2) x * (ou x_2) y)) -/ exact rsum fun _ _ => rsum fun _ _ => by ring
    --> ⊢ 4 * ((∑ z ∈ range 23, (ou z) x * (ou z) x) * ∑ z ∈ range 23, (ou z) y * (ou z) y) - (∑ z ∈ range 23, (ou z) x * (ou z) y) * ∑ z ∈ range 23, (ou z) x * (ou z) y - (∑ z ∈ range 23, (ou z) x * (ou z) y) * ∑ z ∈ range 23, (ou z) x * (ou z) y = …
    simp only [g, sub_mul, sum_sub_distrib]
    congr 1
    congr 1
    --> ⊢ 4 * ((∑ a ∈ range nV, ∑ b ∈ range nV, OP a b * ((ob a) x * (ob b) x)) * ∑ a ∈ range nV, ∑ b ∈ range nV, OP a b * ((ob a) y * (ob b) y)) = ∑ x_1 ∈ range nV, ∑ x_2 ∈ range nV, ∑ x_3 ∈ range nV, ∑ x_4 ∈ range nV, 4 * OP x_1 x_2 * OP x_3 x_4 * ((ob x_1) x * (ob x_2) x * ((ob x_3) y * (ob x_4) y))
    · simp only [sum_mul]; simp only [mul_sum]; /-> ⊢ ∑ x_1 ∈ range nV, ∑ x_2 ∈ range nV, ∑ x_3 ∈ range nV, ∑ i ∈ range nV, 4 * (OP x_1 x_2 * ((ob x_1) x * (ob x_2) x) * (OP x_3 i * ((ob x_3) y * (ob i) y))) = … -/ exact rsum fun _ _ => rsum fun _ _ => rsum fun _ _ => rsum fun _ _ => by ring
    --> ⊢ (∑ a ∈ range nV, ∑ b ∈ range nV, OP a b * ((ob a) x * (ob b) y)) * ∑ a ∈ range nV, ∑ b ∈ range nV, OP a b * ((ob a) x * (ob b) y) = ∑ x_1 ∈ range nV, ∑ x_2 ∈ range nV, ∑ x_3 ∈ range nV, ∑ x_4 ∈ range nV, OP x_1 x_3 * OP x_2 x_4 * ((ob x_1) x * (ob x_2) x * ((ob x_3) y * (ob x_4) y))
    · simp only [sum_mul_sum]; /-> ⊢ ∑ x_1 ∈ range nV, ∑ x_2 ∈ range nV, ∑ i ∈ range nV, ∑ j ∈ range nV, OP x_1 i * ((ob x_1) x * (ob i) y) * (OP x_2 j * ((ob x_2) x * (ob j) y)) = … -/ exact rsum fun _ _ => rsum fun _ _ => rsum fun _ _ => rsum fun _ _ => by ring
    --> ⊢ (∑ a ∈ range nV, ∑ b ∈ range nV, OP a b * ((ob a) x * (ob b) y)) * ∑ a ∈ range nV, ∑ b ∈ range nV, OP a b * ((ob a) x * (ob b) y) = ∑ x_1 ∈ range nV, ∑ x_2 ∈ range nV, ∑ x_3 ∈ range nV, ∑ x_4 ∈ range nV, OP x_1 x_4 * OP x_2 x_3 * ((ob x_1) x * (ob x_2) x * ((ob x_3) y * (ob x_4) y))
    · simp only [sum_mul_sum]; exact rsum fun _ _ => rsum fun _ _ => sum_comm.trans <| rsum fun _ _ => rsum fun _ _ => by ring
  have e := congrArg CE e
  --> e : CE (∑ a ∈ range 23, …) = CE (∑ a ∈ range nV, …)
  simp only [map_sum, map_smul, map_sub, smul_eq_mul, ← mul_sum] at e
  --> e : 2 * ∑ i ∈ range 23, ∑ i_1 ∈ range 23, (2 * CE (tens (ou i * ou i) (ou i_1 * ou i_1)) - CE (tens (ou i * ou i_1) (ou i_1 * ou i))) = ∑ x ∈ range nV, ∑ x_1 ∈ range nV, ∑ x_2 ∈ range nV, ∑ x_3 ∈ range nV, (4 * OP x x_1 * OP x_2 x_3 - OP x x_2 * OP x_1 x_3 - OP x x_3 * OP x_1 x_2) * CE (tens (ob x * ob x_1) (ob x_2 * ob x_3))
  have pr : ∀ h : ℕ → ℕ → ℝ, (∀ a b, h a b = h b a) → ∑ a ∈ range nV, ∑ b ∈ range nV, h a b = ∑ x ∈ range nPr, pm x * h (pa x) (pb x) := fun h s => by
    --> h : ℕ → ℕ → ℝ;  s : ∀ (a b : ℕ), h a b = h b a
    --> ⊢ ∑ a ∈ range nV, ∑ b ∈ range nV, h a b = ∑ x ∈ range nPr, ↑(pm x) * h (pa x) (pb x)
    have A : ∑ x ∈ range nPr, pm x * h (pa x) (pb x) = ∑ a ∈ range nV, ∑ b ∈ range nV, (pCnt a b : ℝ) * h a b := by
      simp only [pCnt, Nat.cast_sum, sum_mul]
      --> ⊢ … = ∑ x ∈ range nV, ∑ x_1 ∈ range nV, ∑ i ∈ range nPr, ↑(if pa i = x ∧ pb i = x_1 then pm i else 0) * h x x_1
      rw [← sum_product' (range nV), sum_comm (s := range nV ×ˢ _)]
      --> ⊢ … = ∑ y ∈ range nPr, ∑ x ∈ range nV ×ˢ range nV, ↑(if pa y = x.1 ∧ pb y = x.2 then pm y else 0) * h x.1 x.2
      refine rsum fun x hx => ?_
      --> x : ℕ;  hx : x < nPr
      --> ⊢ ↑(pm x) * h (pa x) (pb x) = ∑ x_1 ∈ range nV ×ˢ range nV, ↑(if pa x = x_1.1 ∧ pb x = x_1.2 then pm x else 0) * h x_1.1 x_1.2
      rw [sum_eq_single_of_mem (pa x, pb x) (by simp [U.u1 x hx]) (by rintro ⟨t, s⟩ - h; rw [if_neg]; simp; rintro ⟨rfl, rfl⟩; exact h rfl), if_pos ⟨rfl, rfl⟩]
    have C := rsum fun a ha => rsum fun b hb => show (pCnt a b : ℝ) * h a b + pCnt b a * h b a = 2 * h a b by rw [s b a, ← add_mul, ← Nat.cast_add, U.u2 a ha b hb]; /-> ha : a < nV;  hb : b < nV  ⊢ ↑2 * h a b = 2 * h a b -/ rfl
    --> C : ∑ i ∈ range nV, ∑ i_1 ∈ range nV, (↑(pCnt i i_1) * h i i_1 + ↑(pCnt i_1 i) * h i_1 i) = ∑ i ∈ range nV, ∑ i_1 ∈ range nV, 2 * h i i_1
    simp only [sum_add_distrib, ← mul_sum] at C
    --> C : ∑ x ∈ range nV, ∑ x_1 ∈ range nV, ↑(pCnt x x_1) * h x x_1 + ∑ x ∈ range nV, ∑ x_1 ∈ range nV, ↑(pCnt x_1 x) * h x_1 x = 2 * ∑ i ∈ range nV, ∑ i_1 ∈ range nV, h i i_1
    rw [sum_comm (f := fun a b => (pCnt b a : ℝ) * h b a)] at C
    --> C : … + ∑ y ∈ range nV, ∑ x ∈ range nV, ↑(pCnt y x) * h y x = …
    linarith
  have ps : ∀ a b, OP a b = OP b a := fun a b => rsum fun _ _ => mul_comm _ _
  have s1 : ∀ a b c d, f a b c d = f b a c d := fun a b c d => by simp only [f, ERI]; rw [mul_comm (ob a), ps a b]; /-> a b c d : ℕ  ⊢ (4 * OP b a * OP c d - OP a c * OP b d - OP a d * OP b c) * CE (tens (ob b * ob a) (ob c * ob d)) = (4 * OP b a * OP c d - OP b c * OP a d - OP b d * OP a c) * CE (tens (ob b * ob a) (ob c * ob d)) -/ ring
  have s2 : ∀ a b c d, f a b c d = f a b d c := fun a b c d => by simp only [f, ERI]; rw [mul_comm (ob c), ps c d]; /-> a b c d : ℕ  ⊢ (4 * OP a b * OP d c - OP a c * OP b d - OP a d * OP b c) * CE (tens (ob a * ob b) (ob d * ob c)) = (4 * OP a b * OP d c - OP a d * OP b c - OP a c * OP b d) * CE (tens (ob a * ob b) (ob d * ob c)) -/ ring
  have s3 : ∀ a b c d, f a b c d = f c d a b := fun a b c d => by
    --> a b c d : ℕ  ⊢ f a b c d = f c d a b
    simp only [f, ERI_eq]; rw [r2_comm, add_comm (1 / pex a b), ps a c, ps b d, ps a d, ps b c]; /-> ⊢ (4 * OP a b * OP c d - OP c a * OP d b - OP d a * OP c b) * (OS a b * OS c d / √(1 / pex c d + 1 / pex a b) * Er (r2 (pt3 (pce a b)) (pt3 (pce c d)) / (1 / pex c d + 1 / pex a b)) 1 / HSP) = (4 * OP c d * OP a b - OP c a * OP d b - OP c b * OP d a) * (OS c d * OS a b / √(1 / pex c d + 1 / pex a b) * Er (r2 (pt3 (pce a b)) (pt3 (pce c d)) / (1 / pex c d + 1 / pex a b)) 1 / HSP) -/ ring
  change _ = ∑ a ∈ range nV, ∑ b ∈ range nV, ∑ c ∈ range nV, ∑ d ∈ range nV, f a b c d at e
  --> e : … = ∑ a ∈ range nV, ∑ b ∈ range nV, ∑ c ∈ range nV, ∑ d ∈ range nV, f a b c d
  rw [pr _ fun a b => rsum fun c _ => rsum fun d _ => s1 a b c d] at e
  --> e : … = ∑ x ∈ range nPr, ↑(pm x) * ∑ i ∈ range nV, ∑ i_1 ∈ range nV, f (pa x) (pb x) i i_1
  simp only [pr _ (s2 _ _), mul_sum (range nPr)] at e
  --> e : … = ∑ x ∈ range nPr, ∑ i ∈ range nPr, ↑(pm x) * (↑(pm i) * f (pa x) (pb x) (pa i) (pb i))
  rw [← sum_tri nPr _ fun x y => by rw [s3]; ring] at e
  --> e : … = ∑ i ∈ range nPr, (↑(pm i) * (↑(pm i) * f (pa i) (pb i) (pa i) (pb i)) + 2 * ∑ j ∈ range i, ↑(pm i) * (↑(pm j) * f (pa i) (pb i) (pa j) (pb j)))
  have hp : 0 < HSP := by unfold HSP; /-> ⊢ 0 < √Real.pi / 2 -/ positivity
  have t : ∀ x y, pm x * (pm y * f (pa x) (pb x) (pa y) (pb y)) * HSP ≤ eri x y := fun x y => by
    --> x y : ℕ  ⊢ ↑(pm x) * (↑(pm y) * f (pa x) (pb x) (pa y) (pb y)) * HSP ≤ eri x y
    have k : ∀ w t, w * Er t 1 ≤ w * bapp t + |w| * Beps := fun w t => by
      --> w t : ℝ  ⊢ w * Er t 1 ≤ w * bapp t + |w| * Beps
      linarith [(le_abs_self (w * (Er t 1 - bapp t))).trans ((abs_mul _ _).trans_le (mul_le_mul_of_nonneg_left (bapp_err U t) (abs_nonneg w)))]
    have k' : ∀ c, c / √(Pw x + Pw y) * Er (r2 (pt3 (pce (pa y) (pb y))) (pt3 (pce (pa x) (pb x))) / (Pw x + Pw y)) 1
        ≤ if |c| < 0.00000000002 then Pq0 x else eri0 x y c := fun c => by
      --> c : ℝ
      --> ⊢ c / √(Pw x + Pw y) * Er (r2 (pt3 (pce (pa y) (pb y))) (pt3 (pce (pa x) (pb x))) / (Pw x + Pw y)) 1 ≤ if |c| < 2e-11 then Pq0 x else eri0 x y c
      have px : 0 < Pw x := one_div_pos.2 (pex_pos _ _)
      have py : 0 < Pw y := one_div_pos.2 (pex_pos _ _)
      split_ifs with h
      --> h : |c| < 2e-11
      --> ⊢ c / √(Pw x + Pw y) * Er (r2 (pt3 (pce (pa y) (pb y))) (pt3 (pce (pa x) (pb x))) / (Pw x + Pw y)) 1 ≤ Pq0 x
      · refine (le_abs_self _).trans ?_
        --> ⊢ |c / √(Pw x + Pw y) * Er (r2 (pt3 (pce (pa y) (pb y))) (pt3 (pce (pa x) (pb x))) / (Pw x + Pw y)) 1| ≤ Pq0 x
        rw [abs_mul, abs_div, abs_of_nonneg (Real.sqrt_nonneg _)]
        --> ⊢ |c| / √(Pw x + Pw y) * |Er (r2 (pt3 (pce (pa y) (pb y))) (pt3 (pce (pa x) (pb x))) / (Pw x + Pw y)) 1| ≤ Pq0 x
        exact (mul_le_of_le_one_right (by positivity) (Er_le (div_nonneg (r2_nn _ _) (add_pos px py).le))).trans
          (div_le_div₀ (by norm_num) h.le (Real.sqrt_pos.2 px) (Real.sqrt_le_sqrt (by linarith)))
      --> h : ¬|c| < 2e-11  ⊢ … ≤ eri0 x y c
      · simp only [eri0, ← sq]; /-> ⊢ … ≤ c / √(Pw x + Pw y) * bapp (((Pc y 0 - Pc x 0) ^ 2 + (Pc y 1 - Pc x 1) ^ 2 + (Pc y 2 - Pc x 2) ^ 2) / (Pw x + Pw y)) + |c / √(Pw x + Pw y)| * Beps -/ exact k _ _
    refine le_of_eq_of_le ?_ (k' _)
    --> ⊢ … = Pm x * Pm y * (4 * OP (pa x) (pb x) * OP (pa y) (pb y) - OP (pa x) (pa y) * OP (pb x) (pb y) - OP (pa x) (pb y) * OP (pb x) (pa y)) / √(Pw x + Pw y) * Er (r2 (pt3 (pce (pa y) (pb y))) (pt3 (pce (pa x) (pb x))) / (Pw x + Pw y)) 1
    simp only [f, ERI_eq, ← sq, Pm, Pw]
    generalize Er _ 1 = E
    --> E : ℝ
    --> ⊢ ↑(pm x) * (↑(pm y) * (… * (OS (pa x) (pb x) * OS (pa y) (pb y) / √(1 / pex (pa x) (pb x) + 1 / pex (pa y) (pb y)) * E / HSP))) * HSP = ↑(pm x) * OS (pa x) (pb x) * (↑(pm y) * OS (pa y) (pb y)) * (4 * OP (pa x) (pb x) * OP (pa y) (pb y) - OP (pa x) (pa y) * OP (pb x) (pb y) - OP (pa x) (pb y) * OP (pb x) (pa y)) / √(1 / pex (pa x) (pb x) + 1 / pex (pa y) (pb y)) * E
    generalize √(1 / pex (pa x) (pb x) + _) = S
    --> S : ℝ
    --> ⊢ ↑(pm x) * (↑(pm y) * (… * (OS (pa x) (pb x) * OS (pa y) (pb y) / S * E / HSP))) * HSP = … / S * E
    field_simp
  rw [le_div_iff₀ (by positivity), ← mul_assoc, mul_comm _ (2 : ℝ), e, sum_mul]
  --> ⊢ ∑ i ∈ range nPr, (↑(pm i) * (↑(pm i) * f (pa i) (pb i) (pa i) (pb i)) + 2 * ∑ j ∈ range i, ↑(pm i) * (↑(pm j) * f (pa i) (pb i) (pa j) (pb j))) * HSP ≤ ∑ x ∈ range nPr, erow x
  refine rle fun x _ => ?_
  --> x : ℕ;  x✝ : x < nPr
  --> ⊢ (↑(pm x) * (↑(pm x) * f (pa x) (pb x) (pa x) (pb x)) + 2 * ∑ j ∈ range x, ↑(pm x) * (↑(pm j) * f (pa x) (pb x) (pa j) (pb j))) * HSP ≤ erow x
  rw [add_mul, mul_assoc 2, sum_mul]
  --> ⊢ … * HSP + 2 * ∑ i ∈ range x, ↑(pm x) * (↑(pm i) * f (pa x) (pb x) (pa i) (pb i)) * HSP ≤ erow x
  exact add_le_add (t x x) (mul_le_mul_of_nonneg_left (rle fun y _ => t x y) zero_le_two)

end QC
end
end

section
open MeasureTheory Finset Numerics Filter Topology Function
open scoped BoundedContinuousFunction
noncomputable section
namespace QC

def bet (Ψ : (Fin 46 → Space) →ᵇ ℝ) (j : Fin 46) (a : ℕ) : (Fin 46 → Space) →ᵇ ℝ := ∑ z ∈ range 23, OU z a • ct mu j (ou z) Ψ
def Tht (Ψ : (Fin 46 → Space) →ᵇ ℝ) (j : Fin 46) (A : ℕ → ℕ → ℝ) : (Fin 46 → Space) →ᵇ ℝ := ∑ a ∈ range nV, ∑ b ∈ range nV, A a b • (bet Ψ j a * bet Ψ j b)
lemma Tht_apply (Ψ j A x) : Tht Ψ j A x = bf nV nV (bet Ψ j · x) (bet Ψ j · x) A := by
  simp only [Tht, BoundedContinuousFunction.sum_apply]; /-> ⊢ ∑ x_1 ∈ range nV, ∑ i ∈ range nV, (A x_1 i • (bet Ψ j x_1 * bet Ψ j i)) x = … -/ exact rsum fun _ _ => rsum fun _ _ => by simp; /-> x✝³ : ℕ;  x✝² : x✝³ < nV;  x✝¹ : ℕ;  x✝ : x✝¹ < nV  ⊢ A x✝³ x✝¹ * ((bet Ψ j x✝³) x * (bet Ψ j x✝¹) x) = (bet Ψ j x✝³) x * A x✝³ x✝¹ * (bet Ψ j x✝¹) x -/ ring
lemma up_slice {ψ : (Fin 46 → Space) → ℝ} {Ψ : (Fin 46 → Space) →ᵇ ℝ} (c1 : ContDiff ℝ 1 ψ) (e0 : ∀ x, ψ x = Ψ x * MM0 x) (sp : InSpan ou Ψ) (j x) :
    HI mu (fun y => kinj ψ j (update x j y) / (MM0 (update x j y) * MM0 (update x j y))) (Tht Ψ j (fun a b => kin (ui a) (ui b)) x) ∧
    HI mu (fun y => Vn (update x j y j) * (Ψ * Ψ) (update x j y)) (Tht Ψ j (fun a b => kin (ui a) (ui b)) x - Tht Ψ j OH x) := by
    obtain ⟨-, -, s2⟩ := slice_kin c1 e0 j x
    --> s2 : ∀ (y : Space), kd (pd fun y => (slice j Ψ x) y * mm y) (pd fun y => (slice j Ψ x) y * mm y) y = mm y * mm y * (kinj ψ j (update x j y) / (MM0 (update x j y) * MM0 (update x j y)))
    have e : ∀ y, slice j Ψ x y * mm y = lf nV (bet Ψ j · x) fun a => Gm (ui a) y := fun y => by
      --> y : Space  ⊢ (slice j Ψ x) y * mm y = lf nV (fun x_1 => (bet Ψ j x_1) x) fun a => Gm (ui a) y
      simp only [← ob_mm, lf_mulc]
      --> ⊢ (slice j Ψ x) y * mm y = (lf nV (fun x_1 => (bet Ψ j x_1) x) fun i => (ob i) y) * mm y
      rw [sp j x, cv_apply]; congr 1
      --> ⊢ (lf 23 (fun z => (((ct mu j) (ou z)) Ψ) x) fun i => (ou i) y) = lf nV (fun x_1 => (bet Ψ j x_1) x) fun i => (ob i) y
      simp only [bet, BoundedContinuousFunction.sum_apply, lf.eq_1 nV, sum_mul]
      --> ⊢ … = ∑ x_1 ∈ range nV, ∑ i ∈ range 23, (OU i x_1 • ((ct mu j) (ou i)) Ψ) x * (ob x_1) y
      rw [sum_comm]
      --> ⊢ … = ∑ y_1 ∈ range 23, ∑ x_1 ∈ range nV, (OU y_1 x_1 • ((ct mu j) (ou y_1)) Ψ) x * (ob x_1) y
      refine rsum fun z _ => ?_
      --> z : ℕ;  x✝ : z < 23
      --> ⊢ (fun z => (((ct mu j) (ou z)) Ψ) x) z * (fun i => (ou i) y) z = ∑ x_1 ∈ range nV, (OU z x_1 • ((ct mu j) (ou z)) Ψ) x * (ob x_1) y
      conv_lhs => arg 2; simp only [ou, cv_apply, lf]
      --> ⊢ … * ∑ x ∈ range nV, OU z x * (ob x) y = …
      rw [mul_sum]; /-> ⊢ ∑ i ∈ range nV, … * (OU z i * (ob i) y) = … -/ exact rsum fun _ _ => by simp; /-> x✝ : x✝¹ < nV  ⊢ (((ct mu j) (ou z)) Ψ) x * (OU z x✝¹ * (ob x✝¹) y) = OU z x✝¹ * (((ct mu j) (ou z)) Ψ) x * (ob x✝¹) y -/ ring
    obtain ⟨f', n, k⟩ := nice_comb nV ui (bet Ψ j · x)
    --> f' : Fin 3 → Space → ℝ
    --> n : Nice (fun x_1 => lf nV (fun x_2 => (bet Ψ j x_2) x) fun a => Gm (ui a) x_1) f'
    --> k : HI volume (kd f' f') (bf nV nV (fun x_1 => (bet Ψ j x_1) x) (fun x_1 => (bet Ψ j x_1) x) fun a b => kin (ui a) (ui b))
    simp only [e, funext₂ n.hd.2] at s2
    --> s2 : ∀ (y : Space), kd f' f' y = …
    simp only [Tht_apply, mu_hi, ← bf_sub]
    --> ⊢ HI volume (fun x_1 => mm x_1 * mm x_1 * (kinj ψ j (update x j x_1) / (MM0 (update x j x_1) * MM0 (update x j x_1)))) (bf nV nV (fun x_1 => (bet Ψ j x_1) x) (fun x_1 => (bet Ψ j x_1) x) fun a b => kin (ui a) (ui b)) ∧ HI volume (fun x_1 => mm x_1 * mm x_1 * (Vn (update x j x_1 j) * (Ψ * Ψ) (update x j x_1))) (bf nV nV (fun x_1 => (bet Ψ j x_1) x) (fun x_1 => (bet Ψ j x_1) x) fun i j => kin (ui i) (ui j) - OH i j)
    refine ⟨k.cv s2 rfl, (HI.rsum fun a _ => HI.rsum fun b _ => ((hi_OH a b).cmul (bet Ψ j a x)).mulc (bet Ψ j b x)).cv (fun y => ?_) rfl⟩
    --> y : Space
    --> ⊢ ∑ i ∈ range nV, ∑ i_1 ∈ range nV, (bet Ψ j i) x * (Vn y * (Gm (ui i) y * Gm (ui i_1) y)) * (bet Ψ j i_1) x = mm y * mm y * (Vn (update x j y j) * (Ψ * Ψ) (update x j y))
    trans Vn y * ((slice j Ψ x y * mm y) * (slice j Ψ x y * mm y))
    --> ⊢ … = Vn y * ((slice j Ψ x) y * mm y * ((slice j Ψ x) y * mm y))
    · rw [e, lf, sum_mul_sum]; simp only [mul_sum]; /-> ⊢ … = ∑ x_1 ∈ range nV, ∑ i ∈ range nV, Vn y * ((bet Ψ j x_1) x * Gm (ui x_1) y * ((bet Ψ j i) x * Gm (ui i) y)) -/ exact rsum fun _ _ => rsum fun _ _ => by ring
    --> ⊢ Vn y * ((slice j Ψ x) y * mm y * ((slice j Ψ x) y * mm y)) = …
    · simp [slice]; /-> ⊢ Vn y * (Ψ (update x j y) * mm y * (Ψ (update x j y) * mm y)) = mm y * mm y * (Vn y * (Ψ (update x j y) * Ψ (update x j y))) -/ ring
lemma up_sums {Ψ : (Fin 46 → Space) →ᵇ ℝ} (U : FU) (h1 : ip (nu mu 46) Ψ Ψ = 1)
    (op : ∀ G, ∀ z < 23, ∀ y < 23, ip (nu mu 46) G (Op mu Ψ univ (ou z) (ou y)) = (if z = y then 2 else 0) * ip (nu mu 46) G Ψ) :
    ∑ j, av (nu mu 46) (Tht Ψ j OH) = 2 * ∑ a ∈ range nV, ∑ b ∈ range nV, OP a b * OH a b := by
    simp only [Tht, map_sum, map_smul, sum_comm (s := (univ : Finset (Fin 46))) (t := range _), mul_sum (range nV), smul_eq_mul]
    --> ⊢ ∑ x ∈ range nV, ∑ y ∈ range nV, ∑ x_1, OH x y * (av (nu mu 46)) (bet Ψ x_1 x * bet Ψ x_1 y) = ∑ x ∈ range nV, ∑ i ∈ range nV, 2 * (OP x i * OH x i)
    refine rsum fun a _ => rsum fun b _ => ?_
    --> a : ℕ;  x✝¹ : a < nV;  b : ℕ;  x✝ : b < nV
    --> ⊢ ∑ x, OH a b * (av (nu mu 46)) (bet Ψ x a * bet Ψ x b) = 2 * (OP a b * OH a b)
    simp only [← ip_def, bet, bf_bil, bf, ← mul_sum univ, sum_comm (s := (univ : Finset (Fin 46))) (t := range _), ← sum_mul univ, ← gam_eq, gam_def]
    --> ⊢ OH a b * ∑ x ∈ range 23, ∑ x_1 ∈ range 23, OU x a * ((ip (nu mu 46)) Ψ) (((Op mu Ψ univ) (ou x)) (ou x_1)) * OU x_1 b = 2 * (OP a b * OH a b)
    rw [mul_comm, ← mul_assoc, OP, mul_sum]; congr 1
    --> ⊢ … = ∑ i ∈ range 23, 2 * (OU i a * OU i b)
    refine rsum fun z hz => ?_
    --> z : ℕ;  hz : z < 23
    --> ⊢ ∑ x ∈ range 23, OU z a * ((ip (nu mu 46)) Ψ) (((Op mu Ψ univ) (ou z)) (ou x)) * OU x b = 2 * (OU z a * OU z b)
    rw [rsum fun y hy => by rw [op _ z hz y hy]]
    --> ⊢ ∑ i ∈ range 23, OU z a * ((if z = i then 2 else 0) * ((ip (nu mu 46)) Ψ) Ψ) * OU i b = 2 * (OU z a * OU z b)
    simp only [h1, mul_one, mul_ite, ite_mul, mul_zero, zero_mul, sum_ite_eq, mem_range, hz, if_true]; /-> ⊢ OU z a * 2 * OU z b = 2 * (OU z a * OU z b) -/ ring
lemma up_two {Ψ : (Fin 46 → Space) →ᵇ ℝ} (U : FU) (h1 : ip (nu mu 46) Ψ Ψ = 1) (sp : InSpan ou Ψ)
    (op : ∀ G, ∀ z < 23, ∀ y < 23, ip (nu mu 46) G (Op mu Ψ univ (ou z) (ou y)) = (if z = y then 2 else 0) * ip (nu mu 46) G Ψ) :
    1 / 2 * ∑ j, ∑ k, ∫ x, 1 / ‖x j - x k‖ * (Ψ * Ψ) x ∂nu mu 46 ≤ (∑ x ∈ range nPr, erow x) / (2 * HSP) := by
  have hon := ou_on U
  --> hon : ∀ z < 23, ∀ y < 23, ((ip mu) (ou z)) (ou y) = if z = y then 1 else 0
  have dd : ∀ a < 23, ∀ b < 23, ∀ c < 23, ∀ d < 23, CE (tens (ou a * ou b) (ou c * ou d)) * DD mu Ψ univ univ (ou a) (ou b) (ou c) (ou d)
      = (if a = b then if c = d then 4 * CE (tens (ou a * ou b) (ou c * ou d)) else 0 else 0) - if b = c then if a = d then 2 * CE (tens (ou a * ou b) (ou c * ou d)) else 0 else 0 :=
    fun a ha b hb c hc d hd => by
    --> a : ℕ;  ha : a < 23;  b : ℕ;  hb : b < 23;  c : ℕ;  hc : c < 23;  d : ℕ;  hd : d < 23
    --> ⊢ CE (tens (ou a * ou b) (ou c * ou d)) * DD mu Ψ univ univ (ou a) (ou b) (ou c) (ou d) = (if a = b then if c = d then 4 * CE (tens (ou a * ou b) (ou c * ou d)) else 0 else 0) - if b = c then if a = d then 2 * CE (tens (ou a * ou b) (ou c * ou d)) else 0 else 0
    have := eq_sub_of_add_eq' (ip_Op mu Ψ univ univ (ou a) (ou b) (ou c) (ou d)).symm
    --> this : DD mu Ψ univ univ (ou a) (ou b) (ou c) (ou d) = ((ip (nu mu 46)) (((Op mu Ψ univ) (ou b)) (ou a))) (((Op mu Ψ univ) (ou c)) (ou d)) - ((ip mu) (ou b)) (ou c) * ((gam mu Ψ (univ ∩ univ)) (ou a)) (ou d)
    rw [this, op _ c hc d hd, ip_comm _ _ Ψ, op _ b hb a ha, inter_self, gam_def, op _ a ha d hd, hon b hb c hc, h1]
    --> ⊢ … * ((if c = d then 2 else 0) * ((if b = a then 2 else 0) * 1) - (if b = c then 1 else 0) * ((if a = d then 2 else 0) * 1)) = …
    simp only [eq_comm (a := b) (b := a)]
    --> ⊢ … * ((if c = d then 2 else 0) * ((if a = b then 2 else 0) * 1) - …) = …
    split_ifs <;> ring
  have two : ∑ a ∈ range 23, ∑ b ∈ range 23, ∑ c ∈ range 23, ∑ d ∈ range 23, CE (tens (ou a * ou b) (ou c * ou d)) * DD mu Ψ univ univ (ou a) (ou b) (ou c) (ou d)
      = 2 * ∑ a ∈ range 23, ∑ c ∈ range 23, (2 * CE (tens (ou a * ou a) (ou c * ou c)) - CE (tens (ou a * ou c) (ou c * ou a))) := by
    rw [mul_sum]
    --> ⊢ … = ∑ i ∈ range 23, 2 * ∑ c ∈ range 23, (2 * CE (tens (ou i * ou i) (ou c * ou c)) - CE (tens (ou i * ou c) (ou c * ou i)))
    refine rsum fun a ha => ?_
    --> a : ℕ;  ha : a < 23
    --> ⊢ … = 2 * ∑ c ∈ range 23, (2 * CE (tens (ou a * ou a) (ou c * ou c)) - CE (tens (ou a * ou c) (ou c * ou a)))
    rw [rsum fun b hb => rsum fun c hc => rsum fun d hd => dd a ha b hb c hc d hd]
    --> ⊢ ∑ i ∈ range 23, ∑ i_1 ∈ range 23, ∑ i_2 ∈ range 23, ((if a = i then if i_1 = i_2 then 4 * CE (tens (ou a * ou i) (ou i_1 * ou i_2)) else 0 else 0) - if i = i_1 then if a = i_2 then 2 * CE (tens (ou a * ou i) (ou i_1 * ou i_2)) else 0 else 0) = …
    simp +contextual only [sum_sub_distrib, sum_ite_irrel, sum_const_zero, sum_ite_eq, mem_range.2 ha, if_true]
    --> ⊢ ∑ x ∈ range 23, 4 * CE (tens (ou a * ou a) (ou x * ou x)) - ∑ x ∈ range 23, 2 * CE (tens (ou a * ou x) (ou x * ou a)) = 2 * (∑ x ∈ range 23, 2 * CE (tens (ou a * ou a) (ou x * ou x)) - ∑ x ∈ range 23, CE (tens (ou a * ou x) (ou x * ou a)))
    simp only [← mul_sum]; /-> ⊢ 4 * ∑ i ∈ range 23, CE (tens (ou a * ou a) (ou i * ou i)) - 2 * ∑ i ∈ range 23, CE (tens (ou a * ou i) (ou i * ou a)) = 2 * (2 * ∑ i ∈ range 23, CE (tens (ou a * ou a) (ou i * ou i)) - ∑ i ∈ range 23, CE (tens (ou a * ou i) (ou i * ou a))) -/ ring
  rw [sp.two, two]
  --> ⊢ 1 / 2 * (2 * ∑ a ∈ range 23, ∑ c ∈ range 23, (2 * CE (tens (ou a * ou a) (ou c * ou c)) - CE (tens (ou a * ou c) (ou c * ou a)))) ≤ …
  linarith [two_le U]

lemma kin_int {N : ℕ} {ψ : (Fin N → Space) → ℝ} (c1 : ContDiff ℝ 1 ψ) (Θ : Fin N → (Fin N → Space) →ᵇ ℝ) (up : ℕ)
    (sl : ∀ j x, HI mu (fun y => kinj ψ j (update x j y) / (MM0 (update x j y) * MM0 (update x j y))) (Θ j x)) :
    (∀ j, Integrable (fun x => kinj ψ j x / (MM0 x * MM0 x)) (nu mu N)) ∧ Integrable (kinetic (molecule N up nuclei).mass ψ) := by
  have k : ∀ j, Integrable (fun x => kinj ψ j x / (MM0 x * MM0 x)) (nu mu N) := fun j => by
    --> j : Fin N  ⊢ Integrable (fun x => kinj ψ j x / (MM0 x * MM0 x)) (nu mu N)
    have m : Continuous fun x => kinj ψ j x / (MM0 x * MM0 x) := (kinj_cont c1 j).div (by unfold MM0; fun_prop) fun x => (mul_pos (MM0_pos x) (MM0_pos x)).ne'
    rw [← (mp_update mu j).integrable_comp m.aestronglyMeasurable, integrable_prod_iff (m.measurable.comp (mp_update mu j).measurable).aestronglyMeasurable]
    --> ⊢ (∀ᵐ (x : Fin N → Space) ∂nu mu N, Integrable (fun y => (… ∘ fun p => update p.1 j p.2) (x, y)) mu) ∧ Integrable (fun x => ∫ (y : Space), ‖((fun x => kinj ψ j x / (MM0 x * MM0 x)) ∘ fun p => update p.1 j p.2) (x, y)‖ ∂mu) (nu mu N)
    refine ⟨ae_of_all _ fun x => (sl j x).1, ((Θ j).integrable _).congr (ae_of_all _ fun x => (sl j x).2.symm.trans ?_)⟩
    --> x : Fin N → Space
    --> ⊢ ∫ (x_1 : Space), (fun y => kinj ψ j (update x j y) / (MM0 (update x j y) * MM0 (update x j y))) x_1 ∂mu = … x
    exact integral_congr_ae (ae_of_all _ fun y => (Real.norm_of_nonneg (div_nonneg (kinj_nn _ _ _) (mul_self_nonneg _))).symm)
  refine ⟨k, integrable_finsetSum (f := kinj ψ) univ fun j _ => (((nu_hi _ _).1 ⟨k j, rfl⟩).cv (g := kinj ψ j) (fun x => by have := MM0_pos x; field_simp) rfl).1⟩
lemma ups_card : ups.card = 23 ∧ upsᶜ.card = 23 := by decide +kernel

theorem upper (U : FU) {B : ℝ} (hB : Eup < B) : ∃ φ, (molecule 46 23 nuclei).IsState φ ∧ (molecule 46 23 nuclei).energy φ < B := by
  have hon := ou_on U
  --> hon : ∀ z < 23, ∀ y < 23, ((ip mu) (ou z)) (ou y) = if z = y then 1 else 0
  obtain ⟨Ψ, h1, c, p, sp⟩ := slater ou hon fun z => by
    --> z : ℕ  ⊢ ContDiff ℝ ↑⊤ fun x => (ou z) x * mm x
    simp only [ou, cv_apply, ← lf_mulc, ob_mm]; unfold lf Gm ga r2; /-> ⊢ ContDiff ℝ ↑⊤ fun x => ∑ i ∈ range nV, OU z i * (fun i => Real.exp (-al (cl (ui i)) * ((x.ofLp 0 - (pt (ui i)).ofLp 0) ^ 2 + (x.ofLp 1 - (pt (ui i)).ofLp 1) ^ 2 + (x.ofLp 2 - (pt (ui i)).ofLp 2) ^ 2))) i -/ fun_prop
  --> Ψ : (Fin 46 → Space) →ᵇ ℝ;  h1 : ((ip (nu mu 46)) Ψ) Ψ = 1;  c : ContDiff ℝ ↑⊤ fun x => Ψ x * MM0 x
  --> p : Pauli 23 fun x => Ψ x * MM0 x;  sp : InSpan ou Ψ
  have c1 : ContDiff ℝ 1 _ := c.of_le (by simp)
  --> c1 : ContDiff ℝ 1 fun x => Ψ x * MM0 x
  obtain ⟨ψ, e⟩ : ∃ ψ : (Fin 46 → Space) → ℝ, ∀ x, ψ x = Ψ x * MM0 x := ⟨_, fun _ => rfl⟩
  rw [← funext e] at c c1 p
  --> p : Pauli 23 ψ;  c1 : ContDiff ℝ 1 ψ;  c : ContDiff ℝ (↑⊤) ψ
  obtain ⟨a, a'⟩ := anti_of e p
  --> a : Anti Ψ ups;  a' : Anti Ψ upsᶜ
  have op : ∀ G, ∀ z < 23, ∀ y < 23, ip (nu mu 46) G (Op mu Ψ univ (ou z) (ou y)) = (if z = y then 2 else 0) * ip (nu mu 46) G Ψ := fun G z hz y hy => by
    --> G : (Fin 46 → Space) →ᵇ ℝ;  z : ℕ;  hz : z < 23;  y : ℕ;  hy : y < 23
    --> ⊢ ((ip (nu mu 46)) G) (((Op mu Ψ univ) (ou z)) (ou y)) = (if z = y then 2 else 0) * ((ip (nu mu 46)) G) Ψ
    rw [Op_split mu Ψ ups, map_add, sp.op hon h1 a ups_card.1 G hz hy, sp.op hon h1 a' ups_card.2 G hz hy]; /-> ⊢ (if z = y then 1 else 0) * ((ip (nu mu 46)) G) Ψ + (if z = y then 1 else 0) * ((ip (nu mu 46)) G) Ψ = … -/ split_ifs <;> ring
  have sl := up_slice c1 e sp
  --> sl : ∀ (j : Fin 46) (x : Fin 46 → Space), HI mu (fun y => kinj ψ j (update x j y) / (MM0 (update x j y) * MM0 (update x j y))) ((Tht Ψ j fun a b => kin (ui a) (ui b)) x) ∧ HI mu (fun y => Vn (update x j y j) * (Ψ * Ψ) (update x j y)) ((Tht Ψ j fun a b => kin (ui a) (ui b)) x - (Tht Ψ j OH) x)
  obtain ⟨k, k'⟩ := kin_int c1 _ 23 fun j x => (sl j x).1
  --> k : ∀ (j : Fin 46), Integrable (fun x => kinj ψ j x / (MM0 x * MM0 x)) (nu mu 46)
  --> k' : Integrable (kinetic (molecule 46 23 nuclei).mass ψ) volume
  obtain ⟨I, n, E⟩ := energy_hi e k 23
  --> I : ∀ (j : Fin 46), Integrable (fun x => kinj ψ j x / (MM0 x * MM0 x) - Vn (x j) * (Ψ * Ψ) x) (nu mu 46)
  --> n : HI volume (fun x => ψ x ^ 2) (((ip (nu mu 46)) Ψ) Ψ)
  --> E : HI volume (fun x => kinetic (molecule 46 23 nuclei).mass ψ x + (molecule 46 23 nuclei).potential x * ψ x ^ 2) (∑ j, ∫ (x : Fin 46 → Space), kinj ψ j x / (MM0 x * MM0 x) - Vn (x j) * (Ψ * Ψ) x ∂nu mu 46 + 1 / 2 * ∑ j, ∑ k, ∫ (x : Fin 46 → Space), 1 / ‖x j - x k‖ * (Ψ * Ψ) x ∂nu mu 46 + Enn * ((ip (nu mu 46)) Ψ) Ψ)
  rw [h1] at n E
  --> n : HI volume (fun x => ψ x ^ 2) 1;  E : HI volume … (… + Enn * 1)
  refine cutoff (molecule 46 23 nuclei) (fun _ => rfl) c (fun χ s i j ne h x => by simp only [s, p i j ne h x, mul_neg]) n
    k' E (lt_of_le_of_lt ?_ hB)
  --> ⊢ ∑ j, ∫ (x : Fin 46 → Space), kinj ψ j x / (MM0 x * MM0 x) - Vn (x j) * (Ψ * Ψ) x ∂nu mu 46 + 1 / 2 * ∑ j, ∑ k, ∫ (x : Fin 46 → Space), 1 / ‖x j - x k‖ * (Ψ * Ψ) x ∂nu mu 46 + Enn * 1 ≤ Eup
  have one : ∀ j, ∫ x, kinj ψ j x / (MM0 x * MM0 x) - Vn (x j) * (Ψ * Ψ) x ∂nu mu 46 = av (nu mu 46) (Tht Ψ j OH) := fun j => by
    --> j : Fin 46  ⊢ … = (av (nu mu 46)) (Tht Ψ j OH)
    rw [← (int_update mu j (I j)).2, av_apply]
    --> ⊢ ∫ (x : Fin 46 → Space), ∫ (y : Space), kinj ψ j (update x j y) / (MM0 (update x j y) * MM0 (update x j y)) - Vn (update x j y j) * (Ψ * Ψ) (update x j y) ∂mu ∂nu mu 46 = ∫ (x : Fin 46 → Space), (Tht Ψ j OH) x ∂nu mu 46
    exact integral_congr_ae (ae_of_all _ fun x => ((sl j x).1.sub (sl j x).2).2.trans (sub_sub_cancel _ _))
  simp only [one]
  --> ⊢ ∑ x, (av (nu mu 46)) (Tht Ψ x OH) + … + Enn * 1 ≤ Eup
  rw [up_sums U h1 op, Eup]
  --> ⊢ 2 * ∑ a ∈ range nV, ∑ b ∈ range nV, OP a b * OH a b + … + Enn * 1 ≤ Enn + 2 * ∑ a ∈ range nV, ∑ b ∈ range nV, OP a b * OH a b + (∑ x ∈ range nPr, erow x) / (2 * HSP)
  linarith [up_two U h1 sp op]

theorem final (F : FL) (U : FU) {A B : ℝ} (hA : A ≤ Elow) (hB : Eup < B) : Claim A ∧ ¬Claim B := by
  obtain ⟨φ, s, e⟩ := upper U hB
  --> φ : (Fin 46 → Space) → ℝ;  s : (molecule 46 23 nuclei).IsState φ
  --> e : (molecule 46 23 nuclei).energy φ < B
  have l : ∀ E ∈ (molecule 46 23 nuclei).energy '' {ψ | (molecule 46 23 nuclei).IsState ψ}, A ≤ E := by
    rintro _ ⟨ψ, h, rfl⟩; /-> ψ : (Fin 46 → Space) → ℝ;  h : ψ ∈ {ψ | (molecule 46 23 nuclei).IsState ψ}  ⊢ A ≤ (molecule 46 23 nuclei).energy ψ -/ exact hA.trans (lower F h)
  exact ⟨le_csInf ⟨_, φ, s, rfl⟩ l, not_le.2 ((csInf_le ⟨A, l⟩ ⟨φ, s, rfl⟩).trans_lt e)⟩

end QC
end
end

section
theorem main : Facts → Claim (-249.9455) ∧ ¬Claim (-236.3728) := by
  rintro ⟨a0, a1, a2, a3, a4, a5, a6, a7, a8, a9, a10, a11, a12, a13, a14, a15, a16, a17, a18, a19, a20, a21, a22, a23, a24, a25, a26, a27, a28, a29, a30, a31, a32, a33, a34, a35, a36, a37, a38, a39, a40, lo, b0, b1, b2, b3, hi, -⟩
  --> a0 : Numerics.psd Numerics.nM fun a b => Numerics.Q2 a b - if a = b then Numerics.tiny else 0
  --> a1 : ∀ c < Numerics.nX, ∀ i < Numerics.xn c, Numerics.xo c + i < Numerics.nM ∧ Numerics.PC (Numerics.xo c + i) = c
  --> a2 : ∀ a < Numerics.nM, (∑ c ∈ Finset.range Numerics.nX, ∑ i ∈ Finset.range (Numerics.xn c), if Numerics.xo c + i = a then 1 else 0) = 1
  --> a3 : ∀ i < 16, Numerics.rad 0 ≤ Numerics.enE i ∧ 1 / Numerics.rad 18000 ≤ Numerics.enC i ∧ ∀ k < Numerics.enN i, Numerics.site (Numerics.enI i k) = i ∧ Numerics.enI i k < Numerics.nG
  --> a4 : ∀ i < 16, ∀ j < 18000, 1 / Numerics.rad j ≤ Numerics.enF i (Numerics.rad j) (Numerics.rad j) ∧ 1 / Numerics.rad (j + 1) ≤ Numerics.enF i (Numerics.rad j) (Numerics.rad (j + 1))
  --> a5 : ∑ k ∈ Finset.range Numerics.nLv, Numerics.eeW k ≤ 1 / Numerics.rad 0 ∧ ∑ k ∈ Finset.range Numerics.nLv, Numerics.eeW k / Numerics.eeA k ≤ Numerics.rad 18000
  --> a6 : ∀ j < 18000, Numerics.eeF j ≤ 1 / Numerics.rad j ∧ Numerics.eeF (j + 1) ≤ (3 * Numerics.rad j ^ 2 - Numerics.rad (j + 1) ^ 2) / (2 * Numerics.rad j ^ 3)
  --> a7 : ∀ c < Numerics.nC, Numerics.cK c < Numerics.nLv ∧ Numerics.cF c < Numerics.nU ∧ Numerics.FG0 c 0 < 4 * Numerics.eeA (Numerics.cK c) ∧ ∀ t < Numerics.cT c, Numerics.cW c t < Numerics.nU ∧ Numerics.GN (Numerics.cW c t) 0 < 4 * Numerics.eeA (Numerics.cK c)
  --> a8 : ∀ b < Numerics.nB, Numerics.aC b < Numerics.nC ∧ Numerics.aI b < Numerics.nG ∧ Numerics.GN (Numerics.aI b) 0 < 2 * Numerics.eeA (Numerics.cK (Numerics.aC b))
  --> a9 : ∀ b < Numerics.nB, Numerics.FG (Numerics.aC b) 0 < 2 * Numerics.YG b 0
  --> a10 : ∀ c < Numerics.nC, ∀ t < Numerics.cT c, Numerics.FG c 0 < 2 * Numerics.WG c t 0
  --> a11 : Numerics.nT ≤ Numerics.nU ∧ Numerics.nU ≤ Numerics.nP ∧ Numerics.nP ≤ Numerics.nG
  --> a12 : ∀ i < Numerics.nG - Numerics.nT, Numerics.UC (Numerics.nT + i) ≤ 0
  --> a13 : ∀ y < 23, 0 < Numerics.UN y
  --> a15 : ∀ z < 23, (Numerics.psd (Numerics.nR + Numerics.nR) fun i j => if i < Numerics.nR then if j < Numerics.nR then Numerics.rA z i j else Numerics.rT z i (j - Numerics.nR) else if j < Numerics.nR then 0 else Numerics.rB z (i - Numerics.nR) (j - Numerics.nR)) ∧ Numerics.psd Numerics.nR fun i j => Numerics.rA z i j + Numerics.rB z i j
  --> a16 : ∀ z < 23, ∀ l < Numerics.lN z, Numerics.lA z l < Numerics.nB ∧ Numerics.nX ≤ Numerics.cl (Numerics.aI (Numerics.lA z l))
  --> a17 : ∀ t < Numerics.nT, Numerics.tJ t < Numerics.nJ ∧ ∀ a < Numerics.nM, Numerics.GN (Numerics.jW (Numerics.tJ t)) 0 + Numerics.tiny < 2 * (Numerics.PG a 0 + Numerics.GN t 0)
  --> a18 : ∀ j < Numerics.nJ, Numerics.jW j < Numerics.nP ∧ ∀ k < Numerics.jFn j, Numerics.fP (Numerics.jFo j + k) < Numerics.nM + Numerics.nW ∧ Numerics.GN (Numerics.jW j) 0 + Numerics.tiny < 2 * Numerics.PG (Numerics.fP (Numerics.jFo j + k)) 0
  --> a20 : ∀ t < Numerics.nT, ∀ s < Numerics.nT, Numerics.eCnt t s + Numerics.eCnt s t = if Numerics.tJ t = Numerics.tJ s then 2 else 0
  --> a21 : ∀ j < Numerics.nJ, (∀ k < Numerics.jFn j, Numerics.fJ (Numerics.jFo j + k) = j) ∧ ∀ r < Numerics.jRn j, Numerics.rJ (Numerics.jRo j + r) = j
  --> a22 : ∀ j < Numerics.nJ, Numerics.jTo j + Numerics.jTn j ≤ Numerics.nT ∧ ∀ t < Numerics.nT, (if Numerics.tJ t = j then 1 else 0) = if Numerics.jTo j ≤ t ∧ t < Numerics.jTo j + Numerics.jTn j then 1 else 0
  --> a23 : ∀ j < Numerics.nJ, Numerics.psd (Numerics.jRn j) fun r s => ↑(if r = s then 1 else 0) - Numerics.LSL (Numerics.jRo j + s) r
  --> a24 : ∀ p < Numerics.nM + Numerics.nW, ∀ i < Numerics.pN p, Numerics.pF p i < Numerics.nF ∧ Numerics.fP (Numerics.pF p i) = p
  --> a25 : ∀ j < Numerics.nJ, Numerics.jFo j + Numerics.jFn j ≤ Numerics.nF
  --> a26 : ∀ f < Numerics.nF, (∑ p ∈ Finset.range (Numerics.nM + Numerics.nW), ∑ i ∈ Finset.range (Numerics.pN p), if Numerics.pF p i = f then 1 else 0) = 1 ∧ (∑ j ∈ Finset.range Numerics.nJ, ∑ k ∈ Finset.range (Numerics.jFn j), if Numerics.jFo j + k = f then 1 else 0) = 1
  --> a28 : ∀ z < 23, ∀ l < Numerics.lN z, (∑ h ∈ Finset.range (Numerics.hN z), ∑ g ∈ Finset.range (Numerics.hG z h), ∑ i ∈ Finset.range (Numerics.hL z h g), if Numerics.hO z h g + i = l then 1 else 0) = 1
  --> a30 : ∀ c < 6, ∀ s < Numerics.nKs, ∀ i < Numerics.nKp, ∀ t < Numerics.nKw * 2, Numerics.tiny ≤ Numerics.ZG c 0 s i t 0
  --> a31 : ∀ c < 6, ∀ s < Numerics.nKa, ∀ i < Numerics.nKp, ∀ t < Numerics.nKw * 2, Numerics.tiny ≤ Numerics.ZG c 1 s i t 0
  --> a32 : ∀ c < 6, 0 ≤ Numerics.Kc2 c
  --> a33 : ∀ i < Numerics.nU, Numerics.uCl (Numerics.uK i) = Numerics.cl i
  --> a34 : ∀ w < Numerics.nW, Numerics.gi (Numerics.nM + w) < Numerics.nP
  --> a35 : ∀ i < Numerics.nP, ∀ d < 3, |Numerics.posn i d| ≤ 20
  --> a36 : ∀ q < Numerics.nLv + 2, q < Numerics.nN ∧ Numerics.bQ q = q ∧ (∀ d < 3, Numerics.bLo q d ≤ -200 ∧ 200 ≤ Numerics.bHi q d) ∧ ∑ i ∈ Finset.range (Numerics.QN q), max (Numerics.QCf q i) 0 * Real.exp (-Numerics.GN i 0 * ↑(180 ^ 2)) ≤ Numerics.QL q
  --> a38 : 0 < Numerics.delG
  --> a39 : Numerics.psd Numerics.nM fun r s => ↑(if r = s then 1 else 0) - ∑ a ∈ Finset.range (Numerics.nM - r), Numerics.gL r (r + a) * Numerics.GY (r + a) s
  --> a40 : Numerics.psd (Numerics.nM + Numerics.nW) fun i j => if i < Numerics.nM then if j < Numerics.nM then Numerics.MM i j else Numerics.MX i (j - Numerics.nM) else if j < Numerics.nM then 0 else Numerics.MW (i - Numerics.nM) (j - Numerics.nM)
  --> lo : -249.9455 ≤ Numerics.Elow;  b0 : ∀ y < 23, 0 < Numerics.ON y
  --> b1 : ∀ x < Numerics.nPr, Numerics.pa x < Numerics.nV ∧ Numerics.pb x < Numerics.nV
  --> b2 : ∀ a < Numerics.nV, ∀ b < Numerics.nV, Numerics.pCnt a b + Numerics.pCnt b a = 2
  --> b3 : Numerics.HSP - 4.5 * Numerics.bo 20.25 ≤ 4.5 * Numerics.Beps;  hi : Numerics.Eup < -236.3728
  exact QC.final ⟨a0, a1, a2, a3, a4, a5, a6, a7, a8, a9, a10, a11, a12, a13, a14, a15, a16, a17, a18, a19, a20, a21, a22, a23, a24, a25, a26, a27, a28, a29, a30, a31, a32, a33, a34, a35, a36, a37, a38, a39, a40⟩ ⟨b0, b1, b2, b3⟩ lo hi
end
```
